# The spectral gap of Boltzmann's equation: bounds proved in Lean

## Problem

I want a rigorous lower bound on the spectral gap of the linearised Boltzmann collision operator for hard spheres, which is the slowest rate at which a uniform dilute gas returns to equilibrium. The units are such that kT/m is 1, and so is the density times the cross-section. For a perturbation of the Maxwellian by the factor 1 + f(v), the rate is ⟨|v − w| (f(v′) + f(w′) − f(v) − f(w))²⟩ / (4⟨f²⟩). Here v and w are independent Maxwellian velocities, and v′ and w′ are the velocities after a collision that turns v − w to a uniformly random direction. The gap is the infimum of this rate over the perturbations that change neither the number of particles, their momentum nor their energy. The known value, from my own Rayleigh–Ritz calculation, is 1.0711239.

## Result

The exact value is 1.071123907627277349433627050233303377588238242776171198889936229303611679419411… The proved lower and upper bounds agree to 17019 decimal places. The bounds differ by 4.8e-17022 of the upper one. The known value quoted above is only approximate.

## The claim in Lean 4

```lean
import Mathlib

open MeasureTheory

abbrev Space := EuclideanSpace ℝ (Fin 3)

/-- The collision rate is this power of the relative speed: 1 for hard spheres, 0 for Maxwell molecules. -/
noncomputable def hardness : ℝ := 1

/-- The mean of `f` over the Maxwellian distribution of velocities. -/
noncomputable def mean (f : Space → ℝ) : ℝ :=
  (∫ v, Real.exp (-‖v‖ ^ 2 / 2) * f v) / √(2 * Real.pi) ^ 3

/-- The velocity of a particle after a collision between the velocities `v` and `w`, if it leaves along
the direction of `u` in the frame of their centre of mass. The other leaves along `-u`. -/
noncomputable def outgoing (v w u : Space) : Space :=
  (1 / 2 : ℝ) • (v + w + (‖v - w‖ / ‖u‖) • u)

/-- The quadratic form of the linearised collision operator. The scattering is isotropic. -/
noncomputable def dissipation (f : Space → ℝ) : ℝ :=
  mean fun v => mean fun w => ‖v - w‖ ^ hardness / 4 *
    ⨍ u in Metric.ball (0 : Space) 1, (f (outgoing v w u) + f (outgoing v w (-u)) - f v - f w) ^ 2

/-- Every perturbation with no mass, momentum or energy decays at a rate of at least `bound`. -/
def Claim (bound : ℝ) : Prop :=
  ∀ f : Space → ℝ, ContDiff ℝ (⊤ : ℕ∞) f → HasCompactSupport f → mean f = 0 →
    (∀ k, mean (fun v => v k * f v) = 0) → mean (fun v => ‖v‖ ^ 2 * f v) = 0 →
    bound * mean (fun v => f v ^ 2) ≤ dissipation f
```

## Numerical facts

These assertions were checked in ball arithmetic. The proof assumes them, as the proposition `Facts` about exact real numbers, with their definitions in the namespace `Numerics`. A body of `...` stands for an array in the certificate.

```python
bits = 16384

# Half the hardness, and the mean collision frequency over that of a particle at rest.
half = 1 / 2
ratio = exp(log(2) * half)
# Every sector decays at least at this rate (in units of the mean collision frequency), from its mode first(l) on.
rate = 0.685 / sqrt(2)
skipped = 3
radialSize = 12
otherSize = 12
sectors = 6
top = 2 * (radialSize + otherSize) + sectors

def rising(a: Real, n: Nat) -> Real:
    return prod(a + i for i in range(n))

@table(top)
def fac(n: Nat) -> Real:
    return factorial(n)

@table(top)
def down(n: Nat) -> Real:
    return rising(-half, n)

@table(top)
def halved(n: Nat) -> Real:
    return down(n) / real(2) ** n

@table(top)
def up(n: Nat) -> Real:
    return rising(3 / 2 + half, n)

# The eigenvalues for Maxwell molecules.
def maxwell(n: Nat, l: Nat) -> Real:
    return 1 + (real(1) if n + l == 0 else real(0)) - 2 * (fac(2 * n + l + 1) * fac(n) / (real(2) ** l * fac(2 * n + 1) * fac(n + l + 1)))

@table(radialSize + otherSize, sectors)
def phi(j: Nat, m: Nat) -> Real:
    return up(j + m) / (fac(j) * fac(m)) * maxwell(j, m)

def hop(a: Nat, b: Nat, c: Nat) -> Real:
    return halved(a + b + c) / (fac(a) * fac(b) * fac(c))

@table(radialSize, radialSize)
def radialHop(d: Nat, a: Nat) -> Real:
    return hop(a, a + d, 0) if a + d < radialSize else 0

@table(radialSize, radialSize)
def radial(d: Nat, n: Nat) -> Real:
    return sum(phi(j, 0) * radialHop(d, n - j) for j in range(n + 1)) if n + d < radialSize else 0

@table(otherSize, otherSize, sectors)
def other(n: Nat, k: Nat, l: Nat) -> Real:
    return sum(phi(j, m) * hop(n - j, k - j, l - m) for j in range(min(n, k) + 1) for m in range(l + 1))

def entry(n: Nat, k: Nat, l: Nat) -> Real:
    return (radial(k - n, n) if n <= k else radial(n - k, k)) if l == 0 and n < radialSize and k < radialSize else other(n, k, l)

def weight(n: Nat, l: Nat) -> Real:
    return rising(3 / 2, n + l) / (fac(n) * fac(l))

def rowSum(n: Nat, l: Nat) -> Real:
    return sum(phi(j, m) * (down(n - j + (l - m)) / (fac(n - j) * fac(l - m))) for j in range(n + 1) for m in range(l + 1))

def size(l: Nat) -> Nat:
    return radialSize if l == 0 else otherSize

def first(l: Nat) -> Nat:
    return skipped if l == 0 else 2 - l

# The block with its couplings to all higher modes cut.
def block(n: Nat, k: Nat, l: Nat) -> Real:
    return entry(n, k, l) + (rowSum(n, l) / ratio - sum(entry(n, j, l) for j in range(size(l))) - rate * weight(n, l) if n == k else 0)

assert 0 < sectors and all(sectors <= size(l) + l and first(l) <= size(l) for l in range(sectors)) and rate <= (1 - 2 / (real(sectors) + 1)) / ratio and all(psd(size(l) - first(l), lambda i, j: block(first(l) + i, first(l) + j, l)) for l in range(sectors))

# ---------------------------------------------------------------- Long numbers, pieces and Toom-Cook rules
wordBits = 3550
words = 8
pieces = 22
q = 1 / real(2) ** wordBits
slack = 108
eps = q ** words * real(2) ** slack

def lamDigit(s: Nat) -> Real:
    return real(304336654991805209995676…(1069 characters)) if s == 0 else real(381884295740263244778381…(1069 characters)) if s == 1 else real(426945938187839154123098…(1069 characters)) if s == 2 else real(283330729045458842061863…(1069 characters)) if s == 3 else real(294912445034549858133094…(1069 characters)) if s == 4 else real(143651377936419591149579…(1068 characters)) if s == 5 else real(307263793120350969296915…(1069 characters)) if s == 6 else real(172762947174952219355385…(1069 characters)) if s == 7 else real(440139170000423827669895…(1069 characters)) if s == 8 else real(690332997460504499082429…(1068 characters)) if s == 9 else real(233760445915935488246918…(1069 characters)) if s == 10 else real(449759100415757103804621…(1067 characters)) if s == 11 else real(266297580852768068572371…(1069 characters)) if s == 12 else real(4427764541611136377… (the rest is unrolled code or a table)
# The trial eigenvalue, over the collision frequency at rest.
@table(2 * words)
def lamWord(s: Nat) -> Real:
    return lamDigit(s) * q ** (s + 1)

def node(i: Nat) -> Real: ...
def step(i: Nat) -> Real: ...
def kappa(i: Nat) -> Real: ...
def terms(i: Nat) -> Nat: ...
def nuTerms(i: Nat) -> Nat: ...
def nuBits(i: Nat) -> Nat: ...
def reach(i: Nat) -> Nat: ...
def lastRule(i: Nat) -> Nat: ...
def radix(t: Nat) -> Nat: ...
def invBlocks() -> Nat: ...
def limb(i: Nat, kind: Nat, s: Nat, j: Nat) -> Real: ...

# Word s of a long number. At junction i, the kinds 0 to 7 are H, H1, G, Z, Y, the action so far, nu and (s nu)'.
@table(pieces + 1, 20, 3 * words)
def value(i: Nat, kind: Nat, s: Nat) -> Real:
    return sum(limb(i, kind, s, j) / real(2) ** (50 * j) for j in range(72)) * q ** s if s < 2 * words + 2 else 0

def nuTol(i: Nat) -> Real:
    return 1 / real(2) ** nuBits(i)

def firstOp(f: Real, e: Real, a: Real, b: Real, j: Nat) -> Real:
    return f if j == 0 else e if j == 1 else a if j == 2 else b if j == 3 else 0

def otherOp(i: Nat, e: Real, a: Real, b: Real, j: Nat) -> Real:
    return e * kappa(i) / 2 if j == 0 else e / 2 if j == 1 else a + b * (step(i) * kappa(i)) ** 2 if j == 2 else 2 * b * step(i) ** 2 * kappa(i) if j == 3 else b * step(i) ** 2

# Differential operator t on piece i is (par 0 + par 1 z) d/dz + par 2 + par 3 z + par 4 z^2.
@table(pieces, 10, 5)
def par(i: Nat, t: Nat, j: Nat) -> Real:
    return (firstOp(4, 0, 0.5, 0, j) if t == 0 else firstOp(4, 0, 0.5, 0, j) if t == 1 else firstOp(4, 0, -0.5, 0, j) if t == 2 else firstOp(4, 0, -0.5, 0, j) if t == 3 else firstOp(0, 0, 0.25, 0, j) if t == 4 else firstOp(0, 1, 1.5, -0.125, j) if t == 5 else firstOp(0, 1, 0.5, -0.125, j) if t == 6 else firstOp(0, 0, 0, 0.25, j) if t == 7 else firstOp(0, 2, 1, 0, j) if t == 8 else firstOp(1, 0, 0.25, 0, j)) if i == 0 else (otherOp(i, 1, 1.5, 0.5, j) if t == 0 else otherOp(i, 1, 0.5, 0.5, j) if t == 1 else otherOp(i, 1, 1.5, -0.5, j) if t == 2 else otherOp(i, 1, 0.5, -0.5, j) if t == 3 else otherOp(i, 0, 0, 1, j) if t == 4 else otherOp(i, 1, 0, -0.5, j) if t == 5 else otherOp(i, 1, -1, -0.5, j) if t == 6 else otherOp(i, 0, 0, 1, j) if t == 7 else otherOp(i, 2, 1, 0, j) if t == 8 else otherOp(i, 1, 0, 1, j))

def coef(i: Nat, t: Nat, k: Nat, j: Nat) -> Real:
    return par(i, t, 0) * (k + 1) if j == 0 else par(i, t, 1) * k + par(i, t, 2) if j == 1 else 0 if k + 1 < j else par(i, t, j + 1)

rules = 6

def points(t: Nat) -> Nat:
    return 2 * radix(t) - 1

def point(t: Nat, a: Nat) -> Real:
    return real(a + 1) - radix(t)

@table(rules, 96, 96)
def pw(t: Nat, a: Nat, e: Nat) -> Real:
    return point(t, a) ** e

@table(rules, 96, 96)
def nodal(t: Nat, n: Nat, e: Nat) -> Real:
    return (1 if e == 0 else 0) if n == 0 else (0 if e == 0 else nodal(t, n - 1, e - 1)) - point(t, n - 1) * nodal(t, n - 1, e)

@table(rules, 96, 96)
def iw(t: Nat, a: Nat, e: Nat) -> Real:
    return (-1) ** a * choose(points(t) - 1, a) * sum(nodal(t, points(t), e + 1 + j) * pw(t, a, j) for j in range(points(t) - e))

@table(rules)
def scale(t: Nat) -> Real:
    return factorial(points(t) - 1)

assert all(0 < radix(t) and 0 < scale(t) and all(sum(iw(t, a, e) * pw(t, a, j) for a in range(points(t))) == (scale(t) if e == j else 0) for e in range(points(t)) for j in range(points(t))) for t in range(rules))

# ---------------------------------------------------------------- Building the trial function (the proof doesn't look inside)
def nuLength(i: Nat, t: Nat) -> Nat: ...
def nuDepth(i: Nat, t: Nat) -> Nat: ...
def nuRoom(t: Nat) -> Nat: ...
def nuSupport(i: Nat, s: Nat) -> Nat: ...
def length(i: Nat, t: Nat) -> Nat: ...
def depth(i: Nat, t: Nat) -> Nat: ...
def room(t: Nat) -> Nat: ...
def support(i: Nat, s: Nat) -> Nat: ...
def split(i: Nat) -> Nat: ...
def band(i: Nat) -> Nat: ...
def bandAt(i: Nat, t: Nat, b: Nat) -> Nat: ...
def smallG(i: Nat, t: Nat, b: Nat) -> Nat: ...
def smallNu(i: Nat, d: Nat) -> Nat: ...
def nuExact(i: Nat) -> Nat: ...
def kappaNat(i: Nat) -> Nat: ...
def nuHead(i: Nat) -> Nat: ...
def hermite(i: Nat, k: Nat, c: Nat) -> Real: ...

chunk = real(2) ** 50
perChunk = 1 / chunk
group = chunk ** 5
dither = 21845 / (65536 * chunk)

@table(70000)
def huge(n: Nat) -> Real:
    return real(2) ** 16383 / real(2) ** n

# Forgets the bits of x below 2^-n, which makes it cheaper to store and multiply.
def clip(x: Real, n: Nat) -> Real:
    return x + huge(n) - huge(n)

def search(x: Real, n: Nat, d: Nat) -> Nat:
    return n if d == 0 else search(x, n if x < n + d else n + d, d // 2)

def digits(x: Real, d: Nat, c: Nat) -> Real:
    z = x * chunk
    n = real(0 if z < 1 else search(z, 0, d))
    return (n if c == 0 else n + digits(z - n, 562949953421312, c - 1)) * perChunk

def groups(x: Real, c: Nat) -> Real:
    n = digits(clip(x, 310) - dither * perChunk ** min(c, 4), 1125899906842624, min(c, 4))
    return n if c < 5 else n + groups((x - n) * group, c - 5) / group

# An exact multiple of q^(s + 1) near x.
def exactWord(x: Real, s: Nat) -> Real:
    return 0 if 3 * abs(x) < q ** (s + 1) else groups(clip(abs(x) * perChunk / q ** s, wordBits + 120), 71) * (q ** s * (-chunk if x < 0 else chunk))

def nuSoFar0(i: Nat, s: Nat, k: Nat) -> Real:
    return 0 if nuLength(i, min(s // 3, 3)) <= k else 0

@table(pieces, nuRoom(0))
def nuForce0(i: Nat, k: Nat) -> Real:
    def w(s: Nat, n: Nat) -> Real:
        return kappa(i) * nuSoFar0(i, s, n) + (0 if n == 0 else nuSoFar0(i, s, n - 1))
    return sum(4 * (k + 1) * (2 * k + 3) * nuSoFar0(i, s, k + 1) + (2 * real(k) - 1) * nuSoFar0(i, s, k) if i == 0 else (k + 1) * (k + 2) * w(s, k + 2) + 2 * step(i) ** 2 * (kappa(i) * (k + 1) * w(s, k + 1) + (real(k) - 2) * w(s, k)) for s in range(0)) if k < nuLength(i, 0) else 0

# The correction to (kappa + z) nu, or to nu itself on the first piece.
@table(pieces, nuRoom(0))
def nuTimes0(i: Nat, n: Nat) -> Real:
    def back(j: Nat) -> Real:
        return 0 if n <= j else nuTimes0(i, n - 1 - j)
    def start(k: Nat) -> Real:
        return sum(value(i, 18 + k, s) - nuSoFar0(i, s, k) for s in range(2 * words + 2))
    return 0 if nuLength(i, 0) <= n else clip((start(0) if n == 0 else -(nuForce0(i, n - 1) + (2 * real(n) - 3) * back(0)) / (4 * n * (2 * n + 1))) if i == 0 else kappa(i) * start(n) + n * start(0) if n < 2 else -(nuForce0(i, n - 2) + 2 * step(i) ** 2 * (kappa(i) * (n - 1) * back(0) + (real(n) - 4) * back(1))) / (n * (n - 1)), nuDepth(i, 0))

@table(pieces, nuRoom(0))
def nuSolve0(i: Nat, n: Nat) -> Real:
    return 0 if nuLength(i, 0) <= n else nuTimes0(i, n) if i == 0 else clip((nuTimes0(i, n) - (0 if n == 0 else nuSolve0(i, n - 1))) / kappa(i), nuDepth(i, 0))

@table(pieces, nuRoom(0))
def nuWord0(i: Nat, k: Nat) -> Real:
    return 0 if nuLength(i, 0) <= k else 1 if i + k == 0 else exactWord(nuSolve0(i, k), 0)

@table(pieces, nuRoom(0))
def nuWord1(i: Nat, k: Nat) -> Real:
    return 0 if nuLength(i, 0) <= k else 0 if i + k == 0 else exactWord(nuSolve0(i, k) - nuWord0(i, k), 1)

@table(pieces, nuRoom(0))
def nuWord2(i: Nat, k: Nat) -> Real:
    return 0 if nuLength(i, 0) <= k else 0 if i + k == 0 else exactWord(nuSolve0(i, k) - nuWord0(i, k) - nuWord1(i, k), 2)

def nuSoFar1(i: Nat, s: Nat, k: Nat) -> Real:
    return 0 if nuLength(i, min(s // 3, 3)) <= k else nuWord0(i, k) if s == 0 else nuWord1(i, k) if s == 1 else nuWord2(i, k) if s == 2 else 0

# Left out here: 102 repetitive lines, which define nuForce1, nuTimes1, nuSolve1, nuWord3, nuWord4, nuWord5, nuSoFar2, nuForce2, nuTimes2, nuSolve2, nuWord6, nuWord7 and more.

shortPi = clip(pi, wordBits + 200)
perPi = clip(1 / pi, 60)

# The remainder of the integer n on division by d, from the angle pi n / d, which needs far fewer comparisons than n has bits.
def remainder(n: Real, d: Nat) -> Real:
    angle = clip((n + 0.25) * shortPi / d, 60)
    return 0 if n == 0 else real(search(clip(arctan(clip(sin(angle) / cos(angle), 60)) * d * perPi, 10) + 137438953472, 0, 137438953472)) - 137438953472

# Later terms come by long division, as the recurrence no longer amplifies errors. Each word comes after its remainder.
@table(pieces, 24 * nuRoom(5))
def nuDivide(i: Nat, n: Nat) -> Real:
    k = n // 24
    s = n % 24 // 2
    d = 8 * (4 * k * (2 * k + 1) if i == 0 else kappaNat(i) * k * (k - 1))
    def earlier(j: Nat) -> Real:
        return 0 if n <= j else nuDivide(i, n - 1 - j)
    def numerator(e: Nat) -> Real:
        return (0 if s == 0 else earlier(e + 1) / q) - 8 * ((2 * k - 3) * earlier(e + 22) if i == 0 else (k - 1) * (k + par(i, 7, 3) * kappa(i)) * earlier(e + 22) + (2 * k - 5) * par(i, 7, 3) * earlier(e + 46) + 2 * (k - 4) * par(i, 7, 4) * earlier(e + 70))
    return 0 if nuExact(i) <= s or nuSupport(i, s) <= k else (0 if n % 2 == 0 else nuSoFar4(i, s, k) / q ** (s + 1)) if k < nuHead(i) else remainder(numerator(0), d) if n % 2 == 0 else (numerator(1) - earlier(0)) / d

def nuWords(i: Nat, s: Nat, k: Nat) -> Real:
    return nuDivide(i, 24 * k + 2 * s + 1) * q ** (s + 1) if s < nuExact(i) and k < nuSupport(i, s) else 0

@table(pieces, nuRoom(4))
def nuForce4(i: Nat, k: Nat) -> Real:
    def w(s: Nat, n: Nat) -> Real:
        return kappa(i) * nuWords(i, s, n) + (0 if n == 0 else nuWords(i, s, n - 1))
    return sum(4 * (k + 1) * (2 * k + 3) * nuWords(i, s, k + 1) + (2 * real(k) - 1) * nuWords(i, s, k) if i == 0 else (k + 1) * (k + 2) * w(s, k + 2) + 2 * step(i) ** 2 * (kappa(i) * (k + 1) * w(s, k + 1) + (real(k) - 2) * w(s, k)) for s in range(12)) if k < nuLength(i, 4) else 0

# The correction to (kappa + z) nu, or to nu itself on the first piece.
@table(pieces, nuRoom(4))
def nuTimes4(i: Nat, n: Nat) -> Real:
    def back(j: Nat) -> Real:
        return 0 if n <= j else nuTimes4(i, n - 1 - j)
    def start(k: Nat) -> Real:
        return sum(value(i, 18 + k, s) - nuWords(i, s, k) for s in range(2 * words + 2))
    return 0 if nuLength(i, 4) <= n else clip((start(0) if n == 0 else -(nuForce4(i, n - 1) + (2 * real(n) - 3) * back(0)) / (4 * n * (2 * n + 1))) if i == 0 else kappa(i) * start(n) + n * start(0) if n < 2 else -(nuForce4(i, n - 2) + 2 * step(i) ** 2 * (kappa(i) * (n - 1) * back(0) + (real(n) - 4) * back(1))) / (n * (n - 1)), nuDepth(i, 4))

@table(pieces, nuRoom(4))
def nuSolve4(i: Nat, n: Nat) -> Real:
    return 0 if nuLength(i, 4) <= n else nuTimes4(i, n) if i == 0 else clip((nuTimes4(i, n) - (0 if n == 0 else nuSolve4(i, n - 1))) / kappa(i), nuDepth(i, 4))

def nuRaw(i: Nat, s: Nat, k: Nat) -> Real:
    return nuSolve4(i, k) if s == nuExact(i) and k < nuTerms(i) else nuWords(i, s, k)

lamBall = sum(lamWord(s) for s in range(2 * words))

@table(pieces, 48 * room(2) + 96)
def nuNear(i: Nat, k: Nat) -> Real:
    return clip(sum(nuRaw(i, s, k) for s in range(2 * words)), depth(i, 2) + 400) if k < 48 * band(i) + 96 else 0

# lam, the inverse pivot and the first terms of nu, each at many precisions.
@table(pieces, 64, 98)
def short(i: Nat, grade: Nat, j: Nat) -> Real:
    return clip(lamBall if j == 0 else 1 / (nuNear(i, 0) - lamBall) if j == 1 else nuNear(i, j - 1), 512 * grade)

@table(pieces, 5)
def quartic(i: Nat, d: Nat) -> Real:
    return step(i) ** 4 * choose(4, d) * kappa(i) ** (4 - d)

@table(96, 48)
def unitPw(a: Nat, e: Nat) -> Real:
    return pw(5, a, e) / real(64) ** e

@table(96, 96)
def unitIw(a: Nat, e: Nat) -> Real:
    return iw(5, a, e) * real(64) ** e

@table(pieces, 95, room(2))
def nuFar(i: Nat, a: Nat, d: Nat) -> Real:
    return clip(sum(unitIw(a, e) * nuNear(i, 48 * d + e - 47) for e in range(95)) / scale(5), depth(i, 2) + 20) if 2 <= d and d < band(i) else 0

def place(k: Nat) -> Nat:
    return 480 * (k // 48) + 96 + 6 * (k % 48)

# Each block of 48 terms has 96 far products, then H, H1, Y, Z, G and lam F for each term, then 96 evaluations of its G.
# Cheap sums are cut into loops of at most 7 steps, so that they stay on one core.
@table(pieces, 480 * (room(0) // 48 + 1))
def solve0(i: Nat, n: Nat) -> Real:
    b = n // 480
    slot = n % 480
    r = (slot - 96) // 6
    c = (slot - 96) % 6
    k = 48 * b + r
    def earlier(j: Nat) -> Real:
        return 0 if n == 0 else solve0(i, min(j, n - 1))
    def y(e: Nat, j: Nat) -> Real:
        return 0 if k < j else earlier(place(k - j) + e)
    def xy(e: Nat, j: Nat) -> Real:
        return par(i, 7, 2) * y(e, j) + par(i, 7, 3) * y(e, j + 1) + par(i, 7, 4) * y(e, j + 2)
    def xxy(e: Nat, j: Nat) -> Real:
        return sum(quartic(i, d) * y(e, j + d) for d in range(5))
    def rest(j: Nat) -> Real:
        return y(0, j) - 2 * y(1, j) if i == 0 else xxy(0, j) - 2 * xy(1, j)
    def pair(d: Nat) -> Real:
        keep = depth(i, 0) - smallG(i, 0, b - d)
        g = clip(earlier(480 * (b - d) + 384 + slot), depth(i, 0) - smallNu(i, d))
        return nuFar(i, slot, d) * g if depth(i, 2) < keep + 1000 else clip(nuFar(i, slot, d), keep) * g
    grade = (depth(i, 0) - min(smallG(i, 0, b - 2), min(smallG(i, 0, b - 1), smallG(i, 0, b)))) // 512 + 1
    def far(count: Nat) -> Real:
        ways = 8 if 600 < count * grade else 1
        return sum(pair(2 + ways * (7 * (7 * d + e) + f) + u) for u in range(ways) for d in range(count // (49 * ways) + 1) for e in range(min(7, ((count + ways - 1 - u) // ways + 6) // 7 - 7 * d)) for f in range(min(7, (count + ways - 1 - u) // ways - 7 * (7 * d + e))))
    def memory(count: Nat) -> Real:
        return sum(sum(short(i, grade, 8 * j + u + 2) * y(4, 8 * j + u + 1) for j in range((count + 7 - u) // 8)) + sum(unitPw(8 * a + u, r) * earlier(480 * b + 8 * a + u) for a in range(12)) for u in range(8))
    def firstStep(j: Nat) -> Real:
        return (2 * y(1, 1) - y(0, 1)) / (8 * k) if c == 0 else (2 * y(4, 1) - y(1, 1)) / (8 * k) if c == 1 else (y(5, 2) + 2 * y(2, 1) - 16 * 0) / (16 * j + 8) if c == 2 else (8 * y(2, 0) + 4 * y(5, 1) + (0 if j == 0 else y(3, 1))) / (8 * j + 12)
    def otherStep(j: Nat) -> Real:
        return (2 * y(1, 1) - (j + 3) * y(0, 1) - xy(0, 1) if c == 0 else 2 * y(4, 1) - k * y(1, 1) - xy(1, 1) if c == 1 else xy(2, 1) + 2 * (xxy(5, 1) - 0) - (real(j) - 2) * y(2, 1) if c == 2 else 2 * y(2, 1) - j * y(3, 1) + xy(3, 1) + 4 * xy(5, 1)) / (kappa(i) * k)
    return 0 if length(i, 0) <= 48 * b or slot == 95 or slot == 479 else clip(far(bandAt(i, 0, b) - 2) if slot < 96 else sum(unitPw(slot - 384, 7 * j + u) * earlier(480 * b + 382 - 6 * (7 * j + u)) for j in range(7) for u in range(min(7, 48 - 7 * j))) if 384 <= slot else (y(3, 0) - memory(min(k, r + 48)) + short(i, grade, 0) * rest(0)) * short(i, grade, 1) if c == 4 else short(i, grade, 0) * (y(4, 0) + rest(0)) if c == 5 else sum(value(i, 14 + c, s) for s in range(words + 2)) if k == 0 else firstStep(k - 1) if i == 0 else otherStep(k - 1), depth(i, 0))

@table(pieces, room(0))
def high0(i: Nat, k: Nat) -> Real:
    return exactWord(solve0(i, place(k)), 0) if 0 < split(i) and k < length(i, 0) else 0

@table(pieces, room(0))
def high1(i: Nat, k: Nat) -> Real:
    return exactWord(solve0(i, place(k)) - high0(i, k), 1) if 1 < split(i) and k < length(i, 0) else 0

@table(pieces, room(0))
def high2(i: Nat, k: Nat) -> Real:
    return exactWord(solve0(i, place(k)) - high0(i, k) - high1(i, k), 2) if 2 < split(i) and k < length(i, 0) else 0

@table(pieces, room(0))
def high3(i: Nat, k: Nat) -> Real:
    return exactWord(solve0(i, place(k)) - high0(i, k) - high1(i, k) - high2(i, k), 3) if 3 < split(i) and k < length(i, 0) else 0

@table(pieces, room(0))
def high4(i: Nat, k: Nat) -> Real:
    return exactWord(solve0(i, place(k)) - high0(i, k) - high1(i, k) - high2(i, k) - high3(i, k), 4) if 4 < split(i) and k < length(i, 0) else 0

def high(i: Nat, s: Nat, k: Nat) -> Real:
    return 0 if length(i, 0) <= k else high0(i, k) if s == 0 else high1(i, k) if s == 1 else high2(i, k) if s == 2 else high3(i, k) if s == 3 else high4(i, k) if s == 4 else 0

def highOp(i: Nat, t: Nat, s: Nat, k: Nat) -> Real:
    return sum(coef(i, t, k, j) * high(i, s, k + 1 - j) for j in range(4))

# G (t = 0) and F (t = 1) of the high words.
@table(pieces, 2, 5, room(0) + 4)
def highTable(i: Nat, t: Nat, s: Nat, k: Nat) -> Real:
    return sum(coef(i, 2 * t + 1, k, j) * highOp(i, 2 * t, s, k + 1 - j) for j in range(4)) if k < support(i, s) else 0

@table(pieces, 95, 5, room(0) // 48 + 2)
def highHat(i: Nat, a: Nat, s: Nat, b: Nat) -> Real:
    return sum(pw(5, a, 47 - j) * highTable(i, 0, s, 48 * b + j) for j in range(min(48, support(i, s) - 48 * b)))

@table(pieces, 95, 9, room(3) // 48 + 4)
def nuHat(i: Nat, a: Nat, s: Nat, d: Nat) -> Real:
    return sum(0 if 48 * d + e < 47 else iw(5, a, e) * nuRaw(i, s, 48 * d + e - 47) for e in range(95)) if 48 * d < nuSupport(i, s) + 47 else 0

# The products, with three levels of words in each group g.
@table(pieces, 95, 3, room(1) // 48 + 2)
def productHat(i: Nat, a: Nat, g: Nat, b: Nat) -> Real:
    def pair(s: Nat, r: Nat) -> Real:
        skip = b - (nuSupport(i, s) // 48 + 1)
        return sum(nuHat(i, a, s, b - skip - j) * highHat(i, a, r, skip + j) for j in range(min(b + 1, (support(i, r) + 47) // 48) - skip))
    return sum(pair(3 * g + e - r, r) for e in range(3) for r in range(min(3 * g + e + 1, split(i)))) if 48 * b < length(i, 1) + 8 else 0

@table(pieces, 3, room(0) + 4)
def oldTable(i: Nat, g: Nat, k: Nat) -> Real:
    return sum(lamWord(3 * g + e - r) * highTable(i, 1, r, k) for e in range(3) for r in range(min(3 * g + e + 1, split(i))))

def oldV(i: Nat, g: Nat, k: Nat) -> Real:
    return oldTable(i, g, k) if k < room(0) + 4 else 0

@table(pieces, 3, room(1) + 8)
def oldZ(i: Nat, g: Nat, k: Nat) -> Real:
    return sum(pw(5, a, k % 48) * productHat(i, a, g, k // 48) for a in range(95)) / scale(5) - oldV(i, g, k) if k < length(i, 1) + 8 else 0

def oldW(i: Nat, g: Nat, k: Nat) -> Real:
    return sum(coef(i, 4, k, j + 1) * oldV(i, g, k - j) for j in range(3))

def oldY(i: Nat, g: Nat, k: Nat) -> Real:
    return sum(coef(i, 5, k, j) * oldZ(i, g, k + 1 - j + (1 - i)) for j in range(4)) - 2 * oldW(i, g, k)

# What the high words leave of the differential equation and of its initial values.
@table(pieces, room(1) + 48)
def force(i: Nat, k: Nat) -> Real:
    return clip(sum(coef(i, 6, k, j) * oldY(i, g, k + 1 - j) - coef(i, 7, k, j) * oldW(i, g, k + 1 - j) for g in range(3) for j in range(4)), depth(i, 1)) if k < length(i, 1) else 0

def restart(i: Nat, c: Nat) -> Real:
    return 0 if i == 0 and c == 2 else sum(value(i, 14 + c, s) - (high(i, s, 0) if c == 0 else highOp(i, 0, s, 0) if c == 1 else 0 if s % 3 != 2 else oldY(i, s // 3, 0) if c == 2 else oldZ(i, s // 3, 0)) for s in range(words + 2))

# Left out here: 35 repetitive lines, which define solve1.

@table(pieces, room(1))
def low4(i: Nat, k: Nat) -> Real:
    return exactWord(solve1(i, place(k)), 4) if split(i) <= 4 and k < length(i, 1) else 0

@table(pieces, room(1))
def low5(i: Nat, k: Nat) -> Real:
    return exactWord(solve1(i, place(k)) - low4(i, k), 5) if split(i) <= 5 and k < length(i, 1) else 0

@table(pieces, room(1))
def low6(i: Nat, k: Nat) -> Real:
    return exactWord(solve1(i, place(k)) - low4(i, k) - low5(i, k), 6) if split(i) <= 6 and k < length(i, 1) else 0

@table(pieces, room(1))
def low7(i: Nat, k: Nat) -> Real:
    return exactWord(solve1(i, place(k)) - low4(i, k) - low5(i, k) - low6(i, k), 7) if split(i) <= 7 and k < length(i, 1) else 0

def rough(i: Nat, s: Nat, k: Nat) -> Real:
    return high(i, s, k) if s < split(i) else low4(i, k) if s == 4 else low5(i, k) if s == 5 else low6(i, k) if s == 6 else low7(i, k) if s == 7 else 0

# How far the value and the first two derivatives at each end are from those that join the pieces exactly.
@table(pieces, 6)
def miss(i: Nat, c: Nat) -> Real:
    return sum(value(i, 8 + c, s) - sum(prod(k - j for j in range(c % 3)) * (1 if 3 <= c else 0 if i == 0 else -1) ** (k - c % 3) * rough(i, s, k) for k in range(terms(i))) for s in range(words))

def joined(i: Nat, s: Nat, k: Nat) -> Real:
    return rough(i, s, k) + sum(hermite(min(i, 1), k, c) * miss(i, c) for c in range(6)) if s + 1 == words and k < 6 else rough(i, s, k)

# ---------------------------------------------------------------- Checking the trial function
# Word s of Taylor coefficient k on piece i, of the trial function and of the collision frequency.
def trial(i: Nat, s: Nat, k: Nat) -> Real:
    return joined(i, s, k) if k < terms(i) else 0

def nuSeries(i: Nat, s: Nat, k: Nat) -> Real:
    return nuRaw(i, s, k) if k < nuTerms(i) else 0

# The words of 1 / (2n + 1), which integrate a polynomial, and their Toom-Cook transforms.
invSize = 1536 * (invBlocks() + 1) + 48

def twoTo(e: Nat, d: Nat) -> Nat:
    return 1 % d if e == 0 else twoTo(e // 2, d) ** 2 * (1 + e % 2) % d

@table(words, invSize)
def inv(s: Nat, n: Nat) -> Real:
    return ((1 if s == 0 else twoTo(wordBits * s, 2 * n + 1)) - q * twoTo(wordBits * (s + 1), 2 * n + 1)) / (2 * n + 1) * q ** s

assert all(abs(sum((real(1) if s == 0 else 0) - (2 * real(n) + 1) * inv(s, n) for s in range(words)) / (2 * real(n) + 1)) <= q ** words and sum(abs(inv(s, n)) / q ** s for s in range(words)) <= 99 for n in range(invSize))

@table(points(5), words, 32 * (invBlocks() + 1))
def inv1(a: Nat, s: Nat, n: Nat) -> Real:
    return sum(iw(5, a, e) * inv(s, radix(5) * n + e) for e in range(points(5)))

@table(points(5), points(0), words, invBlocks())
def inv2(a: Nat, b: Nat, s: Nat, n: Nat) -> Real:
    return sum(iw(0, b, e) * inv1(a, s, radix(0) * n + e) for e in range(points(0)))

def piece(i: Nat) -> Nat:
    T = terms(i) + nuTerms(i) + 16
    @table(10, T + 8, 4)
    def co(t: Nat, k: Nat, j: Nat) -> Real:
        return coef(i, t, k, j)
    @table(2 * words, T + 2)
    def N(s: Nat, k: Nat) -> Real:
        return nuSeries(i, s, k)
    @table(2 * words, T + 1)
    def N1(s: Nat, k: Nat) -> Real:
        return sum(co(8, k, j) * N(s, k + 1 - j) for j in range(4))
    def ode(s: Nat, k: Nat) -> Real:
        return sum(co(9, k, j) * N1(s, k + 1 - j) for j in range(4)) - 2 * sum(co(4, k, j) * N(s, k + 1 - j) for j in range(4))
    @table(words, T + 8)
    def H(s: Nat, k: Nat) -> Real:
        return trial(i, s, k)
    @table(words, T + 7)
    def H1(s: Nat, k: Nat) -> Real:
        return sum(co(0, k, j) * H(s, k + 1 - j) for j in range(4))
    @table(words, T + 6)
    def G(s: Nat, k: Nat) -> Real:
        return sum(co(1, k, j) * H1(s, k + 1 - j) for j in range(4))
    @table(words, T + 7)
    def K1(s: Nat, k: Nat) -> Real:
        return sum(co(2, k, j) * H(s, k + 1 - j) for j in range(4))
    @table(words, T + 6)
    def F(s: Nat, k: Nat) -> Real:
        return sum(co(3, k, j) * K1(s, k + 1 - j) for j in range(4))
    @table(2 * words, T + 6)
    def V(s: Nat, k: Nat) -> Real:
        return sum(lamWord(s - r) * F(r, k) for r in range(min(s + 1, words)))

    # U = N G by three rounds of Toom-Cook. The tables of Nats count nonzero inputs, to skip sums of zeros.
    rule = lastRule(i)
    L = (terms(i) + 4) // (512 * radix(rule)) + 1
    M = (T + 6) // (512 * radix(rule)) + 1
    wide = radix(0) * (radix(1) * (radix(rule) * L))
    long = radix(rule) * (L + M)
    @table(words, wide)
    def a0(s: Nat, n: Nat) -> Real:
        return G(s, wide - 1 - n) if wide - 1 - n < T else 0
    @table(words, wide // 32)
    def za1(s: Nat, n: Nat) -> Nat:
        return sum(0 if a0(s, radix(0) * n + e) == 0 else 1 for e in range(radix(0)))
    @table(words, wide // 512)
    def za2(s: Nat, n: Nat) -> Nat:
        return sum(za1(s, radix(1) * n + e) for e in range(radix(1)))
    @table(words, L)
    def za3(s: Nat, n: Nat) -> Nat:
        return sum(za2(s, radix(rule) * n + e) for e in range(radix(rule)))
    @table(words, wide // 32, points(0))
    def a1(s: Nat, n: Nat, a: Nat) -> Real:
        return 0 if za1(s, n) == 0 else sum(pw(0, a, e) * a0(s, radix(0) * n + e) for e in range(radix(0)))
    @table(points(0), words, wide // 512, points(1))
    def a2(a: Nat, s: Nat, n: Nat, b: Nat) -> Real:
        return 0 if za2(s, n) == 0 else sum(pw(1, b, e) * a1(s, radix(1) * n + e, a) for e in range(radix(1)))
    @table(points(0), points(1), points(rule), words, L)
    def a3(a: Nat, b: Nat, c: Nat, s: Nat, n: Nat) -> Real:
        return 0 if za3(s, n) == 0 else sum(pw(rule, c, e) * a2(a, s, radix(rule) * n + e, b) for e in range(radix(rule)))
    @table(2 * words, 32 * (16 * (long + 1) + 1))
    def t0(s: Nat, n: Nat) -> Real:
        return N(s, n + 1 - wide) if wide <= n + 1 and n + 1 - wide < T else 0
    @table(2 * words, 16 * (long + 1))
    def zt1(s: Nat, n: Nat) -> Nat:
        return sum(1 if wide <= radix(0) * n + e + 1 and radix(0) * n + e + 1 < wide + nuSupport(i, s) else 0 if t0(s, radix(0) * n + e) == 0 else 1 for e in range(points(0)))
    @table(2 * words, long)
    def zt2(s: Nat, n: Nat) -> Nat:
        return sum(zt1(s, radix(1) * n + e) for e in range(points(1)))
    @table(2 * words, L + M - 1)
    def zt3(s: Nat, n: Nat) -> Nat:
        return sum(zt2(s, radix(rule) * n + e) for e in range(points(rule)))
    @table(2 * words, 16 * (long + 1), points(0))
    def t1(s: Nat, n: Nat, a: Nat) -> Real:
        return 0 if zt1(s, n) == 0 else sum(iw(0, a, e) * t0(s, radix(0) * n + e) for e in range(points(0)))
    @table(points(0), 2 * words, long, points(1))
    def t2(a: Nat, s: Nat, n: Nat, b: Nat) -> Real:
        return 0 if zt2(s, n) == 0 else sum(iw(1, b, e) * t1(s, radix(1) * n + e, a) for e in range(points(1)))
    @table(points(0), points(1), points(rule), 2 * words, L + M - 1)
    def t3(a: Nat, b: Nat, c: Nat, s: Nat, n: Nat) -> Real:
        return 0 if zt3(s, n) == 0 else sum(iw(rule, c, e) * t2(a, s, radix(rule) * n + e, b) for e in range(points(rule)))
    @table(2 * words, words, M)
    def zz(s: Nat, r: Nat, n: Nat) -> Nat:
        return sum(zt3(s - r, n + j) * za3(r, j) for j in range(L))
    @table(points(0), points(1), points(rule), 2 * words, M)
    def u3(a: Nat, b: Nat, c: Nat, s: Nat, n: Nat) -> Real:
        return sum(0 if zz(s, r, n) == 0 else sum(t3(a, b, c, s - r, n + j) * a3(a, b, c, r, j) for j in range(L)) for r in range(min(s + 1, words)))
    @table(points(0), points(1), 2 * words, (T + 6) // 512 + 1)
    def u2(a: Nat, b: Nat, s: Nat, n: Nat) -> Real:
        return (pw(rule, radix(rule) - 1, n % radix(rule)) * u3(a, b, radix(rule) - 1, s, n // radix(rule)) + sum(pw(rule, radix(rule) + x, n % radix(rule)) * (u3(a, b, radix(rule) + x, s, n // radix(rule)) + u3(a, b, radix(rule) - 2 - x, s, n // radix(rule)) if n % radix(rule) % 2 == 0 else u3(a, b, radix(rule) + x, s, n // radix(rule)) - u3(a, b, radix(rule) - 2 - x, s, n // radix(rule))) for x in range(radix(rule) - 1)))
    @table(points(0), 2 * words, (T + 6) // 32 + 1)
    def u1(a: Nat, s: Nat, n: Nat) -> Real:
        return (pw(1, radix(1) - 1, n % radix(1)) * u2(a, radix(1) - 1, s, n // radix(1)) + sum(pw(1, radix(1) + x, n % radix(1)) * (u2(a, radix(1) + x, s, n // radix(1)) + u2(a, radix(1) - 2 - x, s, n // radix(1)) if n % radix(1) % 2 == 0 else u2(a, radix(1) + x, s, n // radix(1)) - u2(a, radix(1) - 2 - x, s, n // radix(1))) for x in range(radix(1) - 1)))
    def U(s: Nat, n: Nat) -> Real:
        return (pw(0, radix(0) - 1, n % radix(0)) * u1(radix(0) - 1, s, n // radix(0)) + sum(pw(0, radix(0) + x, n % radix(0)) * (u1(radix(0) + x, s, n // radix(0)) + u1(radix(0) - 2 - x, s, n // radix(0)) if n % radix(0) % 2 == 0 else u1(radix(0) + x, s, n // radix(0)) - u1(radix(0) - 2 - x, s, n // radix(0))) for x in range(radix(0) - 1))) / (scale(0) * (scale(1) * scale(rule)))

    # The residual. Its leading words cancel exactly, so they are added first.
    @table(2 * words, T + 5)
    def Z(s: Nat, k: Nat) -> Real:
        return U(s, k + (1 - i)) - V(s, k + (1 - i))
    def W(s: Nat, k: Nat) -> Real:
        return sum(co(4, k, j) * V(s, k + 1 - j) for j in range(4))
    @table(2 * words, T + 4)
    def Y(s: Nat, k: Nat) -> Real:
        return sum(co(5, k, j) * Z(s, k + 1 - j) for j in range(4)) - 2 * W(s, k)
    def rho(s: Nat, k: Nat) -> Real:
        return sum(co(6, k, j) * Y(s, k + 1 - j) for j in range(4)) - sum(co(7, k, j) * W(s, k + 1 - j) for j in range(4))
    @table(words, T)
    def R(s: Nat, k: Nat) -> Real:
        return (sum(rho(r, k) for r in range(words)) if s == 0 else 0) + rho(words + s, k)

    # The moments of H, by two rounds of Toom-Cook. Away from the origin, even and odd powers don't mix.
    stride = 2 - (1 - i)
    Lh = terms(i) // (1536 * stride) + 1
    @table(stride, words, 1536 * Lh)
    def h0(p: Nat, s: Nat, n: Nat) -> Real:
        return 0 if stride * n < p else trial(i, s, stride * n - p)
    @table(stride, words, 32 * Lh)
    def zh1(p: Nat, s: Nat, n: Nat) -> Nat:
        return sum(0 if h0(p, s, radix(5) * n + e) == 0 else 1 for e in range(radix(5)))
    @table(stride, words, Lh)
    def zh2(p: Nat, s: Nat, n: Nat) -> Nat:
        return sum(zh1(p, s, radix(0) * n + e) for e in range(radix(0)))
    @table(stride, words, 32 * Lh, points(5))
    def h1(p: Nat, s: Nat, n: Nat, a: Nat) -> Real:
        return 0 if zh1(p, s, n) == 0 else sum(pw(5, a, e) * h0(p, s, radix(5) * n + e) for e in range(radix(5)))
    @table(stride, points(5), points(0), words, Lh)
    def h2(p: Nat, a: Nat, b: Nat, s: Nat, n: Nat) -> Real:
        return 0 if zh2(p, s, n) == 0 else sum(pw(0, b, e) * h1(p, s, radix(0) * n + e, a) for e in range(radix(0)))
    @table(stride, points(5), points(0), words, reach(i) // (1536 * stride) + 1)
    def g2(p: Nat, a: Nat, b: Nat, s: Nat, n: Nat) -> Real:
        return sum(inv2(a, b, s - r, n + (Lh - 1 - j)) * h2(p, a, b, r, Lh - 1 - j) for r in range(min(s + 1, words)) for j in range(Lh))
    @table(stride, points(5), words, reach(i) // (48 * stride) + 1)
    def g1(p: Nat, a: Nat, s: Nat, n: Nat) -> Real:
        return (pw(0, radix(0) - 1, n % radix(0)) * g2(p, a, radix(0) - 1, s, n // radix(0)) + sum(pw(0, radix(0) + x, n % radix(0)) * (g2(p, a, radix(0) + x, s, n // radix(0)) + g2(p, a, radix(0) - 2 - x, s, n // radix(0)) if n % radix(0) % 2 == 0 else g2(p, a, radix(0) + x, s, n // radix(0)) - g2(p, a, radix(0) - 2 - x, s, n // radix(0))) for x in range(radix(0) - 1)))
    @table(words, reach(i))
    def moment(s: Nat, k: Nat) -> Real:
        return (pw(5, radix(5) - 1, k // stride % radix(5)) * g1(k % stride, radix(5) - 1, s, k // stride // radix(5)) + sum(pw(5, radix(5) + x, k // stride % radix(5)) * (g1(k % stride, radix(5) + x, s, k // stride // radix(5)) + g1(k % stride, radix(5) - 2 - x, s, k // stride // radix(5)) if k // stride % radix(5) % 2 == 0 else g1(k % stride, radix(5) + x, s, k // stride // radix(5)) - g1(k % stride, radix(5) - 2 - x, s, k // stride // radix(5))) for x in range(radix(5) - 1))) / (scale(5) * scale(0))

    # The values at the two ends, in the scaling of the junctions.
    @table(2, T)
    def edge(e: Nat, k: Nat) -> Real:
        return (1 if e == 1 else 0 if i == 0 else -1) ** k
    two = real(1 + (1 - i))
    @table(2, words)
    def endH(e: Nat, s: Nat) -> Real:
        return two ** 3 * sum(H(s, k) * edge(e, k) for k in range(T))
    @table(2, words)
    def endH1(e: Nat, s: Nat) -> Real:
        return two * sum(H1(s, k) * edge(e, k) for k in range(T))
    @table(2, 2 * words)
    def endZ(e: Nat, s: Nat) -> Real:
        return sum(Z(s, k) * edge(e, k) for k in range(T)) / two
    @table(2, 2 * words)
    def endY(e: Nat, s: Nat) -> Real:
        return sum(Y(s, k) * edge(e, k) for k in range(T)) / two
    def flux(e: Nat, s: Nat) -> Real:
        return node(i + e) * sum(endZ(e, s - r) * endH1(e, r) - endY(e, s - r) * endH(e, r) if s - r < 2 * words else 0 for r in range(min(s + 1, words))) - value(i + e, 5, s)
    def dot(s: Nat) -> Real:
        return sum(moment(s - r, k) * R(r, k) for k in range(reach(i)) for r in range(min(s + 1, words)))
    action = sum(flux(1, s) - flux(0, s) + (4 * step(i) * dot(s - words) if words <= s and s < 2 * words else 0) for s in range(3 * words))

    # What the products above leave out.
    supG = sum(abs(G(s, k)) for s in range(words) for k in range(T))
    supF = sum(abs(F(s, k)) for s in range(words) for k in range(T))
    sizeR = sum(sum(abs(R(s, k)) for k in range(reach(i))) / q ** s for s in range(words))
    tailR = sum(abs(R(s, reach(i) + k)) for s in range(words) for k in range(T - reach(i)))
    supH = sum(abs(H(s, k)) for s in range(words) for k in range(T))
    sizeMoment = sum(sum(abs(moment(s, k)) for k in range(reach(i))) / q ** s for s in range(words))
    sizeH = sum(sum(abs(h0(p, s, n)) for n in range(radix(5) * (radix(0) * Lh))) / q ** s for p in range(stride) for s in range(words))
    errorU = 60000000000000 * sum(nuTol(j) for j in range(i + 1)) * supG + q ** (2 * words) * sum(sum(abs(N(s, k)) for k in range(T)) / q ** s for s in range(2 * words)) * sum(sum(abs(G(s, k)) for k in range(T)) / q ** s for s in range(words)) + abs(sum(U(s, 0) - V(s, 0) for s in range(2 * words)) if i == 0 else 0)
    errorV = q ** (2 * words) * sum(abs(lamWord(s)) / q ** s for s in range(2 * words)) * sum(sum(abs(F(s, k)) for k in range(T)) / q ** s for s in range(words))
    return 1 if (
        (rule < rules and terms(i) + 4 <= wide and terms(i) < stride * (radix(5) * (radix(0) * Lh)) and reach(i) // stride + radix(5) * (radix(0) * Lh) <= invSize and reach(i) <= T)
        and (4 * sum(abs(sum(ode(s, k) for s in range(2 * words))) for k in range(T)) <= nuTol(i)
            and all(abs(sum(sum(N(s, k) * edge(e, k) for k in range(T)) - value(i + e, 6, s) for s in range(2 * words))) <= nuTol(i) and abs(sum(sum(N1(s, k) * edge(e, k) for k in range(T)) - value(i + e, 7, s) for s in range(2 * words))) <= nuTol(i) for e in range(2)))
        and all(sum(endH(e, s) - value(i + e, 0, s) for s in range(words)) == 0 and sum(endH1(e, s) - value(i + e, 1, s) for s in range(words)) == 0 and sum(sum(G(s, k) * edge(e, k) for k in range(T)) / two - value(i + e, 2, s) for s in range(words)) == 0
            and 8 * abs(sum(endZ(e, s) - value(i + e, 3, s) for s in range(2 * words))) <= eps and 8 * abs(sum(endY(e, s) - value(i + e, 4, s) for s in range(2 * words))) <= eps for e in range(2))
        and (2 * errorU <= eps and 2 * errorV <= eps and 2 * (errorU * supG + errorV * supF) <= eps ** 2 and 16 * (sizeR + tailR) <= eps)
        and abs(action) + abs(4 * step(i)) * (q ** words * (sizeMoment + 100 * sizeH) * sizeR + supH * tailR) <= eps ** 2
        and (0 < i or 1 <= sum(F(s, k) if k == 0 else min(F(s, k), 0) for s in range(words) for k in range(T)))) else 0

assert 0 < pieces and node(0) == 0 and 2 * node(1) == 1 and step(0) == 1 and all(i == 0 or (0 < step(i) and step(i) <= 20 and 1 <= 2 * node(i) and node(i + 1) <= 250 and node(i) == step(i) * (kappa(i) - 1) and node(i + 1) == step(i) * (kappa(i) + 1)) for i in range(pieces))
assert all(value(pieces, c, s) == 0 for c in range(6) for s in range(3 * words)) and sum(value(0, 5, s) for s in range(3 * words)) == 0 and sum(value(0, 7, s) for s in range(2 * words)) == 1
lam = sum(lamWord(s) for s in range(2 * words))
assert 0.67 <= lam and lam <= 0.675 and (100 * real(pieces) * eps) ** 2 <= 0.00000001
assert all(4 * (4 * a + b) + c >= pieces or piece(4 * (4 * a + b) + c) == 1 for a in range(pieces // 16 + 1) for b in range(4) for c in range(4))
```

The certificate's arrays, by value or by size: terms: 22; nuTerms: 22; nuBits: 22; reach: 22; lastRule = [2, 2, 2, 2, 2, 2, 3, 2, 3, 2, 3, 3, 3, 3, 3, 3, 3, 3, 3, 3, 3, 4]; nuLength: 22 × 5; nuDepth: 22 × 5; nuSupport: 22 × 16; length: 22 × 2; depth: 22 × 3; support: 22 × 5; split = [4, 4, 4, 4, 4, 4, 4, 4, 4, 4, 4, 4, 4, 4, 5, 5, 5, 5, 5, 5, 5, 5]; band = [30, 50, 57, 68, 83, 83, 83, 106, 105, 144, 98, 94, 91, 86, 101, 77, 75, 73, 72, 67, 49, 29]; bandAt: 22 × 2 × 500; smallG: 22 × 2 × 500; smallNu: 22 × 200; nuExact = [12, 12, 12, 12, 12, 12, 12, 12, 12, 12, 12, 12, 12, 12, 12, 12, 9, 9, 9, 6, 3, 3]; nuHead = [40, 40, 41, 46, 64, 80, 96, 200, 264, 680, 456, 520, 584, 648, 1448, 1704, 1960, 2216, 2472, 2728, 2984, 3240]; limb: 23 × 20 × 18 × 72; node: 23; radix = [32, 16, 8, 4, 2, 48]; step = [1.0, 0.25, 0.5, 1.0, 2.0, 2.0, 2.0, 4.0, 4.0, 8.0, 4.0, 4.0, 4.0, 4.0, 8.0, 8.0, 8.0, 8.0, 8.0, 8.0, 8.0, 8.0]; kappa: 22; hermite: 2 × 6 × 6; nuRoom = [3248, 2736, 2480, 1712, 18827, 15241]; kappaNat = [1, 3, 3, 3, 3, 5, 7, 5, 7, 5, 13, 15, 17, 19, 11, 13, 15, 17, 19, 21, 23, 25]; room = [10257, 20517, 144, 12069]; invBlocks = 24.

## Proof

Comments that start with `-->` or `/->` are Lean's own output: what is new in the first goal and its hypotheses before the next tactic, apart from very long entries. In them, … is a subterm that hasn't changed since that goal or hypothesis was last shown.

```lean
/-! ## The matrix of the collision operator in the Burnett basis, as a formal power series -/
noncomputable section
namespace BG
open Finset Nat

def poch (a : ℝ) (n : ℕ) : ℝ := ∏ i ∈ range n, (a + i)
@[simp] lemma poch_zero (a : ℝ) : poch a 0 = 1 := by simp [poch]
lemma poch_succ (a : ℝ) (n : ℕ) : poch a (n + 1) = poch a n * (a + n) := prod_range_succ _ _
lemma poch_add (a : ℝ) (n m : ℕ) : poch a (n + m) = poch a n * poch (a + n) m := by
  simp [poch, prod_range_add, add_assoc]
lemma poch_pos {a : ℝ} (h : 0 < a) (n : ℕ) : 0 < poch a n := prod_pos fun i _ => by positivity

def wc (h : ℝ) (k a b c : ℕ) : ℝ := poch (-h) (a + b + c + k) / 2 ^ (a + b + c + k) / (a ! * b ! * c !)
def ph (h : ℝ) (lam : ℕ → ℕ → ℝ) (j m : ℕ) : ℝ := poch (3 / 2 + h) (j + m) / (j ! * m !) * lam j m
def FF (h : ℝ) (lam : ℕ → ℕ → ℝ) (n n' l : ℕ) : ℝ :=
  ∑ j ∈ range (min n n' + 1), ∑ m ∈ range (l + 1), ph h lam j m * wc h 0 (n - j) (n' - j) (l - m)
def nrm (n l : ℕ) : ℝ := poch (3 / 2) (n + l) / (n ! * l !)
lemma nrm_pos (n l : ℕ) : 0 < nrm n l := div_pos (poch_pos (by norm_num) _) (by positivity)

lemma FF_symm (h lam n n' l) : FF h lam n n' l = FF h lam n' n l := by
  simp only [FF, wc, min_comm n, add_comm (n - _), mul_comm ((n - _)! : ℝ)]

def Leg (lam : ℕ → ℕ → ℝ) : Prop :=
  ∀ n l : ℕ, (2 * l + 1) * lam (n + 1) l = (l + 1) * lam n (l + 1) + l * lam (n + 1) (l - 1)

section series
open MvPowerSeries
abbrev S3 := MvPowerSeries (Fin 3) ℝ
def ix (a b c : ℕ) : Fin 3 →₀ ℕ := Finsupp.equivFunOnFinite.symm ![a, b, c]
@[simp] lemma ix0 (a b c) : ix a b c 0 = a := rfl
@[simp] lemma ix1 (a b c) : ix a b c 1 = b := rfl
@[simp] lemma ix2 (a b c) : ix a b c 2 = c := rfl
lemma ix_ext {d e : Fin 3 →₀ ℕ} : d = e ↔ d 0 = e 0 ∧ d 1 = e 1 ∧ d 2 = e 2 := by
  simp [Finsupp.ext_iff, Fin.forall_fin_succ]
def co (a b c : ℕ) : S3 →ₗ[ℝ] ℝ := coeff (ix a b c)
lemma coeff_eq_co (d) (F : S3) : coeff d F = co (d 0) (d 1) (d 2) F := by
  unfold co; congr 2; /-> ⊢ d = ix (d 0) (d 1) (d 2) -/ simp [ix_ext]
def mk3 (f : ℕ → ℕ → ℕ → ℝ) : S3 := fun d => f (d 0) (d 1) (d 2)
@[simp] lemma co_mk3 (f a b c) : co a b c (mk3 f) = f a b c := rfl
lemma co_ext {F G : S3} (h : ∀ a b c, co a b c F = co a b c G) : F = G := by
  ext d; /-> d : Fin 3 →₀ ℕ  ⊢ (coeff d) F = (coeff d) G -/ simp only [coeff_eq_co, h]
abbrev dd (i : Fin 3) : Derivation ℝ S3 S3 := pderiv ℝ i
lemma co_d0 (a b c F) : co a b c (dd 0 F) = (a + 1) * co (a + 1) b c F := by
  rw [co, coeff_pderiv, coeff_eq_co]; /-> ⊢ (co ((ix a b c + fun₀ | 0 => 1) 0) ((ix a b c + fun₀ | 0 => 1) 1) ((ix a b c + fun₀ | 0 => 1) 2)) F * (↑((ix a b c) 0) + 1) = (↑a + 1) * (co (a + 1) b c) F -/ simp [mul_comm]
lemma co_d1 (a b c F) : co a b c (dd 1 F) = (b + 1) * co a (b + 1) c F := by
  rw [co, coeff_pderiv, coeff_eq_co]; /-> ⊢ (co ((ix a b c + fun₀ | 1 => 1) 0) ((ix a b c + fun₀ | 1 => 1) 1) ((ix a b c + fun₀ | 1 => 1) 2)) F * (↑((ix a b c) 1) + 1) = (↑b + 1) * (co a (b + 1) c) F -/ simp [mul_comm]
lemma co_d2 (a b c F) : co a b c (dd 2 F) = (c + 1) * co a b (c + 1) F := by
  rw [co, coeff_pderiv, coeff_eq_co]; /-> ⊢ (co ((ix a b c + fun₀ | 2 => 1) 0) ((ix a b c + fun₀ | 2 => 1) 1) ((ix a b c + fun₀ | 2 => 1) 2)) F * (↑((ix a b c) 2) + 1) = (↑c + 1) * (co a b (c + 1)) F -/ simp [mul_comm]
lemma co_X0 (a b c F) : co a b c (X 0 * F) = if a = 0 then 0 else co (a - 1) b c F := by
  rw [co, X, coeff_monomial_mul, coeff_eq_co]; /-> ⊢ (if (fun₀ | 0 => 1) ≤ ix a b c then 1 * (co ((ix a b c - fun₀ | 0 => 1) 0) ((ix a b c - fun₀ | 0 => 1) 1) ((ix a b c - fun₀ | 0 => 1) 2)) F else 0) = … -/ cases a <;> simp
lemma co_X1 (a b c F) : co a b c (X 1 * F) = if b = 0 then 0 else co a (b - 1) c F := by
  rw [co, X, coeff_monomial_mul, coeff_eq_co]; /-> ⊢ (if (fun₀ | 1 => 1) ≤ ix a b c then 1 * (co ((ix a b c - fun₀ | 1 => 1) 0) ((ix a b c - fun₀ | 1 => 1) 1) ((ix a b c - fun₀ | 1 => 1) 2)) F else 0) = … -/ cases b <;> simp
lemma co_X2 (a b c F) : co a b c (X 2 * F) = if c = 0 then 0 else co a b (c - 1) F := by
  rw [co, X, coeff_monomial_mul, coeff_eq_co]; /-> ⊢ (if (fun₀ | 2 => 1) ≤ ix a b c then 1 * (co ((ix a b c - fun₀ | 2 => 1) 0) ((ix a b c - fun₀ | 2 => 1) 1) ((ix a b c - fun₀ | 2 => 1) 2)) F else 0) = … -/ cases c <;> simp
lemma co_C (a b c r F) : co a b c (C r * F) = r * co a b c F := by simp [co]
def th (i : Fin 3) (F : S3) : S3 := X i * dd i F
lemma co_t0 (a b c F) : co a b c (th 0 F) = a * co a b c F := by cases a <;> simp [th, co_X0, co_d0]
lemma co_t1 (a b c F) : co a b c (th 1 F) = b * co a b c F := by cases b <;> simp [th, co_X1, co_d1]
lemma co_t2 (a b c F) : co a b c (th 2 F) = c * co a b c F := by cases c <;> simp [th, co_X2, co_d2]

lemma co_mul (a b c) (F G : S3) : co a b c (F * G) = ∑ i ∈ range (a + 1), ∑ j ∈ range (b + 1),
    ∑ k ∈ range (c + 1), co i j k F * co (a - i) (b - j) (c - k) G := by
  rw [co, coeff_mul]
  --> ⊢ ∑ p ∈ HasAntidiagonal.antidiagonal (ix a b c), (coeff p.1) F * (coeff p.2) G = …
  simp only [← sum_product', coeff_eq_co]
  --> ⊢ ∑ x ∈ …, (co (x.1 0) (x.1 1) (x.1 2)) F * (co (x.2 0) (x.2 1) (x.2 2)) G = ∑ x ∈ range (a + 1) ×ˢ range (b + 1) ×ˢ range (c + 1), (co x.1 x.2.1 x.2.2) F * (co (a - x.1) (b - x.2.1) (c - x.2.2)) G
  refine sum_nbij' (fun p => (p.1 0, p.1 1, p.1 2))
    (fun q => (ix q.1 q.2.1 q.2.2, ix (a - q.1) (b - q.2.1) (c - q.2.2))) ?_ ?_ ?_ ?_ ?_
  --> ⊢ ∀ a_1 ∈ …, (a_1.1 0, a_1.1 1, a_1.1 2) ∈ …
  · rintro ⟨p, q⟩; simp [ix_ext]; /-> p q : Fin 3 →₀ ℕ  ⊢ p 0 + q 0 = a → p 1 + q 1 = b → p 2 + q 2 = c → p 0 ≤ a ∧ p 1 ≤ b ∧ p 2 ≤ c -/ omega
  --> ⊢ ∀ a_1 ∈ …, (ix a_1.1 a_1.2.1 a_1.2.2, ix (a - a_1.1) (b - a_1.2.1) (c - a_1.2.2)) ∈ HasAntidiagonal.antidiagonal (ix a b c)
  · rintro ⟨p, q, r⟩; simp [ix_ext]; /-> p q r : ℕ  ⊢ p ≤ a → q ≤ b → r ≤ c → p + (a - p) = a ∧ q + (b - q) = b ∧ r + (c - r) = c -/ omega
  --> ⊢ ∀ a_1 ∈ …, (ix (a_1.1 0, a_1.1 1, a_1.1 2).1 (a_1.1 0, a_1.1 1, a_1.1 2).2.1 (a_1.1 0, a_1.1 1, a_1.1 2).2.2, ix (a - (a_1.1 0, a_1.1 1, a_1.1 2).1) (b - (a_1.1 0, a_1.1 1, a_1.1 2).2.1) (c - (a_1.1 0, a_1.1 1, a_1.1 2).2.2)) = a_1
  · rintro ⟨p, q⟩; simp [ix_ext]; /-> p q : Fin 3 →₀ ℕ  ⊢ p 0 + q 0 = a → p 1 + q 1 = b → p 2 + q 2 = c → a - p 0 = q 0 ∧ b - p 1 = q 1 ∧ c - p 2 = q 2 -/ omega
  --> ⊢ ∀ a_1 ∈ …, ((ix a_1.1 a_1.2.1 a_1.2.2, ix (a - a_1.1) (b - a_1.2.1) (c - a_1.2.2)).1 0, (ix a_1.1 a_1.2.1 a_1.2.2, ix (a - a_1.1) (b - a_1.2.1) (c - a_1.2.2)).1 1, (ix a_1.1 a_1.2.1 a_1.2.2, ix (a - a_1.1) (b - a_1.2.1) (c - a_1.2.2)).1 2) = a_1
  · simp
  --> ⊢ ∀ a_1 ∈ …, (co (a_1.1 0) (a_1.1 1) (a_1.1 2)) F * (co (a_1.2 0) (a_1.2 1) (a_1.2 2)) G = (co (a_1.1 0, a_1.1 1, a_1.1 2).1 (a_1.1 0, a_1.1 1, a_1.1 2).2.1 (a_1.1 0, a_1.1 1, a_1.1 2).2.2) F * (co (a - (a_1.1 0, a_1.1 1, a_1.1 2).1) (b - (a_1.1 0, a_1.1 1, a_1.1 2).2.1) (c - (a_1.1 0, a_1.1 1, a_1.1 2).2.2)) G
  · rintro ⟨p, q⟩ h
    --> p q : Fin 3 →₀ ℕ;  h : (p, q) ∈ HasAntidiagonal.antidiagonal (ix a b c)
    --> ⊢ (co ((p, q).1 0) ((p, q).1 1) ((p, q).1 2)) F * (co ((p, q).2 0) ((p, q).2 1) ((p, q).2 2)) G = (co ((p, q).1 0, (p, q).1 1, (p, q).1 2).1 ((p, q).1 0, (p, q).1 1, (p, q).1 2).2.1 ((p, q).1 0, (p, q).1 1, (p, q).1 2).2.2) F * (co (a - ((p, q).1 0, (p, q).1 1, (p, q).1 2).1) (b - ((p, q).1 0, (p, q).1 1, (p, q).1 2).2.1) (c - ((p, q).1 0, (p, q).1 1, (p, q).1 2).2.2)) G
    simp [ix_ext] at h
    --> h : p 0 + q 0 = a ∧ p 1 + q 1 = b ∧ p 2 + q 2 = c
    obtain ⟨rfl, rfl, rfl⟩ := h; /-> ⊢ … = … * (co (p 0 + q 0 - …) (p 1 + q 1 - …) (p 2 + q 2 - …)) G -/ simp

def WW (h : ℝ) (k : ℕ) : S3 := mk3 (wc h k)
def PH (h : ℝ) (lam : ℕ → ℕ → ℝ) : S3 := mk3 fun a b c => if a = b then ph h lam a c else 0

lemma co_FF (h lam a b c) : co a b c (PH h lam * WW h 0) = FF h lam a b c := by
  rw [co_mul, FF]
  --> ⊢ ∑ i ∈ range (a + 1), ∑ j ∈ range (b + 1), ∑ k ∈ range (c + 1), (co i j k) (PH h lam) * (co (a - i) (b - j) (c - k)) (WW h 0) = ∑ j ∈ range (min a b + 1), ∑ m ∈ range (c + 1), ph h lam j m * wc h 0 (a - j) (b - j) (c - m)
  simp only [PH, WW, co_mk3, ite_mul, zero_mul, sum_ite_irrel, sum_const_zero, sum_ite_eq]
  --> ⊢ (∑ x ∈ range (a + 1), if x ∈ range (b + 1) then ∑ x_1 ∈ range (c + 1), ph h lam x x_1 * wc h 0 (a - x) (b - x) (c - x_1) else 0) = …
  rw [sum_ite_mem, range_inter_range, Nat.add_min_add_right]

lemma dd_WW (h k i) : dd i (WW h k) = WW h (k + 1) := by
  apply co_ext; intro a b c
  --> a b c : ℕ  ⊢ (co a b c) ((dd i) (WW h k)) = (co a b c) (WW h (k + 1))
  obtain rfl | rfl | rfl : i = 0 ∨ i = 1 ∨ i = 2 := by omega
  --> ⊢ (co a b c) ((dd 0) (WW h k)) = (co a b c) (WW h (k + 1))
  all_goals simp only [co_d0, co_d1, co_d2, WW, co_mk3, wc, factorial_succ]
  --> ⊢ (↑a + 1) * (poch (-h) (a + 1 + b + c + k) / 2 ^ (a + 1 + b + c + k) / (↑((a + 1) * a !) * ↑b ! * ↑c !)) = poch (-h) (a + b + c + (k + 1)) / 2 ^ (a + b + c + (k + 1)) / (↑a ! * ↑b ! * ↑c !)
  · rw [show a + 1 + b + c + k = a + b + c + (k + 1) by ring]; push_cast; /-> ⊢ (↑a + 1) * (… / ((↑a + 1) * ↑a ! * ↑b ! * ↑c !)) = poch (-h) (a + b + c + (k + 1)) / 2 ^ (a + b + c + (k + 1)) / (↑a ! * ↑b ! * ↑c !) -/ field_simp
  --> ⊢ (↑b + 1) * (poch (-h) (a + (b + 1) + c + k) / 2 ^ (a + (b + 1) + c + k) / (↑a ! * ↑((b + 1) * b !) * ↑c !)) = poch (-h) (a + b + c + (k + 1)) / 2 ^ (a + b + c + (k + 1)) / (↑a ! * ↑b ! * ↑c !)
  · rw [show a + (b + 1) + c + k = a + b + c + (k + 1) by ring]; push_cast; /-> ⊢ (↑b + 1) * (… / (↑a ! * ((↑b + 1) * ↑b !) * ↑c !)) = poch (-h) (a + b + c + (k + 1)) / 2 ^ (a + b + c + (k + 1)) / (↑a ! * ↑b ! * ↑c !) -/ field_simp
  --> ⊢ (↑c + 1) * (poch (-h) (a + b + (c + 1) + k) / 2 ^ (a + b + (c + 1) + k) / (↑a ! * ↑b ! * ↑((c + 1) * c !))) = poch (-h) (a + b + c + (k + 1)) / 2 ^ (a + b + c + (k + 1)) / (↑a ! * ↑b ! * ↑c !)
  · rw [show a + b + (c + 1) + k = a + b + c + (k + 1) by ring]; push_cast; /-> ⊢ (↑c + 1) * (… / (↑a ! * ↑b ! * ((↑c + 1) * ↑c !))) = poch (-h) (a + b + c + (k + 1)) / 2 ^ (a + b + c + (k + 1)) / (↑a ! * ↑b ! * ↑c !) -/ field_simp

lemma WW_rel (h : ℝ) (k : ℕ) : (2 - X 0 - X 1 - X 2) * WW h (k + 1) = ((k : S3) - C h) * WW h k := by
  have : C 2 * WW h (k + 1) - th 0 (WW h k) - th 1 (WW h k) - th 2 (WW h k) = C (k - h) * WW h k := by
    apply co_ext; intro a b c
    --> a b c : ℕ  ⊢ (co a b c) (… - th 2 (WW h k)) = (co a b c) (C (↑k - h) * WW h k)
    simp only [LinearMap.map_sub, co_C, co_t0, co_t1, co_t2, WW, co_mk3, wc, ← add_assoc, poch_succ]
    push_cast; ring
  simp only [th, dd_WW, map_sub, map_ofNat, map_natCast] at this
  --> this : 2 * WW h (k + 1) - X 0 * WW h (k + 1) - X 1 * WW h (k + 1) - X 2 * WW h (k + 1) = (↑k - C h) * WW h k
  linear_combination this

def PP (h k : ℝ) (F : S3) : S3 :=
  let A := C 2 * dd 0 F + th 1 F - th 0 F + C h * F
  let B := X 2 * dd 0 F
  C 2 * th 2 A + A - C 2 * (X 1 * dd 2 (th 2 F)) - (C 2 * (th 2 B + th 1 B + C k * B) + B)

lemma co_PP (h k F) (a b c : ℕ) : co a b c (PP h k F) =
    (2 * c + 1) * (2 * (a + 1) * co (a + 1) b c F + (b - a + h) * co a b c F)
    - (if b = 0 then 0 else 2 * (c + 1) ^ 2 * co a (b - 1) (c + 1) F)
    - (if c = 0 then 0 else (a + 1) * (2 * c + 1 + 2 * b + 2 * k) * co (a + 1) b (c - 1) F) := by
  simp only [PP, LinearMap.map_sub, LinearMap.map_add, co_C, co_t0, co_t1, co_t2, co_d0, co_d2, co_X1, co_X2]
  push_cast; split_ifs <;> ring

lemma PP_mul (h : ℝ) (F : S3) : PP h 0 (F * WW h 0) = WW h 0 * PP 0 h F := by
  have h0 := WW_rel h 0
  --> h0 : (2 - X 0 - X 1 - X 2) * WW h (0 + 1) = (↑0 - C h) * WW h 0
  have h1 := WW_rel h 1
  --> h1 : (2 - X 0 - X 1 - X 2) * WW h (1 + 1) = (↑1 - C h) * WW h 1
  have x (i j : Fin 3) : dd i (X j) = if j = i then 1 else 0 := by
    rw [pderiv_X, Pi.single_apply]
  simp only [PP, th, map_add, map_sub, Derivation.leibniz, dd_WW, smul_eq_mul, pderiv_C, x, map_zero]
  simp only [map_ofNat, Fin.reduceEq, if_true, if_false, zero_add]
  push_cast at h0 h1
  --> h0 : (2 - X 0 - X 1 - X 2) * WW h 1 = (0 - C h) * WW h 0
  --> h1 : (2 - X 0 - X 1 - X 2) * WW h 2 = (1 - C h) * WW h 1  ⊢ (long)
  linear_combination (2 * X 2 * F) * h1 + (2 * X 2 * dd 0 F + 2 * X 2 * dd 2 F + F) * h0

lemma PP_PH (h : ℝ) {lam} (hl : Leg lam) : PP 0 h (PH h lam) = 0 := by
  apply co_ext; intro a b c
  --> a b c : ℕ  ⊢ (co a b c) (PP 0 h (PH h lam)) = (co a b c) 0
  rw [co_PP]; simp only [PH, co_mk3, map_zero]
  --> ⊢ (((2 * ↑c + 1) * ((2 * (↑a + 1) * if a + 1 = b then ph h lam (a + 1) c else 0) + (↑b - ↑a + 0) * if a = b then ph h lam a c else 0) - if b = 0 then 0 else 2 * (↑c + 1) ^ 2 * if a = b - 1 then ph h lam a (c + 1) else 0) - if c = 0 then 0 else (↑a + 1) * (2 * ↑c + 1 + 2 * ↑b + 2 * h) * if a + 1 = b then ph h lam (a + 1) (c - 1) else 0) = 0
  by_cases hb : b = a + 1
  --> hb : b = a + 1
  · subst hb
    --> ⊢ (((2 * ↑c + 1) * ((2 * (↑a + 1) * if a + 1 = a + 1 then ph h lam (a + 1) c else 0) + (↑(a + 1) - ↑a + 0) * if a = a + 1 then ph h lam a c else 0) - if a + 1 = 0 then 0 else 2 * (↑c + 1) ^ 2 * if a = a + 1 - 1 then ph h lam a (c + 1) else 0) - if c = 0 then 0 else (↑a + 1) * (2 * ↑c + 1 + 2 * ↑(a + 1) + 2 * h) * if a + 1 = a + 1 then ph h lam (a + 1) (c - 1) else 0) = 0
    have := hl a c
    --> this : (2 * ↑c + 1) * lam (a + 1) c = (↑c + 1) * lam a (c + 1) + ↑c * lam (a + 1) (c - 1)
    rcases c with _ | c
    --> this : (2 * ↑0 + 1) * lam (a + 1) 0 = (↑0 + 1) * lam a (0 + 1) + ↑0 * lam (a + 1) (0 - 1)
    --> ⊢ (((2 * ↑0 + 1) * ((2 * (↑a + 1) * if a + 1 = a + 1 then ph h lam (a + 1) 0 else 0) + (↑(a + 1) - ↑a + 0) * if a = a + 1 then ph h lam a 0 else 0) - if a + 1 = 0 then 0 else 2 * (↑0 + 1) ^ 2 * if a = a + 1 - 1 then ph h lam a (0 + 1) else 0) - if 0 = 0 then 0 else (↑a + 1) * (2 * ↑0 + 1 + 2 * ↑(a + 1) + 2 * h) * if a + 1 = a + 1 then ph h lam (a + 1) (0 - 1) else 0) = 0
    · simp [ph, factorial_succ] at this ⊢
      --> this : lam (a + 1) 0 = lam a 1
      --> ⊢ 2 * (↑a + 1) * (poch (3 / 2 + h) (a + 1) / ((↑a + 1) * ↑a !) * lam (a + 1) 0) - 2 * (poch (3 / 2 + h) (a + 1) / ↑a ! * lam a 1) = 0
      rw [this]; field_simp; /-> ⊢ 2 * poch ((3 + 2 * h) / 2) (a + 1) * lam a 1 * (1 - 1) = ↑a ! * 0 -/ ring
    --> this : (2 * ↑(c + 1) + 1) * lam (a + 1) (c + 1) = (↑(c + 1) + 1) * lam a (c + 1 + 1) + ↑(c + 1) * lam (a + 1) (c + 1 - 1)
    --> ⊢ (((2 * ↑(c + 1) + 1) * ((2 * (↑a + 1) * if a + 1 = a + 1 then ph h lam (a + 1) (c + 1) else 0) + (↑(a + 1) - ↑a + 0) * if a = a + 1 then ph h lam a (c + 1) else 0) - if a + 1 = 0 then 0 else 2 * (↑(c + 1) + 1) ^ 2 * if a = a + 1 - 1 then ph h lam a (c + 1 + 1) else 0) - if c + 1 = 0 then 0 else (↑a + 1) * (2 * ↑(c + 1) + 1 + 2 * ↑(a + 1) + 2 * h) * if a + 1 = a + 1 then ph h lam (a + 1) (c + 1 - 1) else 0) = 0
    · simp [ph, factorial_succ] at this ⊢
      --> this : (2 * (↑c + 1) + 1) * lam (a + 1) (c + 1) = (↑c + 1 + 1) * lam a (c + 1 + 1) + (↑c + 1) * lam (a + 1) c
      --> ⊢ (2 * (↑c + 1) + 1) * (2 * (↑a + 1) * (poch (3 / 2 + h) (a + 1 + (c + 1)) / ((↑a + 1) * ↑a ! * ((↑c + 1) * ↑c !)) * lam (a + 1) (c + 1))) - 2 * (↑c + 1 + 1) ^ 2 * (poch (3 / 2 + h) (a + (c + 1 + 1)) / (↑a ! * ((↑c + 1 + 1) * ((↑c + 1) * ↑c !))) * lam a (c + 1 + 1)) - (↑a + 1) * (2 * (↑c + 1) + 1 + 2 * (↑a + 1) + 2 * h) * (poch (3 / 2 + h) (a + 1 + c) / ((↑a + 1) * ↑a ! * ↑c !) * lam (a + 1) c) = 0
      rw [show a + (c + 1 + 1) = a + 1 + c + 1 by ring, ← add_assoc (a + 1), poch_succ]
      --> ⊢ (2 * (↑c + 1) + 1) * (2 * (↑a + 1) * (poch (3 / 2 + h) (a + 1 + c) * (3 / 2 + h + ↑(a + 1 + c)) / … * lam (a + 1) (c + 1))) - 2 * (↑c + 1 + 1) ^ 2 * (poch (3 / 2 + h) (a + 1 + c) * (3 / 2 + h + ↑(a + 1 + c)) / … * lam a (c + 1 + 1)) - … = 0
      push_cast; field_simp
      --> ⊢ poch ((3 + 2 * h) / 2) (a + 1 + c) * ((3 + 2 * h + 2 * (↑a + 1 + ↑c)) * ((2 * (↑c + 1) + 1) * lam (a + 1) (c + 1) - (↑c + 1 + 1) * lam a (c + 1 + 1)) - (↑c + 1) * … * lam (a + 1) c) = (↑c + 1) * ↑a ! * ↑c ! * 0
      linear_combination (poch ((3 + 2 * h) / 2) (a + 1 + c) * (5 + 2 * h + 2 * a + 2 * c)) * this
  --> hb : ¬b = a + 1
  · split_ifs <;> first | omega | (subst_vars; ring1)

lemma FF_rec (h : ℝ) {lam} (hl : Leg lam) (a b c : ℕ) :
    (2 * c + 1) * (2 * (a + 1) * FF h lam (a + 1) b c + (b - a + h) * FF h lam a b c)
    - (if b = 0 then 0 else 2 * (c + 1) ^ 2 * FF h lam a (b - 1) (c + 1))
    - (if c = 0 then 0 else (a + 1) * (2 * c + 1 + 2 * b) * FF h lam (a + 1) b (c - 1)) = 0 := by
  have := congrArg (co a b c) (PP_mul h (PH h lam))
  --> this : (co a b c) (PP h 0 (PH h lam * WW h 0)) = (co a b c) (WW h 0 * PP 0 h (PH h lam))
  simpa only [PP_PH h hl, co_PP, co_FF, mul_zero, map_zero, add_zero] using this

lemma FF_base (h a : ℝ) {lam : ℕ → ℕ → ℝ} (hl : ∀ l, lam 0 l = a ^ l) (l : ℕ) :
    (l + 1) * FF h lam 0 0 (l + 1) = a * (l + 3 / 2) * FF h lam 0 0 l + (1 - 2 * a) * FF h lam 1 0 l := by
  let Q (k : ℝ) (F : S3) := dd 2 F - C a * (th 2 F + C k * F) - C (1 - 2 * a) * dd 0 F
  have e (F : S3) : Q (3 / 2) (F * WW h 0) = Q (3 / 2 + h) F * WW h 0 + X 0 * (C a * F * WW h 1)
      + X 1 * (C a * F * WW h 1) := by
    have h0 := WW_rel h 0
    --> h0 : (2 - X 0 - X 1 - X 2) * WW h (0 + 1) = (↑0 - C h) * WW h 0
    simp only [Q, th, map_add, map_sub, map_mul, map_one, map_ofNat, Derivation.leibniz, dd_WW, smul_eq_mul]
    --> ⊢ F * WW h (0 + 1) + WW h 0 * (dd 2) F - C a * (X 2 * (F * WW h (0 + 1) + WW h 0 * (dd 2) F) + C (3 / 2) * (F * WW h 0)) - (1 - 2 * C a) * (F * WW h (0 + 1) + WW h 0 * (dd 0) F) = ((dd 2) F - C a * (X 2 * (dd 2) F + (C (3 / 2) + C h) * F) - (1 - 2 * C a) * (dd 0) F) * WW h 0 + X 0 * (C a * F * WW h 1) + X 1 * (C a * F * WW h 1)
    push_cast at h0
    --> h0 : (2 - X 0 - X 1 - X 2) * WW h 1 = (0 - C h) * WW h 0
    linear_combination (C a * F) * h0
  have z (m) : co 0 0 m (Q (3 / 2 + h) (PH h lam)) = 0 := by
    simp only [Q, LinearMap.map_sub, LinearMap.map_add, co_C, co_t2, co_d0, co_d2, PH, co_mk3]
    --> ⊢ ((↑m + 1) * if True then ph h lam 0 (m + 1) else 0) - a * ((↑m * if True then ph h lam 0 m else 0) + (3 / 2 + h) * if True then ph h lam 0 m else 0) - (1 - 2 * a) * ((↑0 + 1) * if 0 + 1 = 0 then ph h lam (0 + 1) m else 0) = 0
    simp [ph, hl, poch_succ, factorial_succ]
    --> ⊢ (↑m + 1) * (poch (3 / 2 + h) m * (3 / 2 + h + ↑m) / ((↑m + 1) * ↑m !) * a ^ (m + 1)) - a * (↑m * (poch (3 / 2 + h) m / ↑m ! * a ^ m) + (3 / 2 + h) * (poch (3 / 2 + h) m / ↑m ! * a ^ m)) = 0
    field_simp; /-> ⊢ poch ((3 + 2 * h) / 2) m * ((3 + 2 * h + ↑m * 2) * a ^ (m + 1) - a * a ^ m * (↑m * 2 + (3 + 2 * h))) = 2 * ↑m ! * 0 -/ ring
  have := congrArg (co 0 0 l) (e (PH h lam))
  --> this : (co 0 0 l) (Q (3 / 2) (PH h lam * WW h 0)) = (co 0 0 l) (Q (3 / 2 + h) (PH h lam) * WW h 0 + X 0 * (C a * PH h lam * WW h 1) + X 1 * (C a * PH h lam * WW h 1))
  rw [map_add, map_add, co_X0, co_X1, co_mul 0 0 l (Q _ _)] at this
  --> this : … = (∑ i ∈ range (0 + 1), ∑ j ∈ range (0 + 1), ∑ k ∈ range (l + 1), (co i j k) (Q (3 / 2 + h) (PH h lam)) * (co (0 - i) (0 - j) (l - k)) (WW h 0) + if 0 = 0 then 0 else (co (0 - 1) 0 l) (C a * PH h lam * WW h 1)) + if 0 = 0 then 0 else (co 0 (0 - 1) l) (C a * PH h lam * WW h 1)
  simp only [zero_add, sum_range_one, z, zero_mul, sum_const_zero, if_true] at this
  --> this : (co 0 0 l) (Q (3 / 2) (PH h lam * WW h 0)) = 0
  simp only [Q, LinearMap.map_sub, LinearMap.map_add, co_C, co_t2, co_d0, co_d2, co_FF] at this
  --> this : (↑l + 1) * FF h lam 0 0 (l + 1) - a * (↑l * FF h lam 0 0 l + 3 / 2 * FF h lam 0 0 l) - (1 - 2 * a) * ((↑0 + 1) * FF h lam (0 + 1) 0 l) = 0
  push_cast at this
  --> this : … - (1 - 2 * a) * ((0 + 1) * FF h lam 1 0 l) = 0
  linear_combination this
end series

/-! ### The eigenvalues for Maxwell molecules -/
def gg (n l : ℕ) : ℝ := (2 * n + l + 1)! * n ! / (2 ^ l * (2 * n + 1)! * (n + l + 1)!)
def del (n l : ℕ) : ℝ := if n + l = 0 then 1 else 0
def lamD (n l : ℕ) : ℝ := 1 + del n l - 2 * gg n l
lemma gg_pos (n l) : 0 < gg n l := by unfold gg; /-> ⊢ 0 < ↑(2 * n + l + 1)! * ↑n ! / (2 ^ l * ↑(2 * n + 1)! * ↑(n + l + 1)!) -/ positivity
lemma gg_l (n l : ℕ) : gg n (l + 1) = gg n l * ((2 * n + l + 2) / (2 * (n + l + 2))) := by
  simp only [gg, ← add_assoc, factorial_succ]; push_cast; field_simp; /-> ⊢ 2 * (2 * ↑n + ↑l + 1 + 1) * 2 ^ l * (↑n + ↑l + 2) = 2 ^ (l + 1) * (↑n + ↑l + 1 + 1) * (2 * ↑n + ↑l + 2) -/ ring
lemma gg_n (n l : ℕ) :
    gg (n + 1) l = gg n l * ((2 * n + l + 2) * (2 * n + l + 3) / (2 * (2 * n + 3) * (n + l + 2))) := by
  unfold gg
  --> ⊢ ↑(2 * (n + 1) + l + 1)! * ↑(n + 1)! / (2 ^ l * ↑(2 * (n + 1) + 1)! * ↑(n + 1 + l + 1)!) = ↑(2 * n + l + 1)! * ↑n ! / (2 ^ l * ↑(2 * n + 1)! * ↑(n + l + 1)!) * …
  rw [show 2 * (n + 1) + l + 1 = 2 * n + l + 1 + 1 + 1 by ring, show 2 * (n + 1) + 1 = 2 * n + 1 + 1 + 1 by ring,
    show n + 1 + l + 1 = n + l + 1 + 1 by ring]
  --> ⊢ ↑(2 * n + l + 1 + 1 + 1)! * ↑(n + 1)! / (2 ^ l * ↑(2 * n + 1 + 1 + 1)! * ↑(n + l + 1 + 1)!) = …
  simp only [factorial_succ]; push_cast; field_simp; /-> ⊢ 2 * (2 * ↑n + ↑l + 2 + 1) * (2 * ↑n + ↑l + 1 + 1) * (↑n + 1) * (2 * ↑n + 3) * (↑n + ↑l + 2) = (2 * ↑n + ↑l + 2) * (2 * (↑n + 1) + 1) * (2 * ↑n + 1 + 1) * (↑n + ↑l + 1 + 1) * (2 * ↑n + ↑l + 3) -/ ring
lemma gg_zero (l) : gg 0 l = (1 / 2) ^ l := by simp [gg]; /-> ⊢ ↑(l + 1)! / (2 ^ l * ↑(l + 1)!) = (2 ^ l)⁻¹ -/ field_simp
lemma gg_zero' (n : ℕ) : gg n 0 = 1 / (n + 1) := by simp [gg, factorial_succ]; /-> ⊢ (2 * ↑n + 1) * ↑(2 * n)! * ↑n ! / ((2 * ↑n + 1) * ↑(2 * n)! * ((↑n + 1) * ↑n !)) = (↑n + 1)⁻¹ -/ field_simp
lemma gg_leg : Leg gg := by
  intro n l
  --> n l : ℕ  ⊢ (2 * ↑l + 1) * gg (n + 1) l = (↑l + 1) * gg n (l + 1) + ↑l * gg (n + 1) (l - 1)
  rcases l with _ | l
  --> ⊢ (2 * ↑0 + 1) * gg (n + 1) 0 = (↑0 + 1) * gg n (0 + 1) + ↑0 * gg (n + 1) (0 - 1)
  · simp only [gg_l, gg_n]; push_cast; field_simp; /-> ⊢ (2 * 0 + 1) * gg n 0 * (2 * ↑n + 0 + 3) = gg n 0 * ((2 * ↑n + 3) * (0 + 1) + 0 * (2 * ↑n + 0 + 3)) -/ ring
  --> ⊢ (2 * ↑(l + 1) + 1) * gg (n + 1) (l + 1) = (↑(l + 1) + 1) * gg n (l + 1 + 1) + ↑(l + 1) * gg (n + 1) (l + 1 - 1)
  · simp only [gg_l, gg_n, Nat.add_sub_cancel]; push_cast; field_simp; /-> ⊢ (2 * (↑l + 1) + 1) * gg n l * (2 * ↑n + ↑l + 3) * (2 * (↑n + 1) + ↑l + 2) * (↑n + (↑l + 1) + 2) = gg n l * (↑n + 1 + ↑l + 2) * ((2 * ↑n + 3) * (↑l + 1 + 1) * (2 * ↑n + (↑l + 1) + 2) + 2 * (↑l + 1) * (2 * ↑n + ↑l + 3) * (↑n + (↑l + 1) + 2)) -/ ring
lemma gg_le (n l : ℕ) : gg n l ≤ 1 / (n + l + 1) := by
  induction l with
  --> ⊢ gg n 0 ≤ 1 / (↑n + ↑0 + 1)
  | zero => simp [gg_zero']
  | succ l ih =>
    --> ih : gg n l ≤ 1 / (↑n + ↑l + 1)  ⊢ gg n (l + 1) ≤ 1 / (↑n + ↑(l + 1) + 1)
    rw [gg_l]; grw [ih]; push_cast
    --> ⊢ 1 / (↑n + ↑l + 1) * ((2 * ↑n + ↑l + 2) / (2 * (↑n + ↑l + 2))) ≤ 1 / (↑n + (↑l + 1) + 1)
    rw [_root_.div_mul_div_comm, div_le_div_iff₀ (by positivity) (by positivity)]
    --> ⊢ 1 * (2 * ↑n + ↑l + 2) * (↑n + (↑l + 1) + 1) ≤ 1 * ((↑n + ↑l + 1) * (2 * (↑n + ↑l + 2)))
    nlinarith [(by positivity : (0 : ℝ) ≤ l * (n + l + 2))]
lemma lamD_ge (n l : ℕ) : 1 - 2 / (n + l + 1) ≤ lamD n l := by
  have := gg_le n l
  --> this : gg n l ≤ 1 / (↑n + ↑l + 1)
  have : 0 ≤ del n l := by unfold del; /-> ⊢ 0 ≤ if n + l = 0 then 1 else 0 -/ positivity
  rw [lamD, div_eq_mul_one_div]; /-> ⊢ 1 - 2 * (1 / (↑n + ↑l + 1)) ≤ 1 + del n l - 2 * gg n l -/ linarith
lemma lamD_zero : lamD 0 0 = 0 := by norm_num [lamD, del, gg]
lemma lamD_nonneg (n l : ℕ) : 0 ≤ lamD n l := by
  by_cases h : n = 0 ∧ l = 0
  --> h : n = 0 ∧ l = 0
  · simp [h, lamD_zero]
  --> h : ¬(n = 0 ∧ l = 0)
  · refine le_trans ?_ (lamD_ge n l)
    --> ⊢ 0 ≤ 1 - 2 / (↑n + ↑l + 1)
    rw [sub_nonneg, div_le_one (by positivity)]; norm_cast; /-> ⊢ 2 ≤ n + l + 1 -/ omega
lemma gg_super (n l : ℕ) : (n + l) * gg n l ≤ n * gg (n - 1) l + l * gg n (l - 1) := by
  rcases n with _ | n <;> rcases l with _ | l
  --> ⊢ (↑0 + ↑0) * gg 0 0 ≤ ↑0 * gg (0 - 1) 0 + ↑0 * gg 0 (0 - 1)
  · simp
  --> ⊢ (↑0 + ↑(l + 1)) * gg 0 (l + 1) ≤ ↑0 * gg (0 - 1) (l + 1) + ↑(l + 1) * gg 0 (l + 1 - 1)
  · simp only [gg_zero, Nat.cast_zero, zero_add, zero_mul]
    --> ⊢ ↑(l + 1) * (1 / 2) ^ (l + 1) ≤ ↑(l + 1) * (1 / 2) ^ (l + 1 - 1)
    exact mul_le_mul_of_nonneg_left (pow_le_pow_of_le_one (by norm_num) (by norm_num) (by omega)) (by positivity)
  --> ⊢ (↑(n + 1) + ↑0) * gg (n + 1) 0 ≤ ↑(n + 1) * gg (n + 1 - 1) 0 + ↑0 * gg (n + 1) (0 - 1)
  · simp only [gg_zero', Nat.cast_zero, add_zero, zero_mul]; gcongr; /-> ⊢ n + 1 - 1 ≤ n + 1 -/ omega
  --> ⊢ (↑(n + 1) + ↑(l + 1)) * gg (n + 1) (l + 1) ≤ ↑(n + 1) * gg (n + 1 - 1) (l + 1) + ↑(l + 1) * gg (n + 1) (l + 1 - 1)
  · have := gg_pos n l
    --> this : 0 < gg n l
    simp only [gg_l, gg_n, Nat.add_sub_cancel]; push_cast
    --> ⊢ (↑n + 1 + (↑l + 1)) * (gg n l * ((2 * ↑n + ↑l + 2) * (2 * ↑n + ↑l + 3) / (2 * (2 * ↑n + 3) * (↑n + ↑l + 2))) * ((2 * (↑n + 1) + ↑l + 2) / (2 * (↑n + 1 + ↑l + 2)))) ≤ (↑n + 1) * (gg n l * ((2 * ↑n + ↑l + 2) / (2 * (↑n + ↑l + 2)))) + (↑l + 1) * (gg n l * ((2 * ↑n + ↑l + 2) * (2 * ↑n + ↑l + 3) / (2 * (2 * ↑n + 3) * (↑n + ↑l + 2))))
    field_simp
    --> ⊢ (↑n + 1 + (↑l + 1)) * (↑n * 2 + ↑l + 3) * ((↑n + 1) * 2 + ↑l + 2) ≤ 2 * (↑n + 1 + ↑l + 2) * ((↑n + 1) * (↑n * 2 + 3) + (↑l + 1) * (↑n * 2 + ↑l + 3))
    rw [← sub_nonneg]; ring_nf; /-> ⊢ 0 ≤ 12 + ↑n * 14 + ↑n * ↑l * 5 + ↑n * ↑l ^ 2 + ↑n ^ 2 * 4 + ↑l * 10 + ↑l ^ 2 * 5 + ↑l ^ 3 -/ positivity
lemma lamD_sub (n l : ℕ) : n * lamD (n - 1) l + l * lamD n (l - 1) ≤ (n + l) * lamD n l := by
  by_cases h : 2 ≤ n + l
  --> h : 2 ≤ n + l
  · have := gg_super n l
    --> this : (↑n + ↑l) * gg n l ≤ ↑n * gg (n - 1) l + ↑l * gg n (l - 1)
    simp only [lamD, del]
    --> ⊢ ↑n * ((1 + if n - 1 + l = 0 then 1 else 0) - 2 * gg (n - 1) l) + ↑l * ((1 + if n + (l - 1) = 0 then 1 else 0) - 2 * gg n (l - 1)) ≤ (↑n + ↑l) * ((1 + if n + l = 0 then 1 else 0) - 2 * gg n l)
    rw [if_neg (by omega), if_neg (by omega), if_neg (by omega)]; /-> ⊢ ↑n * (1 + 0 - 2 * gg (n - 1) l) + ↑l * (1 + 0 - 2 * gg n (l - 1)) ≤ (↑n + ↑l) * (1 + 0 - 2 * gg n l) -/ linarith
  --> h : ¬2 ≤ n + l
  · obtain ⟨rfl, rfl⟩ | ⟨rfl, rfl⟩ | ⟨rfl, rfl⟩ : (n = 0 ∧ l = 0) ∨ (n = 1 ∧ l = 0) ∨ (n = 0 ∧ l = 1) := by omega
    --> ⊢ ↑0 * lamD (0 - 1) 0 + ↑0 * lamD 0 (0 - 1) ≤ (↑0 + ↑0) * lamD 0 0
    all_goals simp [lamD_zero, lamD_nonneg]

lemma FF_lamD (h n n' l) :
    FF h lamD n n' l = FF h (fun _ _ => 1) n n' l + FF h del n n' l - 2 * FF h gg n n' l := by
  simp only [FF, mul_sum, ← sum_add_distrib, ← sum_sub_distrib, ph, lamD]
  exact sum_congr rfl fun _ _ => sum_congr rfl fun _ _ => by ring

lemma FF_zero (n n' l) : FF 0 (fun _ _ => 1) n n' l = if n = n' then nrm n l else 0 := by
  have z (k) (hk : k ≠ 0) : poch 0 k = 0 := prod_eq_zero (i := 0) (by simp; omega) (by simp)
  have : WW 0 0 = 1 := by
    apply co_ext; intro a b c
    --> a b c : ℕ  ⊢ (co a b c) (WW 0 0) = (co a b c) 1
    rw [WW, co_mk3, co, MvPowerSeries.coeff_one]
    --> ⊢ wc 0 0 a b c = if ix a b c = 0 then 1 else 0
    split_ifs with h <;> simp [ix_ext] at h
    --> h : a = 0 ∧ b = 0 ∧ c = 0  ⊢ wc 0 0 a b c = 1
    · simp [h, wc]
    --> h : a = 0 → b = 0 → ¬c = 0  ⊢ wc 0 0 a b c = 0
    · simp only [wc, neg_zero]; rw [z _ (by omega)]; /-> ⊢ 0 / 2 ^ (a + b + c + 0) / (↑a ! * ↑b ! * ↑c !) = 0 -/ simp
  simp [← co_FF, this, PH, ph, nrm]

/-! ### Row sums -/
def row (h : ℝ) (n l : ℕ) : ℝ := ∑ j ∈ range (n + 1), ∑ m ∈ range (l + 1),
  ph h lamD j m * (poch (-h) (n - j + (l - m)) / ((n - j)! * (l - m)!))

lemma poch_vandermonde (a b : ℝ) (n : ℕ) :
    ∑ k ∈ range (n + 1), (n.choose k : ℝ) * (poch a k * poch b (n - k)) = poch (a + b) n := by
  induction n with
  --> ⊢ ∑ k ∈ range (0 + 1), ↑(Nat.choose 0 k) * (poch a k * poch b (0 - k)) = poch (a + b) 0
  | zero => simp
  | succ n ih =>
    --> ih : ∑ k ∈ range (n + 1), ↑(n.choose k) * (poch a k * poch b (n - k)) = poch (a + b) n
    --> ⊢ ∑ k ∈ range (n + 1 + 1), ↑((n + 1).choose k) * (poch a k * poch b (n + 1 - k)) = poch (a + b) (n + 1)
    rw [sum_choose_succ_mul (fun i j => poch a i * poch b j), poch_succ, ← ih, sum_mul, ← sum_add_distrib]
    --> ⊢ ∑ x ∈ range (n + 1), (↑(n.choose x) * (poch a x * poch b (n + 1 - x)) + ↑(n.choose x) * (poch a (x + 1) * poch b (n - x))) = ∑ i ∈ range (n + 1), ↑(n.choose i) * (poch a i * poch b (n - i)) * (a + b + ↑n)
    refine sum_congr rfl fun k hk => ?_
    --> k : ℕ;  hk : k ∈ range (n + 1)
    --> ⊢ ↑(n.choose k) * (poch a k * poch b (n + 1 - k)) + ↑(n.choose k) * (poch a (k + 1) * poch b (n - k)) = ↑(n.choose k) * (poch a k * poch b (n - k)) * (a + b + ↑n)
    have hk : k ≤ n := by simpa [Nat.lt_succ_iff] using hk
    rw [Nat.succ_sub hk, poch_succ, poch_succ, Nat.cast_sub hk]; /-> ⊢ ↑(n.choose k) * (poch a k * (poch b (n - k) * (b + (↑n - ↑k)))) + ↑(n.choose k) * (poch a k * (a + ↑k) * poch b (n - k)) = … -/ ring

variable {h : ℝ} (h0 : 0 ≤ h) (h1 : h ≤ 1)
include h0 h1 in
lemma poch_neg {k : ℕ} (hk : k ≠ 0) : poch (-h) k ≤ 0 := by
  obtain ⟨k, rfl⟩ := Nat.exists_eq_succ_of_ne_zero hk
  --> hk : k.succ ≠ 0  ⊢ poch (-h) k.succ ≤ 0
  rw [poch, prod_range_succ']
  --> ⊢ (∏ k ∈ range k, (-h + ↑(k + 1))) * (-h + ↑0) ≤ 0
  refine mul_nonpos_of_nonneg_of_nonpos (prod_nonneg fun i _ => ?_) (by simpa)
  --> i : ℕ;  x✝ : i ∈ range k  ⊢ 0 ≤ -h + ↑(i + 1)
  have : (0 : ℝ) ≤ i := by positivity
  push_cast; /-> ⊢ 0 ≤ -h + (↑i + 1) -/ linarith

include h0 h1 in
lemma row_ge (N L : ℕ) : nrm N L * lamD N L ≤ row h N L := by
  let Q (k n l : ℕ) : ℝ := ∑ p ∈ range (N + 1) ×ˢ range (L + 1),
    if p.1 + p.2 = k then (n.choose p.1 : ℝ) * l.choose p.2 * lamD p.1 p.2 else 0
  have base (n l) (hn : n ≤ N) (hl : l ≤ L) : Q (n + l) n l = lamD n l := by
    simp only [Q]; rw [sum_eq_single_of_mem (n, l) (by simp; /-> ⊢ n ≤ N ∧ l ≤ L -/ omega)]
    --> ⊢ (if (n, l).1 + (n, l).2 = n + l then ↑(n.choose (n, l).1) * ↑(l.choose (n, l).2) * lamD (n, l).1 (n, l).2 else 0) = lamD n l
    · simp
    --> ⊢ ∀ b ∈ range (N + 1) ×ˢ range (L + 1), b ≠ (n, l) → (if b.1 + b.2 = n + l then ↑(n.choose b.1) * ↑(l.choose b.2) * lamD b.1 b.2 else 0) = 0
    · rintro ⟨j, m⟩ - hne
      --> j m : ℕ;  hne : (j, m) ≠ (n, l)
      --> ⊢ (if (j, m).1 + (j, m).2 = n + l then ↑(n.choose (j, m).1) * ↑(l.choose (j, m).2) * lamD (j, m).1 (j, m).2 else 0) = 0
      simp [Nat.choose_eq_zero_iff] at hne ⊢; intro; left; /-> hne : j = n → ¬m = l;  a✝ : j + m = n + l  ⊢ n < j ∨ l < m -/ omega
  have ch (n j : ℕ) : (n : ℝ) * (n - 1).choose j = (n - j) * n.choose j := by
    rcases n with _ | n <;> rcases j with _ | j <;> try (simp; done)
    --> ⊢ ↑(n + 1) * ↑((n + 1 - 1).choose (j + 1)) = (↑(n + 1) - ↑(j + 1)) * ↑((n + 1).choose (j + 1))
    have := congrArg (Nat.cast (R := ℝ)) (Nat.add_one_mul_choose_eq n j)
    --> this : ↑((n + 1) * n.choose j) = ↑((n + 1).choose (j + 1) * (j + 1))
    simp only [Nat.choose_succ_succ', Nat.add_sub_cancel] at this ⊢
    --> this : ↑((n + 1) * n.choose j) = ↑((n.choose j + n.choose (j + 1)) * (j + 1))
    --> ⊢ ↑(n + 1) * ↑(n.choose (j + 1)) = (↑(n + 1) - ↑(j + 1)) * ↑(n.choose j + n.choose (j + 1))
    push_cast at this ⊢; /-> this : (↑n + 1) * ↑(n.choose j) = (↑(n.choose j) + ↑(n.choose (j + 1))) * (↑j + 1)  ⊢ (↑n + 1) * ↑(n.choose (j + 1)) = (↑n + 1 - (↑j + 1)) * (↑(n.choose j) + ↑(n.choose (j + 1))) -/ linarith
  have step (k n l : ℕ) : (n + l - k) * Q k n l = n * Q k (n - 1) l + l * Q k n (l - 1) := by
    simp only [Q, mul_sum, ← sum_add_distrib]
    --> ⊢ (∑ i ∈ range (N + 1) ×ˢ range (L + 1), (↑n + ↑l - ↑k) * if i.1 + i.2 = k then ↑(n.choose i.1) * ↑(l.choose i.2) * lamD i.1 i.2 else 0) = ∑ x ∈ range (N + 1) ×ˢ range (L + 1), ((↑n * if x.1 + x.2 = k then ↑((n - 1).choose x.1) * ↑(l.choose x.2) * lamD x.1 x.2 else 0) + ↑l * if x.1 + x.2 = k then ↑(n.choose x.1) * ↑((l - 1).choose x.2) * lamD x.1 x.2 else 0)
    refine sum_congr rfl fun p _ => ?_
    --> p : ℕ × ℕ;  x✝ : p ∈ range (N + 1) ×ˢ range (L + 1)
    --> ⊢ ((↑n + ↑l - ↑k) * if p.1 + p.2 = k then ↑(n.choose p.1) * ↑(l.choose p.2) * lamD p.1 p.2 else 0) = (↑n * if p.1 + p.2 = k then ↑((n - 1).choose p.1) * ↑(l.choose p.2) * lamD p.1 p.2 else 0) + ↑l * if p.1 + p.2 = k then ↑(n.choose p.1) * ↑((l - 1).choose p.2) * lamD p.1 p.2 else 0
    split_ifs with e
    --> e : p.1 + p.2 = k
    --> ⊢ (↑n + ↑l - ↑k) * (↑(n.choose p.1) * ↑(l.choose p.2) * lamD p.1 p.2) = ↑n * (… * lamD p.1 p.2) + ↑l * (… * lamD p.1 p.2)
    · subst e; push_cast
      --> ⊢ (↑n + ↑l - (↑p.1 + ↑p.2)) * … = …
      linear_combination -(l.choose p.2 * lamD p.1 p.2) * ch n p.1 - (n.choose p.1 * lamD p.1 p.2) * ch l p.2
    --> e : ¬p.1 + p.2 = k  ⊢ (↑n + ↑l - ↑k) * 0 = ↑n * 0 + ↑l * 0
    · simp
  have main (k d : ℕ) : ∀ n l, n ≤ N → l ≤ L → n + l = k + d → Q k n l ≤ (k + d).choose k * lamD n l := by
    induction d with
    --> ⊢ ∀ (n l : ℕ), n ≤ N → l ≤ L → n + l = k + 0 → Q k n l ≤ ↑((k + 0).choose k) * lamD n l
    | zero => rintro n l hn hl (rfl : _ = k); /-> n l : ℕ;  hn : n ≤ N;  hl : l ≤ L  ⊢ Q (n + l) n l ≤ ↑((n + l + 0).choose (n + l)) * lamD n l -/ simp [base n l hn hl]
    | succ d ih =>
      --> ih : ∀ (n l : ℕ), n ≤ N → l ≤ L → n + l = k + d → Q k n l ≤ ↑((k + d).choose k) * lamD n l
      --> ⊢ ∀ (n l : ℕ), n ≤ N → l ≤ L → n + l = k + (d + 1) → Q k n l ≤ ↑((k + (d + 1)).choose k) * lamD n l
      intro n l hn hl e
      --> n l : ℕ;  hn : n ≤ N;  hl : l ≤ L;  e : n + l = k + (d + 1)
      have a : n * Q k (n - 1) l ≤ n * ((k + d).choose k * lamD (n - 1) l) := by
        by_cases z : n = 0; /-> z : n = 0 -/ · simp [z]
        --> z : ¬n = 0
        gcongr; /-> ⊢ Q k (n - 1) l ≤ ↑((k + d).choose k) * lamD (n - 1) l -/ apply ih <;> omega
      have b : l * Q k n (l - 1) ≤ l * ((k + d).choose k * lamD n (l - 1)) := by
        by_cases z : l = 0; /-> z : l = 0 -/ · simp [z]
        --> z : ¬l = 0
        gcongr; /-> ⊢ Q k n (l - 1) ≤ ↑((k + d).choose k) * lamD n (l - 1) -/ apply ih <;> omega
      have c := mul_le_mul_of_nonneg_left (lamD_sub n l) (Nat.cast_nonneg ((k + d).choose k))
      --> c : ↑((k + d).choose k) * (↑n * lamD (n - 1) l + ↑l * lamD n (l - 1)) ≤ ↑((k + d).choose k) * ((↑n + ↑l) * lamD n l)
      have s := step k n l
      --> s : (↑n + ↑l - ↑k) * Q k n l = ↑n * Q k (n - 1) l + ↑l * Q k n (l - 1)
      have e' : (n + l : ℝ) = k + d + 1 := by exact_mod_cast e
      have t := congrArg (· * lamD n l) (ch (k + d + 1) k)
      --> t : ↑(k + d + 1) * ↑((k + d + 1 - 1).choose k) * lamD n l = (↑(k + d + 1) - ↑k) * ↑((k + d + 1).choose k) * lamD n l
      rw [e'] at s c; push_cast at t
      --> c : … ≤ ↑((k + d).choose k) * ((↑k + ↑d + 1) * lamD n l)
      --> s : (↑k + ↑d + 1 - ↑k) * Q k n l = ↑n * Q k (n - 1) l + ↑l * Q k n (l - 1)
      --> t : (↑k + ↑d + 1) * ↑((k + d).choose k) * lamD n l = (↑k + ↑d + 1 - ↑k) * ↑((k + d + 1).choose k) * lamD n l
      refine le_of_mul_le_mul_left ?_ (by positivity : (0 : ℝ) < d + 1)
      --> ⊢ (↑d + 1) * Q k n l ≤ (↑d + 1) * (↑((k + (d + 1)).choose k) * lamD n l)
      rw [← add_assoc]; /-> ⊢ (↑d + 1) * Q k n l ≤ (↑d + 1) * (↑((k + d + 1).choose k) * lamD n l) -/ linarith
  have e : row h N L = (∑ k ∈ range (N + L + 1), Q k N L * (poch (3 / 2 + h) k * poch (-h) (N + L - k)))
      / (N ! * L !) := by
    simp only [Q, sum_mul]; rw [sum_comm, row, ← sum_product', sum_div]
    --> ⊢ ∑ x ∈ range (N + 1) ×ˢ range (L + 1), ph h lamD x.1 x.2 * (poch (-h) (N - x.1 + (L - x.2)) / (↑(N - x.1)! * ↑(L - x.2)!)) = ∑ i ∈ range (N + 1) ×ˢ range (L + 1), (∑ x ∈ range (N + L + 1), (if i.1 + i.2 = x then ↑(N.choose i.1) * ↑(L.choose i.2) * lamD i.1 i.2 else 0) * (poch (3 / 2 + h) x * poch (-h) (N + L - x))) / (↑N ! * ↑L !)
    refine sum_congr rfl ?_
    --> ⊢ ∀ x ∈ range (N + 1) ×ˢ range (L + 1), … = (∑ x_1 ∈ range (N + L + 1), (if x.1 + x.2 = x_1 then ↑(N.choose x.1) * ↑(L.choose x.2) * lamD x.1 x.2 else 0) * (poch (3 / 2 + h) x_1 * poch (-h) (N + L - x_1))) / (↑N ! * ↑L !)
    rintro ⟨j, m⟩ hp
    --> j m : ℕ;  hp : (j, m) ∈ range (N + 1) ×ˢ range (L + 1)
    --> ⊢ ph h lamD (j, m).1 (j, m).2 * (poch (-h) (N - (j, m).1 + (L - (j, m).2)) / (↑(N - (j, m).1)! * ↑(L - (j, m).2)!)) = (∑ x ∈ range (N + L + 1), (if (j, m).1 + (j, m).2 = x then ↑(N.choose (j, m).1) * ↑(L.choose (j, m).2) * lamD (j, m).1 (j, m).2 else 0) * (poch (3 / 2 + h) x * poch (-h) (N + L - x))) / (↑N ! * ↑L !)
    simp at hp
    --> hp : j ≤ N ∧ m ≤ L
    simp only [ite_mul, zero_mul, sum_ite_eq]
    --> ⊢ ph h lamD j m * (poch (-h) (N - j + (L - m)) / (↑(N - j)! * ↑(L - m)!)) = (if j + m ∈ range (N + L + 1) then ↑(N.choose j) * ↑(L.choose m) * lamD j m * (poch (3 / 2 + h) (j + m) * poch (-h) (N + L - (j + m))) else 0) / (↑N ! * ↑L !)
    rw [if_pos (by simp; omega), Nat.cast_choose ℝ hp.1, Nat.cast_choose ℝ hp.2, ph,
      show N + L - (j + m) = N - j + (L - m) by omega]
    --> ⊢ poch (3 / 2 + h) (j + m) / (↑j ! * ↑m !) * lamD j m * … = ↑N ! / (↑j ! * ↑(N - j)!) * (↑L ! / (↑m ! * ↑(L - m)!)) * lamD j m * (poch (3 / 2 + h) (j + m) * poch (-h) (N - j + (L - m))) / (↑N ! * ↑L !)
    field_simp
  rw [e, nrm, div_mul_eq_mul_div]; gcongr
  --> ⊢ poch (3 / 2) (N + L) * lamD N L ≤ ∑ k ∈ range (N + L + 1), Q k N L * (poch (3 / 2 + h) k * poch (-h) (N + L - k))
  have v := poch_vandermonde (3 / 2 + h) (-h) (N + L)
  --> v : ∑ k ∈ range (N + L + 1), ↑((N + L).choose k) * (poch (3 / 2 + h) k * poch (-h) (N + L - k)) = poch (3 / 2 + h + -h) (N + L)
  rw [add_neg_cancel_right] at v
  --> v : … = poch (3 / 2) (N + L)
  rw [← v, sum_mul]
  --> ⊢ ∑ i ∈ range (N + L + 1), ↑((N + L).choose i) * (poch (3 / 2 + h) i * poch (-h) (N + L - i)) * lamD N L ≤ …
  refine sum_le_sum fun k hk => ?_
  --> k : ℕ;  hk : k ∈ range (N + L + 1)
  --> ⊢ ↑((N + L).choose k) * … * lamD N L ≤ Q k N L * (poch (3 / 2 + h) k * poch (-h) (N + L - k))
  obtain rfl | hk : k = N + L ∨ k < N + L := by simp at hk; /-> hk : k ≤ N + L -/ omega
  --> ⊢ ↑((N + L).choose (N + L)) * (poch (3 / 2 + h) (N + L) * poch (-h) (N + L - (N + L))) * lamD N L ≤ Q (N + L) N L * (poch (3 / 2 + h) (N + L) * poch (-h) (N + L - (N + L)))
  · rw [base N L le_rfl le_rfl]; /-> ⊢ … ≤ lamD N L * … -/ simp [mul_comm]
  · rw [mul_right_comm]
    --> ⊢ ↑((N + L).choose k) * lamD N L * … ≤ …
    refine mul_le_mul_of_nonpos_right ?_
      (mul_nonpos_of_nonneg_of_nonpos (poch_pos (by positivity) _).le (poch_neg h0 h1 (by omega)))
    --> ⊢ Q k N L ≤ ↑((N + L).choose k) * lamD N L
    have := main k (N + L - k) N L le_rfl le_rfl (by omega)
    --> this : Q k N L ≤ ↑((k + (N + L - k)).choose k) * lamD N L
    rwa [Nat.add_sub_cancel' hk.le] at this

lemma poch_hasSum (a : ℝ) : HasSum (fun n => poch a n / n ! / 2 ^ n) (2 ^ a) := by
  have := (Real.one_div_one_sub_rpow_hasFPowerSeriesOnBall_zero a).hasSum (y := 1 / 2)
    (by rw [← ENNReal.ofReal_one, Metric.eball_ofReal]; /-> ⊢ 1 / 2 ∈ Metric.ball 0 1 -/ norm_num)
  --> this : HasSum (fun n => (FormalMultilinearSeries.ofScalars ℝ (fun n => Ring.choose (a + ↑n - 1) n) n) fun x => 1 / 2) (1 / (1 - (0 + 1 / 2)) ^ a)
  have e (n : ℕ) : Ring.choose (a + n - 1) n = poch a n / n ! := by
    rw [← Ring.multichoose_eq, eq_div_iff (by positivity), mul_comm, ← nsmul_eq_mul,
      Ring.factorial_nsmul_multichoose_eq_ascPochhammer, Polynomial.ascPochhammer_smeval_eq_eval]
    --> ⊢ Polynomial.eval a (ascPochhammer ℝ n) = poch a n
    induction n with
    --> ⊢ Polynomial.eval a (ascPochhammer ℝ 0) = poch a 0
    | zero => simp
    --> ih : Polynomial.eval a (ascPochhammer ℝ n) = poch a n
    --> ⊢ Polynomial.eval a (ascPochhammer ℝ (n + 1)) = poch a (n + 1)
    | succ n ih => rw [ascPochhammer_succ_eval, ih, poch_succ]
  simp only [FormalMultilinearSeries.ofScalars_apply_eq, e] at this
  --> this : HasSum (fun n => (poch a n / ↑n !) • (1 / 2) ^ n) (1 / (1 - (0 + 1 / 2)) ^ a)
  convert! this using 1
  --> ⊢ (fun n => poch a n / ↑n ! / 2 ^ n) = fun n => (poch a n / ↑n !) • (1 / 2) ^ n
  · ext n; /-> n : ℕ  ⊢ poch a n / ↑n ! / 2 ^ n = (poch a n / ↑n !) • (1 / 2) ^ n -/ simp [div_eq_mul_inv]
  --> ⊢ 2 ^ a = 1 / (1 - (0 + 1 / 2)) ^ a
  · rw [show (1 - (0 + 1 / 2) : ℝ) = 2⁻¹ by norm_num, Real.inv_rpow (by norm_num)]; /-> ⊢ 2 ^ a = 1 / (2 ^ a)⁻¹ -/ simp

include h0 h1 in
lemma wc_neg {a b c : ℕ} (hk : a + b + c ≠ 0) : wc h 0 a b c ≤ 0 :=
  div_nonpos_of_nonpos_of_nonneg (div_nonpos_of_nonpos_of_nonneg (poch_neg h0 h1 hk) (by positivity))
    (by positivity)

include h0 in
lemma ph_nonneg (j m) : 0 ≤ ph h lamD j m :=
  mul_nonneg (div_nonneg (poch_pos (by positivity) _).le (by positivity)) (lamD_nonneg _ _)

include h0 h1 in
lemma FF_neg {n n' : ℕ} (l) (hn : n ≠ n') : FF h lamD n n' l ≤ 0 :=
  sum_nonpos fun j hj => sum_nonpos fun m _ =>
    mul_nonpos_of_nonneg_of_nonpos (ph_nonneg h0 _ _) (wc_neg h0 h1 (by rw [mem_range] at hj; /-> hj : j < min n n' + 1  ⊢ n - j + (n' - j) + (l - m) ≠ 0 -/ omega))

include h0 h1 in
lemma row_le {n M : ℕ} (l) (hn : n < M) : row h n l / 2 ^ h ≤ ∑ n' ∈ range M, FF h lamD n n' l := by
  have key (a c K : ℕ) (hK : 0 < K) : poch (-h) (a + c) / (a ! * c !) / 2 ^ h ≤ ∑ b ∈ range K, wc h 0 a b c := by
    have : HasSum (fun b => wc h 0 a b c) (poch (-h) (a + c) / (a ! * c !) / 2 ^ h) := by
      convert! (poch_hasSum (-h + (a + c : ℕ))).mul_left (poch (-h) (a + c) / (a ! * c !) / 2 ^ (a + c)) using 1
      --> ⊢ (fun b => wc h 0 a b c) = fun i => poch (-h) (a + c) / (↑a ! * ↑c !) / 2 ^ (a + c) * (poch (-h + ↑(a + c)) i / ↑i ! / 2 ^ i)
      · ext b; rw [wc, show a + b + c + 0 = a + c + b by ring, poch_add _ (a + c), pow_add _ (a + c)]; /-> b : ℕ  ⊢ poch (-h) (a + c) * poch (-h + ↑(a + c)) b / (2 ^ (a + c) * 2 ^ b) / (↑a ! * ↑b ! * ↑c !) = … * (poch (-h + ↑(a + c)) b / ↑b ! / 2 ^ b) -/ field_simp
      --> ⊢ poch (-h) (a + c) / (↑a ! * ↑c !) / 2 ^ h = poch (-h) (a + c) / (↑a ! * ↑c !) / 2 ^ (a + c) * 2 ^ (-h + ↑(a + c))
      · rw [Real.rpow_add (by norm_num), Real.rpow_neg (by norm_num), Real.rpow_natCast]; /-> ⊢ … = … * ((2 ^ h)⁻¹ * 2 ^ (a + c)) -/ field_simp
    have := sum_le_hasSum (range K) (fun b hb => neg_nonneg.2 (wc_neg h0 h1 (by simp at hb; omega))) this.neg
    --> this : ∑ i ∈ range K, -wc h 0 a i c ≤ -(poch (-h) (a + c) / (↑a ! * ↑c !) / 2 ^ h)
    simpa using this
  unfold FF
  --> ⊢ row h n l / 2 ^ h ≤ ∑ n' ∈ range M, ∑ j ∈ range (min n n' + 1), ∑ m ∈ range (l + 1), ph h lamD j m * wc h 0 (n - j) (n' - j) (l - m)
  rw [sum_comm' (t' := range (n + 1)) (s' := fun j => Ico j M) (by intro a b; simp only [mem_range, mem_Ico]; /-> a b : ℕ  ⊢ a < M ∧ b < min n a + 1 ↔ (b ≤ a ∧ a < M) ∧ b < n + 1 -/ omega),
    row, sum_div]
  --> ⊢ ∑ i ∈ range (n + 1), (∑ m ∈ range (l + 1), ph h lamD i m * (poch (-h) (n - i + (l - m)) / (↑(n - i)! * ↑(l - m)!))) / 2 ^ h ≤ ∑ y ∈ range (n + 1), ∑ x ∈ Ico y M, ∑ m ∈ range (l + 1), ph h lamD y m * wc h 0 (n - y) (x - y) (l - m)
  refine sum_le_sum fun j hj => ?_
  --> j : ℕ;  hj : j ∈ range (n + 1)
  --> ⊢ (∑ m ∈ range (l + 1), ph h lamD j m * (poch (-h) (n - j + (l - m)) / (↑(n - j)! * ↑(l - m)!))) / 2 ^ h ≤ ∑ x ∈ Ico j M, ∑ m ∈ range (l + 1), ph h lamD j m * wc h 0 (n - j) (x - j) (l - m)
  rw [sum_comm, sum_div]
  --> ⊢ ∑ i ∈ range (l + 1), ph h lamD j i * (poch (-h) (n - j + (l - i)) / (↑(n - j)! * ↑(l - i)!)) / 2 ^ h ≤ ∑ y ∈ range (l + 1), ∑ x ∈ Ico j M, ph h lamD j y * wc h 0 (n - j) (x - j) (l - y)
  refine sum_le_sum fun m _ => ?_
  --> m : ℕ;  x✝ : m ∈ range (l + 1)
  --> ⊢ ph h lamD j m * (poch (-h) (n - j + (l - m)) / (↑(n - j)! * ↑(l - m)!)) / 2 ^ h ≤ ∑ x ∈ Ico j M, ph h lamD j m * wc h 0 (n - j) (x - j) (l - m)
  rw [← mul_sum, mul_div_assoc, sum_Ico_eq_sum_range]
  --> ⊢ ph h lamD j m * (poch (-h) (n - j + (l - m)) / (↑(n - j)! * ↑(l - m)!) / 2 ^ h) ≤ ph h lamD j m * ∑ k ∈ range (M - j), wc h 0 (n - j) (j + k - j) (l - m)
  refine mul_le_mul_of_nonneg_left ?_ (ph_nonneg h0 _ _)
  --> ⊢ poch (-h) (n - j + (l - m)) / (↑(n - j)! * ↑(l - m)!) / 2 ^ h ≤ ∑ k ∈ range (M - j), wc h 0 (n - j) (j + k - j) (l - m)
  simpa using key (n - j) (l - m) (M - j) (by simp at hj; /-> hj : j ≤ n  ⊢ 0 < M - j -/ omega)

/-- The bound `b` holds in the sector of angular momentum `l`, on the modes from `n0` on. -/
def Sector (h b : ℝ) (l n0 : ℕ) : Prop := ∀ (M : ℕ) (x : ℕ → ℝ), (∀ n < n0, x n = 0) →
  b * ∑ n ∈ range M, nrm n l * x n ^ 2 ≤ ∑ n ∈ range M, ∑ n' ∈ range M, FF h lamD n n' l * (x n * x n')

lemma sum_cut {N M : ℕ} (hM : N ≤ M) {f : ℕ → ℝ} (hf : ∀ n, N ≤ n → f n = 0) :
    ∑ n ∈ range M, f n = ∑ n ∈ range N, f n :=
  (sum_subset (range_mono hM) fun n _ hn => hf n (by simpa using hn)).symm

include h0 h1 in
/-- Off the diagonal the matrix is nonpositive, so cutting all couplings outside a block only lowers it. -/
lemma sector_of (b : ℝ) (l n0 N : ℕ) (tail : b ≤ (1 - 2 / (N + l + 1)) / 2 ^ h)
    (block : ∀ x : ℕ → ℝ, (∀ n < n0, x n = 0) → 0 ≤ ∑ n ∈ range N, ∑ n' ∈ range N, x n * (FF h lamD n n' l +
      if n = n' then row h n l / 2 ^ h - ∑ k ∈ range N, FF h lamD n k l - b * nrm n l else 0) * x n') :
    Sector h b l n0 := by
  have big (M : ℕ) (hM : N ≤ M) (x : ℕ → ℝ) (hx : ∀ n < n0, x n = 0) :
      b * ∑ n ∈ range M, nrm n l * x n ^ 2 ≤ ∑ n ∈ range M, ∑ n' ∈ range M, FF h lamD n n' l * (x n * x n') := by
    let E (K) := ∑ p ∈ range K ×ˢ range K, -FF h lamD p.1 p.2 l * (x p.1 - x p.2) ^ 2
    have e (K) : E K = 2 * ∑ n ∈ range K, ∑ n' ∈ range K, FF h lamD n n' l * (x n * x n')
        - 2 * ∑ n ∈ range K, (∑ n' ∈ range K, FF h lamD n n' l) * x n ^ 2 := by
      simp only [E, sum_product, sum_mul]
      --> ⊢ ∑ x_1 ∈ range K, ∑ x_2 ∈ range K, -FF h lamD x_1 x_2 l * (x x_1 - x x_2) ^ 2 = … - 2 * ∑ x_1 ∈ range K, ∑ i ∈ range K, FF h lamD x_1 i l * x x_1 ^ 2
      conv_rhs => arg 2; rw [two_mul]; arg 1; rw [sum_comm]
      --> ⊢ … = … - (∑ y ∈ range K, ∑ x_1 ∈ range K, FF h lamD x_1 y l * x x_1 ^ 2 + …)
      simp only [mul_sum, ← sum_add_distrib, ← sum_sub_distrib]
      --> ⊢ … = ∑ x_1 ∈ range K, ∑ x_2 ∈ range K, (2 * (FF h lamD x_1 x_2 l * (x x_1 * x x_2)) - (FF h lamD x_2 x_1 l * x x_2 ^ 2 + FF h lamD x_1 x_2 l * x x_1 ^ 2))
      exact sum_congr rfl fun n _ => sum_congr rfl fun n' _ => by rw [FF_symm h _ n' n]; /-> n : ℕ;  x✝¹ : n ∈ range K;  n' : ℕ;  x✝ : n' ∈ range K  ⊢ -FF h lamD n n' l * (x n - x n') ^ 2 = 2 * (FF h lamD n n' l * (x n * x n')) - (FF h lamD n n' l * x n' ^ 2 + FF h lamD n n' l * x n ^ 2) -/ ring
    have a1 : E N ≤ E M := sum_le_sum_of_subset_of_nonneg (by gcongr) fun p _ _ => by
      --> p : ℕ × ℕ;  x✝¹ : p ∈ range M ×ˢ range M;  x✝ : p ∉ range N ×ˢ range N
      --> ⊢ 0 ≤ -FF h lamD p.1 p.2 l * (x p.1 - x p.2) ^ 2
      by_cases hp : p.1 = p.2
      --> hp : p.1 = p.2
      · simp [hp]
      --> hp : ¬p.1 = p.2
      · exact mul_nonneg (neg_nonneg.2 (FF_neg h0 h1 l hp)) (sq_nonneg _)
    have a2 : ∑ n ∈ range N, (row h n l / 2 ^ h - b * nrm n l) * x n ^ 2 ≤
        ∑ n ∈ range M, (row h n l / 2 ^ h - b * nrm n l) * x n ^ 2 :=
      sum_le_sum_of_subset_of_nonneg (by gcongr) fun n _ hn => by
        --> n : ℕ;  x✝ : n ∈ range M;  hn : n ∉ range N  ⊢ 0 ≤ (row h n l / 2 ^ h - b * nrm n l) * x n ^ 2
        refine mul_nonneg (sub_nonneg.2 ?_) (sq_nonneg _)
        --> ⊢ b * nrm n l ≤ row h n l / 2 ^ h
        have := nrm_pos n l
        --> this : 0 < nrm n l
        grw [← row_ge h0 h1, mul_div_assoc, mul_comm b, tail, ← lamD_ge]
        --> ⊢ nrm n l * ((1 - 2 / (↑N + ↑l + 1)) / 2 ^ h) ≤ nrm n l * ((1 - 2 / (↑n + ↑l + 1)) / 2 ^ h)
        gcongr; /-> ⊢ N ≤ n -/ simpa using hn
    have a3 : ∑ n ∈ range M, (row h n l / 2 ^ h - b * nrm n l) * x n ^ 2 + b * ∑ n ∈ range M, nrm n l * x n ^ 2
        ≤ ∑ n ∈ range M, (∑ n' ∈ range M, FF h lamD n n' l) * x n ^ 2 := by
      rw [mul_sum, ← sum_add_distrib]
      --> ⊢ ∑ x_1 ∈ range M, ((row h x_1 l / 2 ^ h - b * nrm x_1 l) * x x_1 ^ 2 + b * (nrm x_1 l * x x_1 ^ 2)) ≤ …
      refine sum_le_sum fun n hn => ?_
      --> n : ℕ;  hn : n ∈ range M  ⊢ (row h n l / 2 ^ h - b * nrm n l) * x n ^ 2 + b * (nrm n l * x n ^ 2) ≤ …
      grw [← row_le h0 h1 l (mem_range.1 hn)]; /-> ⊢ (row h n l / 2 ^ h - b * nrm n l) * x n ^ 2 + b * (nrm n l * x n ^ 2) ≤ row h n l / 2 ^ h * x n ^ 2 -/ linarith
    have a4 : 0 ≤ ∑ n ∈ range N, ∑ n' ∈ range N, FF h lamD n n' l * (x n * x n') +
        ∑ n ∈ range N, (row h n l / 2 ^ h - b * nrm n l) * x n ^ 2 -
        ∑ n ∈ range N, (∑ n' ∈ range N, FF h lamD n n' l) * x n ^ 2 := by
      refine (block x hx).trans_eq ?_
      --> ⊢ ∑ n ∈ range N, ∑ n' ∈ range N, x n * (FF h lamD n n' l + if n = n' then row h n l / 2 ^ h - ∑ k ∈ range N, FF h lamD n k l - b * nrm n l else 0) * x n' = …
      rw [← sum_add_distrib, ← sum_sub_distrib]
      --> ⊢ … = ∑ x_1 ∈ range N, (∑ n' ∈ range N, FF h lamD x_1 n' l * (x x_1 * x n') + (row h x_1 l / 2 ^ h - b * nrm x_1 l) * x x_1 ^ 2 - (∑ n' ∈ range N, FF h lamD x_1 n' l) * x x_1 ^ 2)
      refine sum_congr rfl fun n hn => ?_
      --> n : ℕ;  hn : n ∈ range N
      --> ⊢ … = ∑ n' ∈ range N, FF h lamD n n' l * (x n * x n') + (row h n l / 2 ^ h - b * nrm n l) * x n ^ 2 - (∑ n' ∈ range N, FF h lamD n n' l) * x n ^ 2
      simp only [mul_add, add_mul, sum_add_distrib, mul_ite, ite_mul, mul_zero, zero_mul, sum_ite_eq, if_pos hn]
      --> ⊢ ∑ x_1 ∈ range N, x n * FF h lamD n x_1 l * x x_1 + x n * (… - b * nrm n l) * x n = … - (∑ k ∈ range N, FF h lamD n k l) * x n ^ 2
      rw [add_sub_assoc]; congr 1
      --> ⊢ ∑ x_1 ∈ range N, x n * FF h lamD n x_1 l * x x_1 = ∑ n' ∈ range N, FF h lamD n n' l * (x n * x n')
      · exact sum_congr rfl fun _ _ => by ring
      --> ⊢ x n * (row h n l / 2 ^ h - ∑ k ∈ range N, FF h lamD n k l - b * nrm n l) * x n = (row h n l / 2 ^ h - b * nrm n l) * x n ^ 2 - (∑ k ∈ range N, FF h lamD n k l) * x n ^ 2
      · ring
    rw [e, e] at a1; /-> a1 : 2 * ∑ n ∈ range N, ∑ n' ∈ range N, FF h lamD n n' l * (x n * x n') - 2 * ∑ n ∈ range N, (∑ n' ∈ range N, FF h lamD n n' l) * x n ^ 2 ≤ 2 * ∑ n ∈ range M, ∑ n' ∈ range M, FF h lamD n n' l * (x n * x n') - 2 * ∑ n ∈ range M, (∑ n' ∈ range M, FF h lamD n n' l) * x n ^ 2 -/ linarith
  intro M x hx
  --> M : ℕ;  x : ℕ → ℝ;  hx : ∀ n < n0, x n = 0
  --> ⊢ b * ∑ n ∈ range M, nrm n l * x n ^ 2 ≤ ∑ n ∈ range M, ∑ n' ∈ range M, FF h lamD n n' l * (x n * x n')
  have := big (M + N) (by omega) (fun n => if n < M then x n else 0) (by simp +contextual [hx])
  --> this : b * ∑ n ∈ range (M + N), nrm n l * (if n < M then x n else 0) ^ 2 ≤ ∑ n ∈ range (M + N), ∑ n' ∈ range (M + N), FF h lamD n n' l * ((if n < M then x n else 0) * if n' < M then x n' else 0)
  have z (n) (hn : M ≤ n) : (if n < M then x n else 0) = 0 := if_neg (by omega)
  rw [sum_cut (M.le_add_right N) (by intro n hn; simp only [z n hn]; /-> n : ℕ;  hn : M ≤ n  ⊢ nrm n l * 0 ^ 2 = 0 -/ simp),
    sum_cut (M.le_add_right N) (by intro n hn; simp only [z n hn]; simp)] at this
  --> this : b * ∑ n ∈ range M, … ≤ ∑ n ∈ range M, …
  convert this using 1
  --> ⊢ b * ∑ n ∈ range M, nrm n l * x n ^ 2 = b * ∑ n ∈ range M, nrm n l * (if n < M then x n else 0) ^ 2
  · congr 1; /-> ⊢ ∑ n ∈ range M, nrm n l * x n ^ 2 = ∑ n ∈ range M, nrm n l * (if n < M then x n else 0) ^ 2 -/ exact sum_congr rfl fun n hn => by rw [if_pos (mem_range.1 hn)]
  --> ⊢ … = ∑ n ∈ range M, ∑ n' ∈ range (M + N), FF h lamD n n' l * ((if n < M then x n else 0) * if n' < M then x n' else 0)
  · refine sum_congr rfl fun n hn => ?_
    --> n : ℕ;  hn : n ∈ range M
    --> ⊢ ∑ n' ∈ range M, FF h lamD n n' l * (x n * x n') = ∑ n' ∈ range (M + N), FF h lamD n n' l * ((if n < M then x n else 0) * if n' < M then x n' else 0)
    rw [sum_cut (M.le_add_right N) (by intro n hn; simp only [z n hn]; /-> hn✝ : n✝ ∈ range M;  hn : M ≤ n  ⊢ FF h lamD n✝ n l * ((if n✝ < M then x n✝ else 0) * 0) = 0 -/ simp)]
    --> ⊢ … = ∑ n_1 ∈ range M, FF h lamD n n_1 l * ((if n < M then x n else 0) * if n_1 < M then x n_1 else 0)
    exact sum_congr rfl fun n' hn' => by rw [if_pos (mem_range.1 hn), if_pos (mem_range.1 hn')]

lemma Sector.mono {b b' : ℝ} {l n0} (H : Sector h b l n0) (hb : b' ≤ b) : Sector h b' l n0 := fun M x hx =>
  le_trans (mul_le_mul_of_nonneg_right hb (sum_nonneg fun n _ => mul_nonneg (nrm_pos _ _).le (sq_nonneg _))) (H M x hx)

end BG
end

/-! ## Integration-by-parts identities determine the collision forms on polynomials -/
noncomputable section
namespace BG
open Finset MvPolynomial
open scoped Nat

abbrev Poly := MvPolynomial (Fin 3) ℝ
abbrev Form := Poly →ₗ[ℝ] Poly →ₗ[ℝ] ℝ
def sq3 : Poly := ∑ i, X i * X i
def lap (p : Poly) : Poly := ∑ i, pderiv i (pderiv i p)
def eul (p : Poly) : Poly := ∑ i, X i * pderiv i p
def Harm (l : ℕ) (H : Poly) : Prop := H.IsHomogeneous l ∧ lap H = 0
def rad (n : ℕ) : Poly := ((-1 / 2) ^ n / n ! : ℝ) • sq3 ^ n
def up (l : ℕ) (i : Fin 3) (H : Poly) : Poly := X i * H - (1 / (2 * l + 1) : ℝ) • (sq3 * pderiv i H)

lemma pd_X (i j : Fin 3) : pderiv i (X j : Poly) = if j = i then 1 else 0 := by
  rw [pderiv_X, Pi.single_apply]
lemma pd_Xmul (i j : Fin 3) (p : Poly) : pderiv i (X j * p) = X j * pderiv i p + if j = i then p else 0 := by
  rw [pderiv_mul, pd_X]; /-> ⊢ (if j = i then 1 else 0) * p + X j * (pderiv i) p = X j * (pderiv i) p + if j = i then p else 0 -/ split_ifs <;> ring
lemma poly_ind {P : Poly → Prop} (one : P 1) (add : ∀ p q, P p → P q → P (p + q))
    (smul : ∀ (c : ℝ) p, P p → P (c • p)) (mul : ∀ i p, P p → P (X i * p)) (p) : P p := by
  induction p using MvPolynomial.induction_on with
  --> a : ℝ  ⊢ P (C a)
  | C a => rw [C_eq_smul_one]; /-> ⊢ P (a • 1) -/ exact smul _ _ one
  --> p q : MvPolynomial (Fin 3) ℝ;  hp : P p;  hq : P q  ⊢ P (p + q)
  | add p q hp hq => exact add p q hp hq
  --> p : MvPolynomial (Fin 3) ℝ;  i : Fin 3;  hp : P p  ⊢ P (p * X i)
  | mul_X p i hp => rw [mul_comm]; /-> ⊢ P (X i * p) -/ exact mul i p hp
lemma pd_comm (i j : Fin 3) (p : Poly) : pderiv i (pderiv j p) = pderiv j (pderiv i p) := by
  induction p using poly_ind with
  | one => simp
  | add p q hp hq => simp [hp, hq]
  | smul c p hp => simp [hp]
  | mul k p hp => simp only [pd_Xmul, map_add, hp, apply_ite (pderiv _), map_zero]; ring
lemma pd_sq3 (i) : pderiv i sq3 = (2 : ℝ) • X i := by
  simp only [sq3, map_sum, pd_Xmul, pd_X, sum_add_distrib]; /-> ⊢ ((∑ x, X x * if x = i then 1 else 0) + ∑ x, if x = i then X x else 0) = 2 • X i -/ simp [two_smul]
lemma sq3_hom : sq3.IsHomogeneous 2 :=
  IsHomogeneous.sum _ _ _ fun i _ => (isHomogeneous_X ℝ i).mul (isHomogeneous_X ℝ i)
lemma lap_Xmul (i) (p : Poly) : lap (X i * p) = X i * lap p + (2 : ℝ) • pderiv i p := by
  simp only [lap, pd_Xmul, map_add, apply_ite (pderiv _), map_zero, sum_add_distrib, mul_sum]
  --> ⊢ ((∑ x, X i * (pderiv x) ((pderiv x) p) + ∑ x, if i = x then (pderiv x) p else 0) + ∑ x, if i = x then (pderiv x) p else 0) = ∑ i_1, X i * (pderiv i_1) ((pderiv i_1) p) + 2 • (pderiv i) p
  simp [two_smul, add_assoc]
lemma lap_add (p q) : lap (p + q) = lap p + lap q := by simp [lap, sum_add_distrib]
lemma lap_sub (p q) : lap (p - q) = lap p - lap q := by simp [lap]
lemma lap_smul (c : ℝ) (p) : lap (c • p) = c • lap p := by simp [lap, smul_sum]
lemma lap_sq3 (p : Poly) : lap (sq3 * p) = sq3 * lap p + (4 : ℝ) • eul p + (6 : ℝ) • p := by
  simp only [sq3, eul, Fin.sum_univ_three, add_mul, mul_assoc, lap_add, lap_Xmul, pd_Xmul, if_true, mul_add,
    mul_smul_comm]
  --> ⊢ X 0 * (X 0 * lap p) + 2 • (X 0 * (pderiv 0) p) + 2 • (X 0 * (pderiv 0) p + p) + (X 1 * (X 1 * lap p) + 2 • (X 1 * (pderiv 1) p) + 2 • (X 1 * (pderiv 1) p + p)) + (X 2 * (X 2 * lap p) + 2 • (X 2 * (pderiv 2) p) + 2 • (X 2 * (pderiv 2) p + p)) = X 0 * (X 0 * lap p) + X 1 * (X 1 * lap p) + X 2 * (X 2 * lap p) + 4 • (X 0 * (pderiv 0) p + X 1 * (pderiv 1) p + X 2 * (pderiv 2) p) + 6 • p
  module

namespace Harm
variable {l : ℕ} {H K : Poly}
lemma zero : Harm l 0 := ⟨isHomogeneous_zero _ _ _, by simp [lap]⟩
lemma one : Harm 0 1 := ⟨isHomogeneous_one _ _, by simp [lap]⟩
lemma x (i) : Harm 1 (X i) := ⟨isHomogeneous_X _ _, by simp only [lap, pd_X, apply_ite (pderiv _)]; /-> ⊢ (∑ x, if i = x then (pderiv x) 1 else (pderiv x) 0) = 0 -/ simp⟩
lemma add (a : Harm l H) (b : Harm l K) : Harm l (H + K) := ⟨a.1.add b.1, by simp [lap_add, a.2, b.2]⟩
lemma smul (a : Harm l H) (c : ℝ) : Harm l (c • H) :=
  ⟨(homogeneousSubmodule _ _ l).smul_mem c a.1, by simp [lap_smul, a.2]⟩
lemma eul (a : Harm l H) : eul H = (l : ℝ) • H := by
  rw [BG.eul, a.1.sum_X_mul_pderiv, Nat.cast_smul_eq_nsmul]
lemma const (a : Harm 0 H) : ∃ c : ℝ, H = c • 1 :=
  ⟨_, (totalDegree_eq_zero_iff_eq_C.1 (Nat.le_zero.1 a.1.totalDegree_le)).trans C_eq_smul_one⟩
lemma pd0 (a : Harm 0 H) (i) : pderiv i H = 0 := by obtain ⟨c, rfl⟩ := a.const; /-> c : ℝ;  a : Harm 0 (c • 1)  ⊢ (pderiv i) (c • 1) = 0 -/ simp
lemma pd (a : Harm l H) (i) : Harm (l - 1) (pderiv i H) :=
  ⟨a.1.pderiv, by simp only [lap, pd_comm _ i, ← map_sum]; /-> ⊢ (pderiv i) (∑ x, (pderiv x) ((pderiv x) H)) = 0 -/ rw [← lap, a.2, map_zero]⟩
lemma up (a : Harm l H) (i) : Harm (l + 1) (up l i H) := by
  have x : (X i * H).IsHomogeneous (l + 1) := by rw [add_comm]; /-> ⊢ (X i * H).IsHomogeneous (1 + l) -/ exact (isHomogeneous_X ℝ i).mul a.1
  rcases l with _ | l
  --> a : Harm 0 H;  x : (X i * H).IsHomogeneous (0 + 1)  ⊢ Harm (0 + 1) (BG.up 0 i H)
  · simpa [BG.up, a.pd0, Harm, lap_Xmul, a.2] using x
  --> a : Harm (l + 1) H;  x : (X i * H).IsHomogeneous (l + 1 + 1)  ⊢ Harm (l + 1 + 1) (BG.up (l + 1) i H)
  · refine ⟨x.sub ((homogeneousSubmodule _ _ _).smul_mem _ ?_), ?_⟩
    --> ⊢ sq3 * (pderiv i) H ∈ homogeneousSubmodule (Fin 3) ℝ (l + 1 + 1)
    · rw [mul_comm]; /-> ⊢ (pderiv i) H * sq3 ∈ homogeneousSubmodule (Fin 3) ℝ (l + 1 + 1) -/ exact (a.pd i).1.mul sq3_hom
    --> ⊢ lap (BG.up (l + 1) i H) = 0
    · simp only [BG.up, lap_sub, lap_smul, lap_Xmul, lap_sq3, a.2, (a.pd i).2, (a.pd i).eul, mul_zero,
        Nat.add_sub_cancel]
      --> ⊢ 0 + 2 • (pderiv i) H - (1 / (2 * ↑(l + 1) + 1)) • (0 + 4 • ↑l • (pderiv i) H + 6 • (pderiv i) H) = 0
      match_scalars; field_simp; /-> ⊢ 2 * (2 * (↑l + 1) + 1) - (↑l * 4 + 6) = (2 * (↑l + 1) + 1) * 0 -/ ring
end Harm

@[simp] lemma rad_zero : rad 0 = 1 := by simp [rad]
lemma sq3_rad (n : ℕ) : sq3 * rad n = (-2 * (n + 1) : ℝ) • rad (n + 1) := by
  simp only [rad, mul_smul_comm, ← pow_succ', Nat.factorial_succ]; match_scalars; field_simp; /-> ⊢ (-(1 / 2)) ^ n = -(2 * (-(1 / 2)) ^ (n + 1)) -/ ring
lemma X_rad (n l : ℕ) (i H) : X i * (rad n * H) =
    rad n * up l i H - (2 * (n + 1) / (2 * l + 1) : ℝ) • (rad (n + 1) * pderiv i H) := by
  rw [up, mul_sub, mul_smul_comm, ← mul_assoc _ sq3, mul_comm _ sq3, sq3_rad, smul_mul_assoc, mul_left_comm]
  --> ⊢ rad n * (X i * H) = rad n * (X i * H) - (1 / (2 * ↑l + 1)) • (-2 * (↑n + 1)) • (rad (n + 1) * (pderiv i) H) - …
  module
lemma pd_rad (n l : ℕ) (i H) : pderiv i (rad n * H) = ((2 * l + 1 + 2 * n) / (2 * l + 1) : ℝ) • (rad n * pderiv i H)
    - rad (n - 1) * ((if n = 0 then 0 else 1 : ℝ) • up l i H) := by
  have : (2 * l + 1 : ℝ) ≠ 0 := by positivity
  rcases n with _ | n
  --> ⊢ (pderiv i) (rad 0 * H) = ((2 * ↑l + 1 + 2 * ↑0) / (2 * ↑l + 1)) • (rad 0 * (pderiv i) H) - rad (0 - 1) * (if 0 = 0 then 0 else 1) • up l i H
  · simp [this]
  --> ⊢ (pderiv i) (rad (n + 1) * H) = ((2 * ↑l + 1 + 2 * ↑(n + 1)) / (2 * ↑l + 1)) • (rad (n + 1) * (pderiv i) H) - rad (n + 1 - 1) * (if n + 1 = 0 then 0 else 1) • up l i H
  · have : pderiv i (rad (n + 1)) = -(X i * rad n) := by
      simp only [rad, Derivation.map_smul, Derivation.leibniz_pow, pd_sq3, smul_eq_mul, mul_smul_comm,
        Nat.add_sub_cancel, Nat.factorial_succ]
      --> ⊢ ((-1 / 2) ^ (n + 1) / ↑((n + 1) * n !)) • (n + 1) • 2 • (sq3 ^ n * X i) = -(((-1 / 2) ^ n / ↑n !) • (X i * sq3 ^ n))
      rw [mul_comm (X i)]
      --> ⊢ … = -(((-1 / 2) ^ n / ↑n !) • (sq3 ^ n * X i))
      match_scalars; field_simp; /-> ⊢ 2 * (-(1 / 2)) ^ (n + 1) = -(-(1 / 2)) ^ n -/ ring
    rw [pderiv_mul, this, neg_mul, mul_assoc, X_rad n l, if_neg (by omega), one_smul, Nat.add_sub_cancel]
    --> ⊢ -(rad n * up l i H - (2 * (↑n + 1) / (2 * ↑l + 1)) • (rad (n + 1) * (pderiv i) H)) + rad (n + 1) * (pderiv i) H = … - rad n * up l i H
    match_scalars <;> field_simp; /-> ⊢ 2 * (↑n + 1) + (2 * ↑l + 1) = 2 * ↑l + 1 + 2 * (↑n + 1) -/ ring

structure Fock (N : Form) : Prop where
  symm : ∀ p q, N p q = N q p
  adj : ∀ i p q, N (X i * p) q = N p (pderiv i q)
  one : N 1 1 = 1
  nonneg : ∀ p, 0 ≤ N p p

structure Coll (h a c : ℝ) (B : Form) : Prop where
  symm : ∀ p q, B p q = B q p
  rel : ∀ p q, 2 * B (sq3 * p) q = B p (eul q) - B (eul p) q + 2 * h * B p q + 2 * ∑ i, B (X i * p) (pderiv i q)
  zero : ∀ l H, Harm (l + 1) H → B H 1 = 0
  one : B 1 1 = c
  base : ∀ p (l : ℕ) H, Harm (l + 1) H → (l + 1) * B p H =
    ∑ i, (a * B (pderiv i p) (pderiv i H) + (2 * a - 1) * B (X i * p) (pderiv i H))

namespace Fock
variable {N : Form} (hN : Fock N) {l l' : ℕ} {H K : Poly}
include hN
lemma adj' (i p q) : N p (X i * q) = N (pderiv i p) q := by rw [hN.symm, hN.adj, hN.symm]
lemma sq (p q) : N (sq3 * p) q = N p (lap q) := by simp [sq3, lap, sum_mul, mul_assoc, hN.adj]
lemma dd (a : Harm l H) (K) : ∑ i, N (pderiv i H) (pderiv i K) = l * N H K := by
  simpa [eul, hN.adj] using congrArg (N · K) a.eul
lemma orth (a : Harm l H) (b : Harm l' K) (ne : l ≠ l') : N H K = 0 := by
  have := hN.dd b H
  --> this : ∑ i, (N ((pderiv i) K)) ((pderiv i) H) = ↑l' * (N K) H
  simp only [hN.symm (pderiv _ K), hN.symm K, hN.dd a] at this
  --> this : ↑l * (N H) K = ↑l' * (N H) K
  simpa [ne] using this
lemma upl (b : Harm l' K) (l i H) : N (up l i H) K = N H (pderiv i K) := by simp [up, hN.sq, b.2, hN.adj]
lemma ud (b : Harm l' K) (l H) : ∑ i, N (up l i H) (pderiv i K) = 0 := by
  simp only [hN.upl (b.pd _), ← map_sum]; /-> ⊢ (N H) (∑ x, (pderiv x) ((pderiv x) K)) = 0 -/ rw [← lap, b.2, map_zero]
lemma du (b : Harm l' K) (l H) : ∑ i, N (pderiv i K) (up l i H) = 0 := by
  simp only [hN.symm (pderiv _ K), hN.ud b]
lemma uu (a : Harm l H) (b : Harm l' K) :
    ∑ i, N (up l i H) (up l' i K) = (l' + 1) * (2 * l' + 3) / (2 * l' + 1) * N H K := by
  have s (q) : N H (sq3 * q) = 0 := by rw [hN.symm, hN.sq, a.2, map_zero]
  have e := congrArg (N H) b.eul
  --> e : (N H) (eul K) = (N H) (↑l' • K)
  simp only [eul, map_sum] at e
  --> e : ∑ x, (N H) (X x * (pderiv x) K) = (N H) (↑l' • K)
  simp only [hN.upl (b.up _)]
  --> ⊢ ∑ x, (N H) ((pderiv x) (up l' x K)) = (↑l' + 1) * (2 * ↑l' + 3) / (2 * ↑l' + 1) * (N H) K
  simp only [up, map_sub, pd_Xmul, Derivation.map_smul, if_true]
  --> ⊢ ∑ x, ((N H) (X x * (pderiv x) K + K) - (N H) ((1 / (2 * ↑l' + 1)) • (pderiv x) (sq3 * (pderiv x) K))) = …
  simp only [pderiv_mul, pd_sq3, smul_mul_assoc, map_add, map_smul, s, sum_sub_distrib, sum_add_distrib, ← smul_sum, e]
  --> ⊢ ↑l' • (N H) K + ∑ x, (N H) K - (1 / (2 * ↑l' + 1)) • (2 • ↑l' • (N H) K + ∑ x, 0) = …
  simp; field_simp; /-> ⊢ (N H) K * ((↑l' + 3) * (↑l' * 2 + 1) - ↑l' * 2) = (N H) K * (↑l' + 1) * (↑l' * 2 + 3) -/ ring
lemma coll : Coll 0 1 1 N where
  symm := hN.symm
  rel p q := by simp [hN.sq, eul, lap, hN.adj, hN.adj']
  zero l H a := hN.orth a Harm.one (by omega)
  one := hN.one
  base p l H a := by
    --> ⊢ (↑l + 1) * (N p) H = ∑ i, (1 * (N ((pderiv i) p)) ((pderiv i) H) + (2 * 1 - 1) * (N (X i * p)) ((pderiv i) H))
    have := hN.dd a p
    --> this : ∑ i, (N ((pderiv i) H)) ((pderiv i) p) = ↑(l + 1) * (N H) p
    simp only [hN.symm (pderiv _ H), hN.symm H] at this
    --> this : ∑ x, (N ((pderiv x) p)) ((pderiv x) H) = ↑(l + 1) * (N p) H
    simp only [sum_add_distrib, ← mul_sum, hN.adj, this, ← map_sum]; rw [← lap, a.2]; /-> ⊢ (↑l + 1) * (N p) H = 1 * (↑(l + 1) * (N p) H) + (2 * 1 - 1) * (N p) 0 -/ simp
end Fock

def cl (l : ℕ) : ℝ := l ! / poch (3 / 2) l
lemma cl_pos (l) : 0 < cl l := div_pos (by positivity) (poch_pos (by norm_num) _)
@[simp] lemma cl_zero : cl 0 = 1 := by simp [cl]
lemma cl_succ (l : ℕ) : cl (l + 1) = cl l * (2 * (l + 1) / (2 * l + 3)) := by
  have := poch_pos (a := 3 / 2) (by norm_num) l
  --> this : 0 < poch (3 / 2) l
  simp only [cl, poch_succ, Nat.factorial_succ]; push_cast; field_simp; /-> ⊢ ↑l * 2 + 3 = 3 + ↑l * 2 -/ ring

/-- `B` has the matrix `c * F` in the Burnett basis. -/
def Mat (N B : Form) (c : ℝ) (F : ℕ → ℕ → ℕ → ℝ) : Prop := ∀ n n' {l l' H K}, Harm l H → Harm l' K →
  B (rad n * H) (rad n' * K) = c * cl l * F n n' l * N H K

theorem Coll.mat {N B : Form} {h a c : ℝ} {lam} (hB : Coll h a c B) (hN : Fock N) (leg : Leg lam)
    (hl : ∀ l, lam 0 l = a ^ l) : Mat N B c (FF h lam) := by
  let Deg (d n l : ℕ) (H : Poly) := Harm l H ∧ (H = 0 ∨ 2 * n + l < d)
  let P (n l : ℕ) (H : Poly) (n' : ℕ) (K : Poly) := B (rad n * H) (rad n' * K) = c * cl l * FF h lam n n' l * N H K
  let Good (d d' : ℕ) := ∀ {n l H n' l' K}, Deg d n l H → Deg d' n' l' K → P n l H n' K
  have sym {n l H n' l' K} (a : Harm l H) (b : Harm l' K) (p : P n l H n' K) : P n' l' K n H := by
    simp only [P] at p ⊢
    --> p : (B (rad n * H)) (rad n' * K) = c * cl l * FF h lam n n' l * (N H) K
    --> ⊢ (B (rad n' * K)) (rad n * H) = c * cl l' * FF h lam n' n l' * (N K) H
    rw [hB.symm, p, hN.symm K, FF_symm]
    --> ⊢ c * cl l * FF h lam n' n l * (N H) K = c * cl l' * FF h lam n' n l' * (N H) K
    by_cases e : l = l'
    --> e : l = l'
    · rw [e]
    --> e : ¬l = l'
    · simp [hN.orth a b e]
  have dpd {d l H} (n i) (a : Harm l H) (e : 2 * n + l ≤ d) : Deg d n (l - 1) (pderiv i H) := by
    refine ⟨a.pd i, ?_⟩
    --> ⊢ (pderiv i) H = 0 ∨ 2 * n + (l - 1) < d
    rcases l with _ | l
    --> a : Harm 0 H;  e : 2 * n + 0 ≤ d  ⊢ (pderiv i) H = 0 ∨ 2 * n + (0 - 1) < d
    · exact .inl (a.pd0 i)
    --> a : Harm (l + 1) H;  e : 2 * n + (l + 1) ≤ d  ⊢ (pderiv i) H = 0 ∨ 2 * n + (l + 1 - 1) < d
    · right; /-> ⊢ 2 * n + (l + 1 - 1) < d -/ omega
  have step {n l H n' l' K} (a : Harm l H) (b : Harm l' K) (g : Good (2 * (n + 1) + l) (2 * n' + l' + 1)) :
      P (n + 1) l H n' K := by
    have r := hB.rel (rad n * H) (rad n' * K)
    --> r : 2 * (B (sq3 * (rad n * H))) (rad n' * K) = (B (rad n * H)) (eul (rad n' * K)) - (B (eul (rad n * H))) (rad n' * K) + 2 * h * (B (rad n * H)) (rad n' * K) + 2 * ∑ i, (B (X i * (rad n * H))) ((pderiv i) (rad n' * K))
    have eu (n) {l H} (a : Harm l H) : eul (rad n * H) = (2 * n + l : ℝ) • (rad n * H) := by
      have : (rad n).IsHomogeneous (2 * n) := (homogeneousSubmodule _ _ _).smul_mem _ (sq3_hom.pow n)
      rw [eul, (this.mul a.1).sum_X_mul_pderiv, ← Nat.cast_smul_eq_nsmul ℝ]; push_cast; /-> ⊢ (2 * ↑n + ↑l) • (rad n * H) = (2 * ↑n + ↑l) • (rad n * H) -/ rfl
    have a1 (i) : Deg (2 * (n + 1) + l) n (l + 1) (up l i H) := ⟨a.up i, .inr (by omega)⟩
    have b1 (i) : Deg (2 * n' + l' + 1) (n' - 1) (l' + 1) ((if n' = 0 then 0 else 1 : ℝ) • up l' i K) :=
      ⟨(b.up i).smul _, by split_ifs; simp; right; /-> i : Fin 3;  h✝ : ¬n' = 0  ⊢ 2 * (n' - 1) + (l' + 1) < 2 * n' + l' + 1 -/ omega⟩
    have e0 := g (n := n) (n' := n') ⟨a, .inr (by omega)⟩ ⟨b, .inr (by omega)⟩
    --> e0 : P n l H n' K
    have e1 (i) := g (a1 i) (b1 i)
    --> e1 : ∀ (i : Fin 3), P n (l + 1) (up l i H) (n' - 1) ((if n' = 0 then 0 else 1) • up l' i K)
    have e2 (i) := g (a1 i) (dpd n' i b (by omega))
    --> e2 : ∀ (i : Fin 3), P n (l + 1) (up l i H) n' ((pderiv i) K)
    have e3 (i) := g (dpd (n + 1) i a le_rfl) (b1 i)
    --> e3 : ∀ (i : Fin 3), P (n + 1) (l - 1) ((pderiv i) H) (n' - 1) ((if n' = 0 then 0 else 1) • up l' i K)
    have e4 (i) := g (dpd (n + 1) i a le_rfl) (dpd n' i b (by omega))
    --> e4 : ∀ (i : Fin 3), P (n + 1) (l - 1) ((pderiv i) H) n' ((pderiv i) K)
    simp only [P] at e0 e1 e2 e3 e4 ⊢
    --> e0 : (B (rad n * H)) (rad n' * K) = c * cl l * FF h lam n n' l * (N H) K
    --> e1 : ∀ (i : Fin 3), (B (rad n * up l i H)) (rad (n' - 1) * (if n' = 0 then 0 else 1) • up l' i K) = c * cl (l + 1) * FF h lam n (n' - 1) (l + 1) * (N (up l i H)) …
    --> e2 : ∀ (i : Fin 3), (B (rad n * up l i H)) (rad n' * (pderiv i) K) = c * cl (l + 1) * FF h lam n n' (l + 1) * (N (up l i H)) ((pderiv i) K)
    --> e3 : ∀ (i : Fin 3), (B (rad (n + 1) * (pderiv i) H)) (rad (n' - 1) * (if n' = 0 then 0 else 1) • up l' i K) = c * cl (l - 1) * FF h lam (n + 1) (n' - 1) (l - 1) * (N ((pderiv i) H)) …
    --> e4 : ∀ (i : Fin 3), (B (rad (n + 1) * (pderiv i) H)) (rad n' * (pderiv i) K) = c * cl (l - 1) * FF h lam (n + 1) n' (l - 1) * (N ((pderiv i) H)) ((pderiv i) K)
    --> ⊢ (B (rad (n + 1) * H)) (rad n' * K) = c * cl l * FF h lam (n + 1) n' l * (N H) K
    rw [← mul_assoc sq3, sq3_rad, smul_mul_assoc, eu n a, eu n' b] at r
    --> r : 2 * (B ((-2 * (↑n + 1)) • (rad (n + 1) * H))) (rad n' * K) = (B (rad n * H)) ((2 * ↑n' + ↑l') • (rad n' * K)) - (B ((2 * ↑n + ↑l) • (rad n * H))) (rad n' * K) + … + …
    simp only [X_rad n l, pd_rad n' l', map_sub, map_smul, LinearMap.sub_apply, LinearMap.smul_apply, e0, e1, e2, e3, e4,
      smul_eq_mul, sum_sub_distrib, ← mul_sum, hN.dd a, hN.ud b, hN.du a, hN.uu a b] at r
    apply mul_left_cancel₀ (a := (-4 * (n + 1) : ℝ)) (by positivity)
    --> ⊢ -4 * (↑n + 1) * (B (rad (n + 1) * H)) (rad n' * K) = -4 * (↑n + 1) * (c * cl l * FF h lam (n + 1) n' l * (N H) K)
    rw [show ∀ x : ℝ, -4 * (n + 1) * x = 2 * (-2 * (n + 1) * x) by intro; ring, r]
    by_cases e : l' = l
    swap; /-> e : ¬l' = l  ⊢ (long) -/ · simp [hN.orth a b (Ne.symm e)]
    --> e : l' = l  ⊢ (long)
    subst e
    --> a : Harm l' H;  g : Good (2 * (n + 1) + l') (2 * n' + l' + 1)
    --> a1 : ∀ (i : Fin 3), Deg (2 * (n + 1) + l') n (l' + 1) (up l' i H)
    --> e0 : (B (rad n * H)) (rad n' * K) = c * cl l' * FF h lam n n' l' * (N H) K
    --> e1 : ∀ (i : Fin 3), (B (rad n * up l' i H)) … = c * cl (l' + 1) * FF h lam n (n' - 1) (l' + 1) * (N (up l' i H)) …
    --> e2 : ∀ (i : Fin 3), (B (rad n * up l' i H)) (rad n' * (pderiv i) K) = c * cl (l' + 1) * FF h lam n n' (l' + 1) * (N (up l' i H)) ((pderiv i) K)
    --> e3 : ∀ (i : Fin 3), … = c * cl (l' - 1) * FF h lam (n + 1) (n' - 1) (l' - 1) * …
    --> e4 : ∀ (i : Fin 3), … = c * cl (l' - 1) * FF h lam (n + 1) n' (l' - 1) * (N ((pderiv i) H)) ((pderiv i) K)
    --> ⊢ (long)
    have f := FF_rec h leg n n' l'
    --> f : (((2 * ↑l' + 1) * (2 * (↑n + 1) * FF h lam (n + 1) n' l' + (↑n' - ↑n + h) * FF h lam n n' l') - if n' = 0 then 0 else 2 * (↑l' + 1) ^ 2 * FF h lam n (n' - 1) (l' + 1)) - if l' = 0 then 0 else (↑n + 1) * (2 * ↑l' + 1 + 2 * ↑n') * FF h lam (n + 1) n' (l' - 1)) = 0
    --> ⊢ (long)
    rcases l' with _ | l
    --> b : Harm 0 K
    --> b1 : ∀ (i : Fin 3), Deg (2 * n' + 0 + 1) (n' - 1) (0 + 1) ((if n' = 0 then 0 else 1) • up 0 i K)
    --> a : Harm 0 H;  g : Good (2 * (n + 1) + 0) (2 * n' + 0 + 1)
    --> a1 : ∀ (i : Fin 3), Deg (2 * (n + 1) + 0) n (0 + 1) (up 0 i H)
    --> e0 : (B (rad n * H)) (rad n' * K) = c * cl 0 * FF h lam n n' 0 * (N H) K
    --> e1 : ∀ (i : Fin 3), (B (rad n * up 0 i H)) (rad (n' - 1) * (if n' = 0 then 0 else 1) • up 0 i K) = c * cl (0 + 1) * FF h lam n (n' - 1) (0 + 1) * (N (up 0 i H)) ((if n' = 0 then 0 else 1) • up 0 i K)
    --> e2 : ∀ (i : Fin 3), (B (rad n * up 0 i H)) (rad n' * (pderiv i) K) = c * cl (0 + 1) * FF h lam n n' (0 + 1) * (N (up 0 i H)) ((pderiv i) K)
    --> e3 : ∀ (i : Fin 3), (B (rad (n + 1) * (pderiv i) H)) (rad (n' - 1) * (if n' = 0 then 0 else 1) • up 0 i K) = c * cl (0 - 1) * FF h lam (n + 1) (n' - 1) (0 - 1) * (N ((pderiv i) H)) ((if n' = 0 then 0 else 1) • up 0 i K)
    --> e4 : ∀ (i : Fin 3), … = c * cl (0 - 1) * FF h lam (n + 1) n' (0 - 1) * (N ((pderiv i) H)) ((pderiv i) K)
    --> f : (((2 * ↑0 + 1) * (2 * (↑n + 1) * FF h lam (n + 1) n' 0 + (↑n' - ↑n + h) * FF h lam n n' 0) - if n' = 0 then 0 else 2 * (↑0 + 1) ^ 2 * FF h lam n (n' - 1) (0 + 1)) - if 0 = 0 then 0 else (↑n + 1) * (2 * ↑0 + 1 + 2 * ↑n') * FF h lam (n + 1) n' (0 - 1)) = 0
    --> ⊢ (long)
    · simp only [cl_succ, if_true] at f ⊢
      --> f : ((2 * ↑0 + 1) * (2 * (↑n + 1) * FF h lam (n + 1) n' 0 + (↑n' - ↑n + h) * FF h lam n n' 0) - if n' = 0 then 0 else 2 * (↑0 + 1) ^ 2 * FF h lam n (n' - 1) (0 + 1)) - 0 = 0
      --> ⊢ (long)
      split_ifs at f ⊢ <;> push_cast at f ⊢ <;> linear_combination (2 * c * cl 0 * N H K) * f
    --> b : Harm (l + 1) K
    --> b1 : ∀ (i : Fin 3), Deg (2 * n' + (l + 1) + 1) (n' - 1) (l + 1 + 1) ((if n' = 0 then 0 else 1) • up (l + 1) i K)
    --> a : Harm (l + 1) H;  g : Good (2 * (n + 1) + (l + 1)) (2 * n' + (l + 1) + 1)
    --> a1 : ∀ (i : Fin 3), Deg (2 * (n + 1) + (l + 1)) n (l + 1 + 1) (up (l + 1) i H)
    --> e0 : (B (rad n * H)) (rad n' * K) = c * cl (l + 1) * FF h lam n n' (l + 1) * (N H) K
    --> e1 : ∀ (i : Fin 3), (B (rad n * up (l + 1) i H)) (rad (n' - 1) * (if n' = 0 then 0 else 1) • up (l + 1) i K) = c * cl (l + 1 + 1) * FF h lam n (n' - 1) (l + 1 + 1) * (N (up (l + 1) i H)) ((if n' = 0 then 0 else 1) • up (l + 1) i K)
    --> e2 : ∀ (i : Fin 3), (B (rad n * up (l + 1) i H)) (rad n' * (pderiv i) K) = c * cl (l + 1 + 1) * FF h lam n n' (l + 1 + 1) * (N (up (l + 1) i H)) ((pderiv i) K)
    --> e3 : ∀ (i : Fin 3), (B (rad (n + 1) * (pderiv i) H)) (rad (n' - 1) * (if n' = 0 then 0 else 1) • up (l + 1) i K) = c * cl (l + 1 - 1) * FF h lam (n + 1) (n' - 1) (l + 1 - 1) * (N ((pderiv i) H)) ((if n' = 0 then 0 else 1) • up (l + 1) i K)
    --> e4 : ∀ (i : Fin 3), … = c * cl (l + 1 - 1) * FF h lam (n + 1) n' (l + 1 - 1) * (N ((pderiv i) H)) ((pderiv i) K)
    --> f : (((2 * ↑(l + 1) + 1) * (2 * (↑n + 1) * FF h lam (n + 1) n' (l + 1) + (↑n' - ↑n + h) * FF h lam n n' (l + 1)) - if n' = 0 then 0 else 2 * (↑(l + 1) + 1) ^ 2 * FF h lam n (n' - 1) (l + 1 + 1)) - if l + 1 = 0 then 0 else (↑n + 1) * (2 * ↑(l + 1) + 1 + 2 * ↑n') * FF h lam (n + 1) n' (l + 1 - 1)) = 0
    --> ⊢ (long)
    · simp only [cl_succ, Nat.add_sub_cancel, if_neg l.succ_ne_zero] at f ⊢
      --> f : … - … * FF h lam (n + 1) n' l = 0  ⊢ (long)
      split_ifs at f ⊢ <;> push_cast at f ⊢ <;>
        linear_combination (norm := (field_simp; ring)) (4 * (l + 1) * c * cl l * N H K / (2 * l + 3) ^ 2) * f
  have triv {n l H n' K} (z : H = 0 ∨ K = 0) : P n l H n' K := by rcases z with rfl | rfl <;> simp [P]
  suffices ∀ d' d, Good d d' from fun n n' l l' H K a b =>
    this _ _ ⟨a, .inr (Nat.lt_succ_self _)⟩ ⟨b, .inr (Nat.lt_succ_self _)⟩
  --> ⊢ ∀ (d' d : ℕ), Good d d'
  intro d'
  --> d' : ℕ  ⊢ ∀ (d : ℕ), Good d d'
  induction d' with
  --> ⊢ ∀ (d : ℕ), Good d 0
  | zero => exact fun d _ _ _ _ _ _ _ b => triv (.inr (by simpa using b.2))
  | succ d' ih' =>
  --> ih' : ∀ (d : ℕ), Good d d'  ⊢ ∀ (d : ℕ), Good d (d' + 1)
  intro d
  --> d : ℕ
  induction d with
  --> ⊢ Good 0 (d' + 1)
  | zero => exact fun a _ => triv (.inl (by simpa using a.2))
  | succ d ih =>
  --> ih : Good d (d' + 1)  ⊢ Good (d + 1) (d' + 1)
  rintro n l H n' l' K ⟨a, z | da⟩ ⟨b, z' | db⟩
  --> hB : Coll h a✝ c B;  hl : ∀ (l : ℕ), lam 0 l = a✝ ^ l;  n l : ℕ;  H : Poly;  n' l' : ℕ;  K : Poly
  --> a : Harm l H;  z : H = 0;  b : Harm l' K;  z' : K = 0  ⊢ P n l H n' K
  iterate 3 exact triv (by tauto)
  --> hB : Coll h a✝ c B;  hl : ∀ (l : ℕ), lam 0 l = a✝ ^ l;  n l : ℕ;  H : Poly;  n' l' : ℕ;  K : Poly
  --> a : Harm l H;  da : 2 * n + l < d + 1;  b : Harm l' K;  db : 2 * n' + l' < d' + 1  ⊢ P n l H n' K
  rcases n with _ | n
  swap; /-> da : 2 * (n + 1) + l < d + 1  ⊢ P (n + 1) l H n' K -/ · exact step a b fun x y => ih ⟨x.1, x.2.imp id (by omega)⟩ ⟨y.1, y.2.imp id (by omega)⟩
  --> da : 2 * 0 + l < d + 1  ⊢ P 0 l H n' K
  rcases n' with _ | n'
  swap
  --> db : 2 * (n' + 1) + l' < d' + 1  ⊢ P 0 l H (n' + 1) K
  · exact sym b a (step b a fun x y => sym y.1 x.1 (ih' _ y ⟨x.1, x.2.imp id (by omega)⟩))
  --> db : 2 * 0 + l' < d' + 1  ⊢ P 0 l H 0 K
  simp only [P, rad_zero, one_mul]
  --> ⊢ (B H) K = c * cl l * FF h lam 0 0 l * (N H) K
  rcases l' with _ | l'
  --> b : Harm 0 K;  db : 2 * 0 + 0 < d' + 1
  · obtain ⟨y, rfl⟩ := b.const
    --> y : ℝ;  b : Harm 0 (y • 1)  ⊢ (B H) (y • 1) = c * cl l * FF h lam 0 0 l * (N H) (y • 1)
    rcases l with _ | l
    --> a : Harm 0 H;  da : 2 * 0 + 0 < d + 1  ⊢ (B H) (y • 1) = c * cl 0 * FF h lam 0 0 0 * (N H) (y • 1)
    · obtain ⟨x, rfl⟩ := a.const
      --> x : ℝ;  a : Harm 0 (x • 1)  ⊢ (B (x • 1)) (y • 1) = c * cl 0 * FF h lam 0 0 0 * (N (x • 1)) (y • 1)
      simp [hB.one, hN.one, FF, ph, wc, hl]; /-> ⊢ y * (x * c) = c * (y * x) -/ ring
    --> a : Harm (l + 1) H;  da : 2 * 0 + (l + 1) < d + 1
    --> ⊢ (B H) (y • 1) = c * cl (l + 1) * FF h lam 0 0 (l + 1) * (N H) (y • 1)
    · simp [hB.zero l H a, hN.coll.zero l H a]
  --> b : Harm (l' + 1) K;  db : 2 * 0 + (l' + 1) < d' + 1
  · have r := hB.base H l' K b
    --> r : (↑l' + 1) * (B H) K = ∑ i, (a✝ * (B ((pderiv i) H)) ((pderiv i) K) + (2 * a✝ - 1) * (B (X i * H)) ((pderiv i) K))
    have e1 (i) := ih' _ (dpd 0 i a le_rfl) (dpd 0 i b (by omega))
    --> e1 : ∀ (i : Fin 3), P 0 (l - 1) ((pderiv i) H) 0 ((pderiv i) K)
    have e2 (i) := ih' _ (dpd 1 i a le_rfl) (dpd 0 i b (by omega))
    --> e2 : ∀ (i : Fin 3), P 1 (l - 1) ((pderiv i) H) 0 ((pderiv i) K)
    have e3 (i) := ih' _ (n := 0) ⟨a.up i, .inr (Nat.lt_succ_self _)⟩ (dpd 0 i b (by omega))
    --> e3 : ∀ (i : Fin 3), P 0 (l + 1) (up l i H) 0 ((pderiv i) K)
    have x (i) := X_rad 0 l i H
    --> x : ∀ (i : Fin 3), X i * (rad 0 * H) = rad 0 * up l i H - (2 * (↑0 + 1) / (2 * ↑l + 1)) • (rad (0 + 1) * (pderiv i) H)
    simp only [P, rad_zero, one_mul, zero_add] at e1 e2 e3 x
    --> e1 : ∀ (i : Fin 3), (B ((pderiv i) H)) ((pderiv i) K) = c * cl (l - 1) * FF h lam 0 0 (l - 1) * (N ((pderiv i) H)) ((pderiv i) K)
    --> e2 : ∀ (i : Fin 3), (B (rad 1 * (pderiv i) H)) ((pderiv i) K) = c * cl (l - 1) * FF h lam 1 0 (l - 1) * (N ((pderiv i) H)) ((pderiv i) K)
    --> e3 : ∀ (i : Fin 3), (B (up l i H)) ((pderiv i) K) = c * cl (l + 1) * FF h lam 0 0 (l + 1) * (N (up l i H)) ((pderiv i) K)
    --> x : ∀ (i : Fin 3), X i * H = up l i H - (2 * (↑0 + 1) / (2 * ↑l + 1)) • (rad 1 * (pderiv i) H)
    simp only [x, map_sub, map_smul, LinearMap.sub_apply, LinearMap.smul_apply, e1, e2, e3,
      smul_eq_mul, sum_sub_distrib, sum_add_distrib, ← mul_sum, hN.dd a, hN.ud b] at r
    --> r : (↑l' + 1) * (B H) K = a✝ * (c * cl (l - 1) * FF h lam 0 0 (l - 1) * (↑l * (N H) K)) + (2 * a✝ - 1) * (c * cl (l + 1) * FF h lam 0 0 (l + 1) * 0 - 2 * (↑0 + 1) / (2 * ↑l + 1) * (c * cl (l - 1) * FF h lam 1 0 (l - 1) * (↑l * (N H) K)))
    apply mul_left_cancel₀ (a := (l' + 1 : ℝ)) (by positivity)
    --> ⊢ (↑l' + 1) * (B H) K = (↑l' + 1) * (c * cl l * FF h lam 0 0 l * (N H) K)
    rw [r]
    --> ⊢ a✝ * (c * cl (l - 1) * FF h lam 0 0 (l - 1) * (↑l * (N H) K)) + (2 * a✝ - 1) * (c * cl (l + 1) * FF h lam 0 0 (l + 1) * 0 - 2 * (↑0 + 1) / (2 * ↑l + 1) * (c * cl (l - 1) * FF h lam 1 0 (l - 1) * (↑l * (N H) K))) = …
    by_cases e : l = l' + 1
    swap; /-> e : ¬l = l' + 1 -/ · simp [hN.orth a b e]
    --> e : l = l' + 1
    subst e
    --> a : Harm (l' + 1) H;  da : 2 * 0 + (l' + 1) < d + 1
    --> e1 : ∀ (i : Fin 3), (B ((pderiv i) H)) ((pderiv i) K) = c * cl (l' + 1 - 1) * FF h lam 0 0 (l' + 1 - 1) * (N ((pderiv i) H)) ((pderiv i) K)
    --> e2 : ∀ (i : Fin 3), … = c * cl (l' + 1 - 1) * FF h lam 1 0 (l' + 1 - 1) * (N ((pderiv i) H)) ((pderiv i) K)
    --> e3 : ∀ (i : Fin 3), (B (up (l' + 1) i H)) ((pderiv i) K) = c * cl (l' + 1 + 1) * FF h lam 0 0 (l' + 1 + 1) * (N (up (l' + 1) i H)) ((pderiv i) K)
    --> x : ∀ (i : Fin 3), X i * H = up (l' + 1) i H - (2 * (↑0 + 1) / (2 * ↑(l' + 1) + 1)) • (rad 1 * (pderiv i) H)
    --> r : (↑l' + 1) * (B H) K = a✝ * (c * cl (l' + 1 - 1) * FF h lam 0 0 (l' + 1 - 1) * (↑(l' + 1) * (N H) K)) + (2 * a✝ - 1) * (c * cl (l' + 1 + 1) * FF h lam 0 0 (l' + 1 + 1) * 0 - 2 * (↑0 + 1) / (2 * ↑(l' + 1) + 1) * (c * cl (l' + 1 - 1) * FF h lam 1 0 (l' + 1 - 1) * (↑(l' + 1) * (N H) K)))
    --> ⊢ a✝ * (c * cl (l' + 1 - 1) * FF h lam 0 0 (l' + 1 - 1) * (↑(l' + 1) * (N H) K)) + (2 * a✝ - 1) * (c * cl (l' + 1 + 1) * FF h lam 0 0 (l' + 1 + 1) * 0 - 2 * (↑0 + 1) / (2 * ↑(l' + 1) + 1) * (c * cl (l' + 1 - 1) * FF h lam 1 0 (l' + 1 - 1) * (↑(l' + 1) * (N H) K))) = (↑l' + 1) * (c * cl (l' + 1) * FF h lam 0 0 (l' + 1) * (N H) K)
    have f := FF_base h _ hl l'
    --> f : (↑l' + 1) * FF h lam 0 0 (l' + 1) = a✝ * (↑l' + 3 / 2) * FF h lam 0 0 l' + (1 - 2 * a✝) * FF h lam 1 0 l'
    simp only [cl_succ, Nat.add_sub_cancel]; push_cast
    --> ⊢ a✝ * (c * cl l' * FF h lam 0 0 l' * ((↑l' + 1) * (N H) K)) + (2 * a✝ - 1) * (c * (cl l' * (2 * (↑l' + 1) / (2 * ↑l' + 3)) * (2 * (↑l' + 1 + 1) / (2 * (↑l' + 1) + 3))) * FF h lam 0 0 (l' + 1 + 1) * 0 - 2 * (0 + 1) / (2 * (↑l' + 1) + 1) * (c * cl l' * FF h lam 1 0 l' * ((↑l' + 1) * (N H) K))) = (↑l' + 1) * (c * (cl l' * (2 * (↑l' + 1) / (2 * ↑l' + 3))) * FF h lam 0 0 (l' + 1) * (N H) K)
    linear_combination (norm := (field_simp; ring)) (-2 * (l' + 1) * c * cl l' * N H K / (2 * l' + 3)) * f

lemma Fock.mat {N : Form} (hN : Fock N) : Mat N N 1 fun n n' l => if n = n' then nrm n l else 0 := by
  simp only [← FF_zero]
  --> ⊢ Mat N N 1 fun n n' l => FF 0 (fun x x_1 => 1) n n' l
  exact hN.coll.mat hN (fun _ _ => by ring) (by simp)

lemma mat_total {N P M G : Form} {h c : ℝ} (hN : Fock N) (p : Coll h 1 c P) (m : Coll h 0 c M)
    (g : Coll h (1 / 2) c G) : Mat N (P + M - (2 : ℝ) • G) c (FF h lamD) := by
  intro n n' l l' H K a b
  --> n n' l l' : ℕ;  H K : Poly;  a : Harm l H;  b : Harm l' K
  --> ⊢ ((P + M - 2 • G) (rad n * H)) (rad n' * K) = c * cl l * FF h lamD n n' l * (N H) K
  simp only [LinearMap.sub_apply, LinearMap.add_apply, LinearMap.smul_apply, FF_lamD, smul_eq_mul]
  --> ⊢ (P (rad n * H)) (rad n' * K) + (M (rad n * H)) (rad n' * K) - 2 * (G (rad n * H)) (rad n' * K) = c * cl l * (FF h (fun x x_1 => 1) n n' l + FF h del n n' l - 2 * FF h gg n n' l) * (N H) K
  rw [p.mat (lam := fun _ _ => 1) hN (fun _ _ => by ring) (by simp) n n' a b, g.mat hN gg_leg gg_zero n n' a b,
    m.mat (lam := del) hN (by simp [Leg, del]) (by simp [del, zero_pow_eq]) n n' a b]
  --> ⊢ c * cl l * FF h (fun x x_1 => 1) n n' l * (N H) K + c * cl l * FF h del n n' l * (N H) K - 2 * (c * cl l * FF h gg n n' l * (N H) K) = …
  ring

lemma burnett_span (p : Poly) : ∃ (H : ℕ → ℕ → Poly) (M0 : ℕ), (∀ n l, Harm l (H n l)) ∧
    ∀ M ≥ M0, p = ∑ l ∈ range M, ∑ n ∈ range M, rad n * H n l := by
  let S := Submodule.span ℝ {p | ∃ n l H, Harm l H ∧ p = rad n * H}
  have mem (n) {l H} (a : Harm l H) : rad n * H ∈ S := Submodule.subset_span ⟨n, l, H, a, rfl⟩
  have : p ∈ S := by
    induction p using poly_ind with
    --> ⊢ 1 ∈ S
    | one => simpa using mem 0 Harm.one
    --> q : Poly;  hp : p ∈ S;  hq : q ∈ S  ⊢ p + q ∈ S
    | add p q hp hq => exact add_mem hp hq
    --> c : ℝ;  hp : p ∈ S  ⊢ c • p ∈ S
    | smul c p hp => exact S.smul_mem c hp
    | mul i p hp =>
      --> i : Fin 3;  hp : p ∈ S  ⊢ X i * p ∈ S
      induction hp using Submodule.span_induction with
      | mem p hp =>
        --> hp : p ∈ {p | ∃ n l H, Harm l H ∧ p = rad n * H}
        obtain ⟨n, l, H, a, rfl⟩ := hp
        --> n l : ℕ;  H : Poly;  a : Harm l H  ⊢ X i * (rad n * H) ∈ S
        rw [X_rad n l]; /-> ⊢ rad n * up l i H - (2 * (↑n + 1) / (2 * ↑l + 1)) • (rad (n + 1) * (pderiv i) H) ∈ S -/ exact sub_mem (mem n (a.up i)) (S.smul_mem _ (mem _ (a.pd i)))
      --> ⊢ X i * 0 ∈ S
      | zero => simp
      --> q : Poly;  hx✝ : p ∈ Submodule.span ℝ {p | ∃ n l H, Harm l H ∧ p = rad n * H}
      --> hy✝ : q ∈ Submodule.span ℝ {p | ∃ n l H, Harm l H ∧ p = rad n * H};  hp : X i * p ∈ S
      --> hq : X i * q ∈ S  ⊢ X i * (p + q) ∈ S
      | add p q _ _ hp hq => rw [mul_add]; /-> ⊢ X i * p + X i * q ∈ S -/ exact add_mem hp hq
      --> c : ℝ;  hx✝ : p ∈ Submodule.span ℝ {p | ∃ n l H, Harm l H ∧ p = rad n * H};  hp : X i * p ∈ S
      --> ⊢ X i * c • p ∈ S
      | smul c p _ hp => rw [mul_smul_comm]; /-> ⊢ c • (X i * p) ∈ S -/ exact S.smul_mem c hp
  induction this using Submodule.span_induction with
  | mem p hp =>
    --> hp : p ∈ {p | ∃ n l H, Harm l H ∧ p = rad n * H}
    obtain ⟨n, l, H, a, rfl⟩ := hp
    --> n l : ℕ;  H : Poly;  a : Harm l H
    --> ⊢ ∃ H_1 M0, (∀ (n l : ℕ), Harm l (H_1 n l)) ∧ ∀ M ≥ M0, rad n * H = ∑ l ∈ range M, ∑ n ∈ range M, rad n * H_1 n l
    refine ⟨fun n' l' => if n' = n then if l' = l then H else 0 else 0, n + l + 1, ?_, fun M hM => ?_⟩
    --> ⊢ ∀ (n_1 l_1 : ℕ), Harm l_1 ((fun n' l' => if n' = n then if l' = l then H else 0 else 0) n_1 l_1)
    · intro n' l'; dsimp only; /-> n' l' : ℕ  ⊢ Harm l' (if n' = n then if l' = l then H else 0 else 0) -/ split_ifs <;> simp [*, Harm.zero]
    --> M : ℕ;  hM : M ≥ n + l + 1
    --> ⊢ rad n * H = ∑ l_1 ∈ range M, ∑ n_1 ∈ range M, rad n_1 * (fun n' l' => if n' = n then if l' = l then H else 0 else 0) n_1 l_1
    · simp [show n < M by omega, show l < M by omega]
  --> ⊢ ∃ H M0, (∀ (n l : ℕ), Harm l (H n l)) ∧ ∀ M ≥ M0, 0 = ∑ l ∈ range M, ∑ n ∈ range M, rad n * H n l
  | zero => exact ⟨0, 0, fun _ _ => Harm.zero, by simp⟩
  | add p q _ _ hp hq =>
    --> q : Poly;  hx✝ : p ∈ Submodule.span ℝ {p | ∃ n l H, Harm l H ∧ p = rad n * H}
    --> hy✝ : q ∈ Submodule.span ℝ {p | ∃ n l H, Harm l H ∧ p = rad n * H}
    --> hp : ∃ H M0, (∀ (n l : ℕ), Harm l (H n l)) ∧ ∀ M ≥ M0, p = ∑ l ∈ range M, ∑ n ∈ range M, rad n * H n l
    --> hq : ∃ H M0, (∀ (n l : ℕ), Harm l (H n l)) ∧ ∀ M ≥ M0, q = ∑ l ∈ range M, ∑ n ∈ range M, rad n * H n l
    --> ⊢ ∃ H M0, (∀ (n l : ℕ), Harm l (H n l)) ∧ ∀ M ≥ M0, p + q = ∑ l ∈ range M, ∑ n ∈ range M, rad n * H n l
    obtain ⟨H, A, a, e⟩ := hp
    --> H : ℕ → ℕ → Poly;  A : ℕ;  a : ∀ (n l : ℕ), Harm l (H n l)
    --> e : ∀ M ≥ A, p = ∑ l ∈ range M, ∑ n ∈ range M, rad n * H n l
    obtain ⟨K, B, b, f⟩ := hq
    --> K : ℕ → ℕ → Poly;  B : ℕ;  b : ∀ (n l : ℕ), Harm l (K n l)
    --> f : ∀ M ≥ B, q = ∑ l ∈ range M, ∑ n ∈ range M, rad n * K n l
    refine ⟨H + K, A + B, fun n l => (a n l).add (b n l), fun M hM => ?_⟩
    --> M : ℕ;  hM : M ≥ A + B  ⊢ p + q = ∑ l ∈ range M, ∑ n ∈ range M, rad n * (H + K) n l
    simp [mul_add, sum_add_distrib, ← e M (by omega), ← f M (by omega)]
  | smul c p _ hp =>
    --> c : ℝ;  hx✝ : p ∈ Submodule.span ℝ {p | ∃ n l H, Harm l H ∧ p = rad n * H}
    --> hp : ∃ H M0, (∀ (n l : ℕ), Harm l (H n l)) ∧ ∀ M ≥ M0, p = ∑ l ∈ range M, ∑ n ∈ range M, rad n * H n l
    --> ⊢ ∃ H M0, (∀ (n l : ℕ), Harm l (H n l)) ∧ ∀ M ≥ M0, c • p = ∑ l ∈ range M, ∑ n ∈ range M, rad n * H n l
    obtain ⟨H, A, a, e⟩ := hp
    --> H : ℕ → ℕ → Poly;  A : ℕ;  a : ∀ (n l : ℕ), Harm l (H n l)
    --> e : ∀ M ≥ A, p = ∑ l ∈ range M, ∑ n ∈ range M, rad n * H n l
    exact ⟨c • H, A, fun n l => (a n l).smul c, fun M hM => by simp [← smul_sum, ← e M hM]⟩

lemma Fock.gram {N : Form} (hN : Fock N) (M : ℕ) (H : ℕ → Poly) : ∃ (m : ℕ) (x : Fin m → ℕ → ℝ),
    (∀ k, ∀ n ≥ M, x k n = 0) ∧ ∀ n ∈ range M, ∀ n' ∈ range M, N (H n) (H n') = ∑ k, x k n * x k n' := by
  have : (Matrix.of fun i j : Fin M => N (H i) (H j)).PosSemidef := by
    refine .of_dotProduct_mulVec_nonneg (by ext i j; simp [hN.symm (H i)]) fun x => ?_
    --> x : Fin M → ℝ  ⊢ 0 ≤ star x ⬝ᵥ (Matrix.of fun i j => (N (H ↑i)) (H ↑j)).mulVec x
    refine (hN.nonneg (∑ i, x i • H i)).trans_eq ?_
    --> ⊢ (N (∑ i, x i • H ↑i)) (∑ i, x i • H ↑i) = star x ⬝ᵥ (Matrix.of fun i j => (N (H ↑i)) (H ↑j)).mulVec x
    simp [dotProduct, Matrix.mulVec]
    --> ⊢ ∑ x_1, x x_1 * ∑ x_2, x x_2 * (N (H ↑x_2)) (H ↑x_1) = ∑ i, x i * ∑ i_1, (N (H ↑i)) (H ↑i_1) * x i_1
    refine sum_congr rfl fun i _ => ?_
    --> i : Fin M;  x✝ : i ∈ univ
    --> ⊢ x i * ∑ x_1, x x_1 * (N (H ↑x_1)) (H ↑i) = x i * ∑ i_1, (N (H ↑i)) (H ↑i_1) * x i_1
    congr 1; /-> ⊢ ∑ x_1, x x_1 * (N (H ↑x_1)) (H ↑i) = ∑ i_1, (N (H ↑i)) (H ↑i_1) * x i_1 -/ exact sum_congr rfl fun j _ => by rw [hN.symm, mul_comm]
  obtain ⟨m, v, e⟩ := Matrix.posSemidef_iff_eq_sum_vecMulVec.1 this
  --> m : ℕ;  v : Fin m → Fin M → ℝ
  --> e : (Matrix.of fun i j => (N (H ↑i)) (H ↑j)) = ∑ i, Matrix.vecMulVec (v i) (star (v i))
  refine ⟨m, fun k n => if h : n < M then v k ⟨n, h⟩ else 0, fun k n hn => dif_neg (by omega), fun n hn n' hn' => ?_⟩
  --> n : ℕ;  hn : n ∈ range M;  n' : ℕ;  hn' : n' ∈ range M
  --> ⊢ (N (H n)) (H n') = ∑ k, (fun k n => if h : n < M then v k ⟨n, h⟩ else 0) k n * (fun k n => if h : n < M then v k ⟨n, h⟩ else 0) k n'
  rw [mem_range] at hn hn'
  --> hn : n < M;  hn' : n' < M
  simpa [hn, hn', Matrix.sum_apply, Matrix.vecMulVec_apply] using congrFun₂ e ⟨n, hn⟩ ⟨n', hn'⟩

/-- The claim, for polynomials in the Fock representation. -/
def PolyClaim (N D : Form) (b : ℝ) : Prop :=
  ∀ p, N 1 p = 0 → (∀ i, N (X i) p = 0) → N sq3 p = 0 → b * N p p ≤ D p p

lemma rad_one : rad 1 = (-1 / 2 : ℝ) • sq3 := by simp [rad]

theorem polyClaim_of {N D : Form} {h b c : ℝ} (hN : Fock N) (hD : Mat N D c (FF h lamD)) (hc : 0 < c)
    (sec : ∀ l, Sector h b l (2 - l)) : PolyClaim N D (c * b) := by
  intro p c0 c1 c2
  --> p : Poly;  c0 : (N 1) p = 0;  c1 : ∀ (i : Fin 3), (N (X i)) p = 0;  c2 : (N sq3) p = 0
  --> ⊢ c * b * (N p) p ≤ (D p) p
  obtain ⟨H, M, a, e⟩ := burnett_span p
  --> H : ℕ → ℕ → Poly;  M : ℕ;  a : ∀ (n l : ℕ), Harm l (H n l)
  --> e : ∀ M_1 ≥ M, p = ∑ l ∈ range M_1, ∑ n ∈ range M_1, rad n * H n l
  replace e := e M le_rfl
  --> e : p = ∑ l ∈ range M, ∑ n ∈ range M, rad n * H n l
  have val {B c F} (hB : Mat N B c F) (n l) (hl : l ∈ range M) : B (rad n * H n l) p =
      c * cl l * ∑ n' ∈ range M, F n n' l * N (H n l) (H n' l) := by
    rw [e, map_sum, sum_eq_single_of_mem l hl]
    --> ⊢ (B (rad n * H n l)) (∑ n ∈ range M, rad n * H n l) = …
    · simp only [map_sum, hB _ _ (a _ _) (a _ _), mul_sum, mul_assoc]
    --> ⊢ ∀ b ∈ range M, b ≠ l → (B (rad n * H n l)) (∑ n ∈ range M, rad n * H n b) = 0
    · intro l' _ ne
      --> l' : ℕ;  a✝ : l' ∈ range M;  ne : l' ≠ l  ⊢ (B (rad n * H n l)) (∑ n ∈ range M, rad n * H n l') = 0
      simp [hB _ _ (a _ _) (a _ _), hN.orth (a _ _) (a _ _) ne.symm]
  have tot {B c F} (hB : Mat N B c F) : B p p =
      ∑ l ∈ range M, c * cl l * ∑ n ∈ range M, ∑ n' ∈ range M, F n n' l * N (H n l) (H n' l) := by
    nth_rw 1 [e]; simp only [map_sum, LinearMap.sum_apply]
    --> ⊢ ∑ x ∈ range M, ∑ d ∈ range M, (B (rad d * H d x)) p = …
    exact sum_congr rfl fun l hl => by simp only [val hB _ l hl, ← mul_sum]
  rw [tot hN.mat, tot hD, mul_sum]
  --> ⊢ ∑ i ∈ range M, c * b * (1 * cl i * ∑ n ∈ range M, ∑ n' ∈ range M, (if n = n' then nrm n i else 0) * (N (H n i)) (H n' i)) ≤ ∑ l ∈ range M, c * cl l * ∑ n ∈ range M, ∑ n' ∈ range M, FF h lamD n n' l * (N (H n l)) (H n' l)
  refine sum_le_sum fun l hl => ?_
  --> l : ℕ;  hl : l ∈ range M
  --> ⊢ c * b * (1 * cl l * ∑ n ∈ range M, ∑ n' ∈ range M, (if n = n' then nrm n l else 0) * (N (H n l)) (H n' l)) ≤ …
  obtain ⟨m, x, x0, hx⟩ := hN.gram M (H · l)
  --> m : ℕ;  x : Fin m → ℕ → ℝ;  x0 : ∀ (k : Fin m), ∀ n ≥ M, x k n = 0
  --> hx : ∀ n ∈ range M, ∀ n' ∈ range M, (N (H n l)) (H n' l) = ∑ k, x k n * x k n'
  have low (k n) (hn : n < 2 - l) : x k n = 0 := by
    by_cases hM : n ∈ range M
    swap; /-> hM : n ∉ range M -/ · exact x0 k n (by simpa using hM)
    --> hM : n ∈ range M
    have z : N (rad n * H n l) p = 0 := by
      obtain ⟨rfl, rfl⟩ | ⟨rfl, rfl⟩ | ⟨rfl, rfl⟩ : (n = 0 ∧ l = 0) ∨ (n = 1 ∧ l = 0) ∨ (n = 0 ∧ l = 1) := by omega
      --> ⊢ (N (rad 0 * H 0 0)) p = 0
      · obtain ⟨t, e⟩ := (a 0 0).const; /-> t : ℝ;  e : H 0 0 = t • 1 -/ simp [e, c0]
      --> ⊢ (N (rad 1 * H 1 0)) p = 0
      · obtain ⟨t, e⟩ := (a 1 0).const; /-> t : ℝ;  e : H 1 0 = t • 1 -/ simp [e, c2, rad_one]
      --> ⊢ (N (rad 0 * H 0 1)) p = 0
      · choose t e using fun i => ((a 0 1).pd i).const
        --> t : Fin 3 → ℝ;  e : ∀ (i : Fin 3), (pderiv i) (H 0 1) = t i • 1
        have := (a 0 1).eul
        --> this : eul (H 0 1) = ↑1 • H 0 1
        rw [Nat.cast_one, one_smul] at this
        --> this : eul (H 0 1) = H 0 1
        rw [← this]; /-> ⊢ (N (rad 0 * eul (H 0 1))) p = 0 -/ simp [eul, e, c1]
    rw [val hN.mat n l hl] at z
    --> z : 1 * cl l * ∑ n' ∈ range M, (if n = n' then nrm n l else 0) * (N (H n l)) (H n' l) = 0
    simp only [ite_mul, zero_mul, sum_ite_eq, if_pos hM] at z
    --> z : 1 * cl l * (nrm n l * (N (H n l)) (H n l)) = 0
    simp [(cl_pos l).ne', (nrm_pos n l).ne', hx n hM n hM] at z
    --> z : ∑ k, x k n * x k n = 0
    exact (sum_mul_self_eq_zero_iff _ _).1 z k (mem_univ k)
  have split (F : ℕ → ℕ → ℝ) : ∑ n ∈ range M, ∑ n' ∈ range M, F n n' * N (H n l) (H n' l) =
      ∑ k, ∑ n ∈ range M, ∑ n' ∈ range M, F n n' * (x k n * x k n') := by
    rw [sum_comm (s := univ)]; refine sum_congr rfl fun n hn => ?_
    --> n : ℕ;  hn : n ∈ range M
    --> ⊢ ∑ n' ∈ range M, F n n' * (N (H n l)) (H n' l) = ∑ x_1, ∑ n' ∈ range M, F n n' * (x x_1 n * x x_1 n')
    rw [sum_comm]; refine sum_congr rfl fun n' hn' => ?_
    --> n' : ℕ;  hn' : n' ∈ range M  ⊢ F n n' * (N (H n l)) (H n' l) = ∑ x_1, F n n' * (x x_1 n * x x_1 n')
    rw [hx n hn n' hn', mul_sum]
  rw [split, split, ← mul_assoc, mul_sum, mul_sum]
  --> ⊢ ∑ i, c * b * (1 * cl l) * ∑ n ∈ range M, ∑ n' ∈ range M, (if n = n' then nrm n l else 0) * (x i n * x i n') ≤ ∑ i, c * cl l * ∑ n ∈ range M, ∑ n' ∈ range M, FF h lamD n n' l * (x i n * x i n')
  refine sum_le_sum fun k _ => ?_
  --> k : Fin m;  x✝ : k ∈ univ
  --> ⊢ c * b * (1 * cl l) * ∑ n ∈ range M, ∑ n' ∈ range M, (if n = n' then nrm n l else 0) * (x k n * x k n') ≤ c * cl l * ∑ n ∈ range M, ∑ n' ∈ range M, FF h lamD n n' l * (x k n * x k n')
  have := cl_pos l
  --> this : 0 < cl l
  grw [← sec l M (x k) (low k)]
  --> ⊢ … ≤ c * cl l * (b * ∑ n ∈ range M, nrm n l * x k n ^ 2)
  simp +contextual only [ite_mul, zero_mul, sum_ite_eq, if_true, ← _root_.sq]
  --> ⊢ c * b * (1 * cl l) * ∑ x_1 ∈ range M, nrm x_1 l * x k x_1 ^ 2 ≤ c * cl l * (b * ∑ x_1 ∈ range M, nrm x_1 l * x k x_1 ^ 2)
  linarith

lemma Mat.radial {N B : Form} {c F} (hB : Mat N B c F) (hN : Fock N) (n n') : B (rad n) (rad n') = c * F n n' 0 := by
  simpa [hN.one] using hB n n' Harm.one Harm.one

theorem PolyClaim.sector {N D : Form} {h b c : ℝ} (hN : Fock N) (hD : Mat N D c (FF h lamD)) (hc : 0 < c)
    (H : PolyClaim N D (c * b)) : Sector h b 0 2 := by
  intro M x hx
  --> M : ℕ;  x : ℕ → ℝ;  hx : ∀ n < 2, x n = 0
  --> ⊢ b * ∑ n ∈ range M, nrm n 0 * x n ^ 2 ≤ ∑ n ∈ range M, ∑ n' ∈ range M, FF h lamD n n' 0 * (x n * x n')
  have z (m) (hm : m < 2) : N (rad m) (∑ n ∈ range M, x n • rad n) = 0 := by simp [hN.mat.radial hN, hx m hm]
  have := H (∑ n ∈ range M, x n • rad n) (by simpa using z 0) (fun i => by
    --> i : Fin 3  ⊢ (N (X i)) (∑ n ∈ range M, x n • rad n) = 0
    have this (n) : N (X i) (rad n) = 0 := by
      simpa [hN.orth (Harm.x i) Harm.one] using hN.mat 0 n (Harm.x i) Harm.one
    simp [this]) (by have := z 1 (by omega); rw [rad_one, map_smul, LinearMap.smul_apply] at this; /-> this : (-1 / 2) • (N sq3) (∑ n ∈ range M, x n • rad n) = 0  ⊢ (N sq3) (∑ n ∈ range M, x n • rad n) = 0 -/ simpa using this)
  --> this : c * b * (N (∑ n ∈ range M, x n • rad n)) (∑ n ∈ range M, x n • rad n) ≤ (D (∑ n ∈ range M, x n • rad n)) (∑ n ∈ range M, x n • rad n)
  refine le_of_mul_le_mul_left ?_ hc
  --> ⊢ c * (b * ∑ n ∈ range M, nrm n 0 * x n ^ 2) ≤ c * …
  convert! this using 1
  --> ⊢ … = c * b * (N (∑ n ∈ range M, x n • rad n)) (∑ n ∈ range M, x n • rad n)
  · simp +contextual [hN.mat.radial hN, mul_sum, -mem_range]
    --> ⊢ ∑ i ∈ range M, c * (b * (nrm i 0 * x i ^ 2)) = ∑ i ∈ range M, c * b * (x i * (x i * nrm i 0))
    exact sum_congr rfl fun _ _ => by ring
  --> ⊢ … = (D (∑ n ∈ range M, x n • rad n)) (∑ n ∈ range M, x n • rad n)
  · simp [hD.radial hN, mul_sum]
    --> ⊢ ∑ x_1 ∈ range M, ∑ i ∈ range M, c * (FF h lamD x_1 i 0 * (x x_1 * x i)) = ∑ x_1 ∈ range M, ∑ i ∈ range M, x x_1 * (x i * (c * FF h lamD i x_1 0))
    exact sum_congr rfl fun _ _ => sum_congr rfl fun _ _ => by rw [FF_symm]; /-> x✝² : x✝³ ∈ range M;  x✝ : x✝¹ ∈ range M  ⊢ c * (FF h lamD x✝¹ x✝³ 0 * (x x✝³ * x x✝¹)) = x x✝³ * (x x✝¹ * (c * FF h lamD x✝¹ x✝³ 0)) -/ ring

/-! ### Hermite polynomials -/
def cr (i : Fin 3) : Module.End ℝ Poly := LinearMap.mulLeft ℝ (X i) - (pderiv i).toLinearMap
lemma cr_apply (i p) : cr i p = X i * p - pderiv i p := rfl
lemma cr_comm (i j) : Commute (cr i) (cr j) := by
  refine LinearMap.ext fun p => ?_
  --> p : Poly  ⊢ (cr i * cr j) p = (cr j * cr i) p
  simp only [Module.End.mul_apply]
  --> ⊢ (cr i) ((cr j) p) = (cr j) ((cr i) p)
  rw [cr_apply, cr_apply, cr_apply, cr_apply]
  --> ⊢ X i * (X j * p - (pderiv j) p) - (pderiv i) (X j * p - (pderiv j) p) = X j * (X i * p - (pderiv i) p) - (pderiv j) (X i * p - (pderiv i) p)
  simp only [map_sub, pd_Xmul, pd_comm i j, eq_comm (a := i)]; /-> ⊢ X i * (X j * p - (pderiv j) p) - ((X j * (pderiv i) p + if j = i then p else 0) - (pderiv j) ((pderiv i) p)) = X j * (X i * p - (pderiv i) p) - ((X i * (pderiv j) p + if j = i then p else 0) - (pderiv j) ((pderiv i) p)) -/ ring
def wick : Poly →ₗ[ℝ] Poly := (basisMonomials _ _).constr ℝ fun d => (cr 0 ^ d 0 * (cr 1 ^ d 1 * cr 2 ^ d 2)) 1
lemma wick_mon (d) : wick (monomial d 1) = (cr 0 ^ d 0 * (cr 1 ^ d 1 * cr 2 ^ d 2)) 1 :=
  (basisMonomials _ _).constr_basis ℝ _ d
@[simp] lemma wick_one : wick 1 = 1 := by simpa using wick_mon 0
lemma wick_X (i p) : wick (X i * p) = X i * wick p - pderiv i (wick p) := by
  have : wick ∘ₗ LinearMap.mulLeft ℝ (X i) = cr i ∘ₗ wick := (basisMonomials _ _).ext fun d => by
    --> d : Fin 3 →₀ ℕ
    --> ⊢ (wick ∘ₗ LinearMap.mulLeft ℝ (X i)) ((basisMonomials (Fin 3) ℝ) d) = (cr i ∘ₗ wick) ((basisMonomials (Fin 3) ℝ) d)
    simp only [LinearMap.comp_apply, coe_basisMonomials, LinearMap.mulLeft_apply, X, monomial_mul, mul_one, wick_mon]
    --> ⊢ (cr 0 ^ ((fun₀ | i => 1) + d) 0 * (cr 1 ^ ((fun₀ | i => 1) + d) 1 * cr 2 ^ ((fun₀ | i => 1) + d) 2)) 1 = (cr i) ((cr 0 ^ d 0 * (cr 1 ^ d 1 * cr 2 ^ d 2)) 1)
    rw [← Module.End.mul_apply]; congr 1
    --> ⊢ cr 0 ^ ((fun₀ | i => 1) + d) 0 * … = cr i * …
    fin_cases i <;> simp [pow_add, mul_assoc, ((cr_comm _ 0).pow_right _).left_comm, ((cr_comm 2 1).pow_right _).left_comm]
  exact LinearMap.congr_fun this p
lemma wick_pd (i p) : wick (pderiv i p) = pderiv i (wick p) := by
  induction p using poly_ind with
  --> ⊢ wick ((pderiv i) 1) = (pderiv i) (wick 1)
  | one => simp
  --> p q : Poly;  hp : wick ((pderiv i) p) = (pderiv i) (wick p)
  --> hq : wick ((pderiv i) q) = (pderiv i) (wick q)
  --> ⊢ wick ((pderiv i) (p + q)) = (pderiv i) (wick (p + q))
  | add p q hp hq => simp [hp, hq]
  --> c : ℝ;  p : Poly;  hp : wick ((pderiv i) p) = (pderiv i) (wick p)
  --> ⊢ wick ((pderiv i) (c • p)) = (pderiv i) (wick (c • p))
  | smul c p hp => simp [hp]
  --> k : Fin 3;  p : Poly;  hp : wick ((pderiv i) p) = (pderiv i) (wick p)
  --> ⊢ wick ((pderiv i) (X k * p)) = (pderiv i) (wick (X k * p))
  | mul k p hp => simp only [pd_Xmul, map_add, map_sub, wick_X, hp, apply_ite wick, map_zero, pd_comm i k]; /-> ⊢ (X k * (pderiv i) (wick p) - (pderiv k) ((pderiv i) (wick p)) + if k = i then wick p else 0) = (X k * (pderiv i) (wick p) + if k = i then wick p else 0) - (pderiv k) ((pderiv i) (wick p)) -/ ring
lemma wick_X' (i p) : X i * wick p = wick (X i * p + pderiv i p) := by simp [wick_X, wick_pd]
lemma wick_surj (p) : ∃ q, wick q = p := by
  change p ∈ LinearMap.range wick
  induction p using poly_ind with
  --> ⊢ 1 ∈ wick.range
  | one => exact ⟨1, wick_one⟩
  --> q : Poly;  hp : p ∈ wick.range;  hq : q ∈ wick.range  ⊢ p + q ∈ wick.range
  | add p q hp hq => exact add_mem hp hq
  --> c : ℝ;  hp : p ∈ wick.range  ⊢ c • p ∈ wick.range
  | smul c p hp => exact Submodule.smul_mem _ c hp
  --> k : Fin 3;  hp : p ∈ wick.range  ⊢ X k * p ∈ wick.range
  | mul k p hp => obtain ⟨q, rfl⟩ := hp; /-> q : Poly  ⊢ X k * wick q ∈ wick.range -/ exact ⟨_, (wick_X' k q).symm⟩
lemma wick_eul (p) : wick (eul p) = eul (wick p) - lap (wick p) := by simp [eul, lap, wick_X, wick_pd]
lemma Harm.wick {l H} (a : Harm l H) : wick H = H := by
  induction l generalizing H with
  --> a : Harm 0 H
  | zero => obtain ⟨c, rfl⟩ := a.const; /-> c : ℝ;  a : Harm 0 (c • 1)  ⊢ BG.wick (c • 1) = c • 1 -/ simp
  | succ l ih =>
    --> ih : ∀ {H : Poly}, Harm l H → BG.wick H = H;  a : Harm (l + 1) H
    have : BG.wick (BG.eul H) = BG.eul H - lap H := by simp [BG.eul, lap, wick_X, ih (a.pd _)]
    rw [a.eul, a.2, sub_zero, map_smul] at this
    --> this : ↑(l + 1) • BG.wick H = ↑(l + 1) • H
    exact smul_right_injective _ (by positivity) this
lemma wick_sq3 (p) : wick (sq3 * p) = sq3 * wick p - (2 : ℝ) • eul (wick p) - (3 : ℝ) • wick p + lap (wick p) := by
  simp only [sq3, eul, lap, Fin.sum_univ_three, add_mul, mul_assoc, map_add, wick_X, map_sub, pd_Xmul, if_true, mul_sub]
  module

end BG
end

/-! ## The dissipation as one integral over centre of mass, relative speed and two directions -/
noncomputable section
namespace BG
open MeasureTheory ProbabilityTheory Real Metric

abbrev Gm : Measure Space := stdGaussian Space
def dens (r : ℝ) : ℝ := exp (-r ^ 2 / 2) / √(2 * π) ^ 3
lemma dens_pos (r) : 0 < dens r := by unfold dens; /-> ⊢ 0 < rexp (-r ^ 2 / 2) / √(2 * π) ^ 3 -/ positivity
@[fun_prop] lemma dens_cont : Continuous dens := by unfold dens; fun_prop

lemma int_gauss {b : ℝ} (hb : 0 < b) : Integrable fun v : Space => exp (-b * ‖v‖ ^ 2) :=
  .of_integral_ne_zero (by rw [GaussianFourier.integral_rexp_neg_mul_sq_norm hb]; positivity)

lemma Gm_eq : Gm = volume.withDensity fun v => ENNReal.ofReal (dens ‖v‖) := by
  have : IsFiniteMeasure (volume.withDensity fun v : Space => ENNReal.ofReal (dens ‖v‖)) := by
    refine isFiniteMeasure_withDensity_ofReal (Integrable.hasFiniteIntegral (Integrable.div_const ?_ _))
    --> ⊢ Integrable (fun v => rexp (-‖v‖ ^ 2 / 2)) ℙ
    convert! int_gauss (b := 1 / 2) (by norm_num) using 3; /-> x✝ : Space  ⊢ -‖x✝‖ ^ 2 / 2 = -(1 / 2) * ‖x✝‖ ^ 2 -/ ring
  refine Measure.ext_of_charFun (funext fun t => ?_)
  --> t : Space  ⊢ charFun Gm t = charFun (ℙ.withDensity fun v => ENNReal.ofReal (dens ‖v‖)) t
  rw [charFun_stdGaussian, charFun_apply, integral_withDensity_eq_integral_toReal_smul (by fun_prop) (by simp)]
  --> ⊢ Complex.exp (-↑‖t‖ ^ 2 / 2) = ∫ (x : Space), (ENNReal.ofReal (dens ‖x‖)).toReal • Complex.exp (↑(inner ℝ x t) * Complex.I) ∂ℙ
  have g := GaussianFourier.integral_cexp_neg_mul_sq_norm_add (V := Space) (b := 1 / 2) (by norm_num) Complex.I t
  --> g : ∫ (v : Space), Complex.exp (-(1 / 2) * ↑‖v‖ ^ 2 + Complex.I * ↑(inner ℝ t v)) = (↑π / (1 / 2)) ^ (↑(Module.finrank ℝ Space) / 2) * Complex.exp (Complex.I ^ 2 * ↑‖t‖ ^ 2 / (4 * (1 / 2)))
  have k : (π / (1 / 2) : ℂ) ^ ((Module.finrank ℝ Space : ℂ) / 2) = ((√(2 * π) ^ 3 : ℝ) : ℂ) := by
    rw [sqrt_eq_rpow, ← rpow_natCast, ← rpow_mul (by positivity), Complex.ofReal_cpow (by positivity)]
    --> ⊢ (↑π / (1 / 2)) ^ (↑(Module.finrank ℝ Space) / 2) = ↑(2 * π) ^ ↑(1 / 2 * ↑3)
    congr 1 <;> simp <;> ring
  have z : ((√(2 * π) ^ 3 : ℝ) : ℂ) ≠ 0 := Complex.ofReal_ne_zero.2 (by positivity)
  rw [k, mul_comm, ← div_eq_iff z, ← integral_div] at g
  --> g : ∫ (a : Space), Complex.exp (-(1 / 2) * ↑‖a‖ ^ 2 + Complex.I * ↑(inner ℝ t a)) / ↑(√(2 * π) ^ 3) = …
  convert! g.symm using 2
  --> ⊢ -↑‖t‖ ^ 2 / 2 = Complex.I ^ 2 * ↑‖t‖ ^ 2 / (4 * (1 / 2))
  · simp; /-> ⊢ -↑‖t‖ ^ 2 / 2 = -↑‖t‖ ^ 2 / (4 * 2⁻¹) -/ ring
  --> ⊢ (fun x => …) = fun a => Complex.exp (-(1 / 2) * ↑‖a‖ ^ 2 + Complex.I * ↑(inner ℝ t a)) / ↑(√(2 * π) ^ 3)
  · ext v
    --> v : Space
    --> ⊢ (ENNReal.ofReal (dens ‖v‖)).toReal • Complex.exp (↑(inner ℝ v t) * Complex.I) = Complex.exp (-(1 / 2) * ↑‖v‖ ^ 2 + Complex.I * ↑(inner ℝ t v)) / ↑(√(2 * π) ^ 3)
    rw [ENNReal.toReal_ofReal (dens_pos _).le, dens, Complex.exp_add, real_inner_comm, Complex.real_smul]
    --> ⊢ ↑(rexp (-‖v‖ ^ 2 / 2) / √(2 * π) ^ 3) * Complex.exp (↑(inner ℝ t v) * Complex.I) = Complex.exp (-(1 / 2) * ↑‖v‖ ^ 2) * Complex.exp (Complex.I * ↑(inner ℝ t v)) / ↑(√(2 * π) ^ 3)
    push_cast; /-> ⊢ Complex.exp (-↑‖v‖ ^ 2 / 2) / ↑√(2 * π) ^ 3 * … = … / ↑√(2 * π) ^ 3 -/ ring_nf

lemma integral_Gm (f : Space → ℝ) : ∫ v, f v ∂Gm = ∫ v, dens ‖v‖ * f v := by
  rw [Gm_eq, integral_withDensity_eq_integral_toReal_smul (by fun_prop) (by simp)]
  --> ⊢ ∫ (x : Space), (ENNReal.ofReal (dens ‖x‖)).toReal • f x ∂ℙ = ∫ (v : Space), dens ‖v‖ * f v
  simp [ENNReal.toReal_ofReal (dens_pos _).le]
lemma mean_eq (f : Space → ℝ) : mean f = ∫ v, f v ∂Gm := by
  rw [integral_Gm, mean, ← integral_div]; congr 1; ext v; unfold dens; /-> v : Space  ⊢ rexp (-‖v‖ ^ 2 / 2) * f v / √(2 * π) ^ 3 = rexp (-‖v‖ ^ 2 / 2) / √(2 * π) ^ 3 * f v -/ ring
lemma int_exp : Integrable (fun v : Space => exp (3 / 8 * ‖v‖ ^ 2)) Gm := by
  rw [Gm_eq, integrable_withDensity_iff (by fun_prop) (by simp)]
  --> ⊢ Integrable (fun x => rexp (3 / 8 * ‖x‖ ^ 2) * (ENNReal.ofReal (dens ‖x‖)).toReal) ℙ
  convert! (int_gauss (b := 1 / 8) (by norm_num)).div_const (√(2 * π) ^ 3) using 2 with v
  --> v : Space
  --> ⊢ rexp (3 / 8 * ‖v‖ ^ 2) * (ENNReal.ofReal (dens ‖v‖)).toReal = rexp (-(1 / 8) * ‖v‖ ^ 2) / √(2 * π) ^ 3
  rw [ENNReal.toReal_ofReal (dens_pos _).le, dens, ← mul_div_assoc, ← exp_add]; /-> ⊢ rexp (3 / 8 * ‖v‖ ^ 2 + -‖v‖ ^ 2 / 2) / √(2 * π) ^ 3 = rexp (-(1 / 8) * ‖v‖ ^ 2) / √(2 * π) ^ 3 -/ ring_nf

lemma moment_norm {s : ℝ} (hs : 0 ≤ s) : ∫ v, ‖v‖ ^ s ∂Gm = √2 ^ s * Gamma (3 / 2 + s / 2) / Gamma (3 / 2) := by
  obtain ⟨K, e⟩ : ∃ K : ℝ, ∀ s : ℝ, 0 ≤ s → ∫ v, ‖v‖ ^ s ∂Gm = √2 ^ s * Gamma (3 / 2 + s / 2) * K := by
    refine ⟨3 * volume.real (ball (0 : Space) 1) / √(2 * π) ^ 3 * (2 ^ (3 / 2 : ℝ) / 2), fun s hs => ?_⟩
    --> hs✝ : 0 ≤ s✝
    --> ⊢ ∫ (v : Space), ‖v‖ ^ s ∂Gm = √2 ^ s * Gamma (3 / 2 + s / 2) * (3 * ℙ.real (ball 0 1) / √(2 * π) ^ 3 * (2 ^ (3 / 2) / 2))
    rw [integral_Gm, integral_fun_norm_addHaar volume fun r => dens r * r ^ s,
      setIntegral_congr_fun (g := fun r => r ^ (2 + s) * exp (-(1 / 2) * r ^ (2 : ℝ)) / √(2 * π) ^ 3) measurableSet_Ioi,
      integral_div, integral_rpow_mul_exp_neg_mul_rpow (by norm_num) (by linarith) (by norm_num)]
    --> ⊢ Module.finrank ℝ Space • ℙ.real (ball 0 1) • ((1 / 2) ^ (-(2 + s + 1) / 2) * (1 / 2) * Gamma ((2 + s + 1) / 2) / √(2 * π) ^ 3) = …
    · rw [neg_div, show (2 + s + 1) / 2 = 3 / 2 + s / 2 by ring, one_div, inv_rpow (by norm_num),
        rpow_neg (by norm_num), inv_inv, rpow_add (by norm_num), rpow_div_two_eq_sqrt s (by norm_num)]
      --> ⊢ Module.finrank ℝ Space • ℙ.real (ball 0 1) • (2 ^ (3 / 2) * √2 ^ s * 2⁻¹ * Gamma (3 / 2 + s / 2) / √(2 * π) ^ 3) = …
      simp only [finrank_euclideanSpace_fin, nsmul_eq_mul, smul_eq_mul]; push_cast; /-> ⊢ 3 * (ℙ.real (ball 0 1) * …) = … -/ ring
    --> ⊢ Set.EqOn (fun y => y ^ (Module.finrank ℝ Space - 1) • (dens y * y ^ s)) (fun r => r ^ (2 + s) * rexp (-(1 / 2) * r ^ 2) / √(2 * π) ^ 3) (Set.Ioi 0)
    · intro r hr
      --> r : ℝ;  hr : r ∈ Set.Ioi 0
      --> ⊢ (fun y => y ^ (Module.finrank ℝ Space - 1) • (dens y * y ^ s)) r = (fun r => r ^ (2 + s) * rexp (-(1 / 2) * r ^ 2) / √(2 * π) ^ 3) r
      simp [rpow_add hr, dens]; /-> ⊢ r ^ 2 * (rexp (-r ^ 2 / 2) / (√2 * √π) ^ 3 * r ^ s) = r ^ 2 * r ^ s * rexp (-(2⁻¹ * r ^ 2)) / (√2 * √π) ^ 3 -/ ring_nf
  have := e 0 le_rfl
  --> this : ∫ (v : Space), ‖v‖ ^ 0 ∂Gm = √2 ^ 0 * Gamma (3 / 2 + 0 / 2) * K
  simp at this
  --> this : 1 = Gamma (3 / 2) * K
  rw [e s hs, eq_div_iff (by positivity), mul_assoc, mul_comm K, ← this, mul_one]

abbrev Sph := sphere (0 : Space) 1
abbrev Rp := Set.Ioi (0 : ℝ)
def sg : Measure Sph := ((volume : Measure Space).toSphere Set.univ)⁻¹ • (volume : Measure Space).toSphere
instance : IsProbabilityMeasure sg := …  -- left out, as it's much like another proof
def pol (p : Rp × Sph) : Space := (p.1 : ℝ) • (p.2 : Space)
@[fun_prop] lemma pol_cont : Continuous pol := by unfold pol; fun_prop
lemma Rp_pos (r : Rp) : (0 : ℝ) < r := r.2
@[simp] lemma norm_pol (p) : ‖pol p‖ = p.1 := by simp [pol, norm_smul, (Rp_pos p.1).le]

lemma mp_integral {α β : Type*} [MeasurableSpace α] [MeasurableSpace β] {μ : Measure α} {ν : Measure β} {T : α → β}
    (h : MeasurePreserving T μ ν) {f : β → ℝ} (hf : Measurable f) : ∫ y, f y ∂ν = ∫ x, f (T x) ∂μ := by
  rw [← h.map_eq, integral_map h.measurable.aemeasurable hf.aestronglyMeasurable]

lemma polar {φ : ℝ → ENNReal} (hφ : Measurable φ) : ∃ ρ : Measure Rp, SFinite ρ ∧
    MeasurePreserving pol (ρ.prod sg) (volume.withDensity fun v => φ ‖v‖) := by
  have a := (volume : Measure Space).measurePreserving_homeomorphUnitSphereProd.symm
    (homeomorphUnitSphereProd Space).toMeasurableEquiv
  --> a : MeasurePreserving (⇑(homeomorphUnitSphereProd Space).toMeasurableEquiv.symm) (ℙ.toSphere.prod (Measure.volumeIoiPow (Module.finrank ℝ Space - 1))) (Measure.comap Subtype.val ℙ)
  have b := measurePreserving_subtype_coe (μa := volume) (measurableSet_singleton (0 : Space)).compl
  --> b : MeasurePreserving Subtype.val (Measure.comap Subtype.val ℙ) (ℙ.restrict {0}ᶜ)
  rw [restrict_compl_singleton] at b
  --> b : MeasurePreserving Subtype.val (Measure.comap Subtype.val ℙ) ℙ
  have c : MeasurePreserving pol _ _ := (b.comp a).comp Measure.measurePreserving_swap
  --> c : MeasurePreserving pol ((Measure.volumeIoiPow (Module.finrank ℝ Space - 1)).prod ℙ.toSphere) ℙ
  refine ⟨(volume : Measure Space).toSphere Set.univ •
    (Measure.volumeIoiPow (Module.finrank ℝ Space - 1)).withDensity fun r => φ r, inferInstance, c.measurable, ?_⟩
  --> ⊢ Measure.map pol ((ℙ.toSphere Set.univ • (Measure.volumeIoiPow (Module.finrank ℝ Space - 1)).withDensity fun r => φ ↑r).prod sg) = ℙ.withDensity fun v => φ ‖v‖
  rw [sg, Measure.prod_smul_left, Measure.prod_smul_right, smul_smul,
    ENNReal.mul_inv_cancel (Measure.measure_univ_ne_zero.2 (Measure.toSphere_ne_zero _)) (measure_ne_top _ _), one_smul,
    prod_withDensity_left (by fun_prop)]
  --> ⊢ Measure.map pol ((….prod ℙ.toSphere).withDensity fun z => φ ↑z.1) = ℙ.withDensity fun v => φ ‖v‖
  ext s hs
  --> s : Set Space;  hs : MeasurableSet s  ⊢ (Measure.map pol …) s = (ℙ.withDensity fun v => φ ‖v‖) s
  rw [Measure.map_apply c.measurable hs, withDensity_apply _ hs, withDensity_apply _ (c.measurable hs),
    ← c.setLIntegral_comp_preimage hs (by fun_prop)]
  --> ⊢ ∫⁻ (a : ↑Rp × ↑Sph) in pol ⁻¹' s, φ ↑a.1 ∂… ℙ.toSphere = ∫⁻ (a : ↑Rp × ↑Sph) in pol ⁻¹' s, φ ‖pol a‖ ∂(Measure.volumeIoiPow (Module.finrank ℝ Space - 1)).prod ℙ.toSphere
  simp

def rho : Measure Rp := (polar (φ := fun r => ENNReal.ofReal (dens r)) (by fun_prop)).choose
lemma rho_mp : MeasurePreserving pol (rho.prod sg) Gm := by
  rw [Gm_eq]; /-> ⊢ MeasurePreserving pol (rho.prod sg) (ℙ.withDensity fun v => ENNReal.ofReal (dens ‖v‖)) -/ exact (polar (φ := fun r => ENNReal.ofReal (dens r)) (by fun_prop)).choose_spec.2
instance : IsProbabilityMeasure rho := ⟨by
  --> ⊢ rho Set.univ = 1
  have := rho_mp.measure_preimage (s := Set.univ) (by simp)
  --> this : (rho.prod sg) (pol ⁻¹' Set.univ) = Gm Set.univ
  rw [Set.preimage_univ, ← Set.univ_prod_univ, Measure.prod_prod] at this
  --> this : rho Set.univ * sg Set.univ = Gm Set.univ
  simpa using this⟩

lemma ball_avg {F : Space → ℝ} (hF : Continuous F) : ⨍ u in ball (0 : Space) 1, F (‖u‖⁻¹ • u) = ∫ w, F w ∂sg := by
  obtain ⟨ρ, _, h⟩ := polar (φ := (Set.Iio 1).indicator 1) (measurable_one.indicator measurableSet_Iio)
  --> ρ : Measure ↑Rp;  left✝ : SFinite ρ
  --> h : MeasurePreserving pol (ρ.prod sg) (ℙ.withDensity fun v => (Set.Iio 1).indicator 1 ‖v‖)
  have e : (fun v : Space => (Set.Iio 1).indicator (1 : ℝ → ENNReal) ‖v‖) = (ball (0 : Space) 1).indicator 1 := by
    ext v; /-> v : Space  ⊢ (Set.Iio 1).indicator 1 ‖v‖ = (ball 0 1).indicator 1 v -/ simp [Set.indicator]
  rw [e, withDensity_indicator_one measurableSet_ball] at h
  --> h : MeasurePreserving pol (ρ.prod sg) (ℙ.restrict (ball 0 1))
  have k {F : Space → ℝ} (hF : Continuous F) :
      ∫ u in ball (0 : Space) 1, F (‖u‖⁻¹ • u) = ρ.real Set.univ • ∫ w, F w ∂sg := by
    rw [mp_integral h (by fun_prop), ← integral_fun_snd]
    --> ⊢ ∫ (x : ↑Rp × ↑Sph), F (‖pol x‖⁻¹ • pol x) ∂ρ.prod sg = ∫ (z : ↑Rp × ↑Sph), F ↑z.2 ∂ρ.prod sg
    simp only [norm_pol]; /-> ⊢ ∫ (x : ↑Rp × ↑Sph), F ((↑x.1)⁻¹ • pol x) ∂ρ.prod sg = ∫ (z : ↑Rp × ↑Sph), F ↑z.2 ∂ρ.prod sg -/ simp [pol, (Rp_pos _).ne']
  have one := k (F := fun _ => 1) continuous_const
  --> one : ∫ (u : Space) in ball 0 1, 1 = ρ.real Set.univ • ∫ (w : ↑Sph), 1 ∂sg
  simp only [integral_const, probReal_univ, smul_eq_mul, mul_one] at one
  --> one : (ℙ.restrict (ball 0 1)).real Set.univ = ρ.real Set.univ
  rw [average_eq, k hF, ← one, inv_smul_smul₀]
  --> ⊢ (ℙ.restrict (ball 0 1)).real Set.univ ≠ 0
  rw [measureReal_restrict_apply_univ]
  --> ⊢ ℙ.real (ball 0 1) ≠ 0
  exact (ENNReal.toReal_pos (measure_ball_pos _ _ one_pos).ne' measure_ball_lt_top.ne).ne'

open scoped Pointwise in
lemma sg_neg : MeasurePreserving (fun w : Sph => -w) sg sg := by
  refine MeasurePreserving.smul_measure ⟨by fun_prop, ?_⟩ _
  --> ⊢ Measure.map (fun w => -w) ℙ.toSphere = ℙ.toSphere
  ext s hs
  --> s : Set ↑Sph;  hs : MeasurableSet s  ⊢ (Measure.map (fun w => -w) ℙ.toSphere) s = ℙ.toSphere s
  rw [Measure.map_apply (by fun_prop) hs, Measure.toSphere_apply' _ hs, Measure.toSphere_apply' _ (hs.preimage (by fun_prop)),
    ← Measure.measure_neg, ← Set.smul_neg]
  --> ⊢ ↑(Module.finrank ℝ Space) * ℙ (Set.Ioo 0 1 • -Subtype.val '' (fun w => -w) ⁻¹' s) = ↑(Module.finrank ℝ Space) * ℙ (Set.Ioo 0 1 • Subtype.val '' s)
  congr 3
  --> ⊢ -Subtype.val '' (fun w => -w) ⁻¹' s = Subtype.val '' s
  rw [Set.neg_preimage, ← Set.image_neg_eq_neg, ← Set.image_neg_eq_neg, Set.image_image, Set.image_image]; /-> ⊢ (fun x => -↑(-x)) '' s = Subtype.val '' s -/ simp

abbrev SS := Sph × Sph
abbrev Om := (Space × Rp) × SS
abbrev mu : Measure Om := (Gm.prod rho).prod (sg.prod sg)
abbrev Dir := C(SS, Space)
def d1 : Dir := ⟨fun w => w.1, by fun_prop⟩
def d2 : Dir := ⟨fun w => w.2, by fun_prop⟩
def cc : ℝ := √2 / 2
lemma cc_pos : 0 < cc := by unfold cc; positivity
lemma cc_sq : cc ^ 2 = 1 / 2 := by norm_num [cc, div_pow]
def vel (e : Dir) (z : Om) : Space := cc • (z.1.1 + (z.1.2 : ℝ) • e z.2)
@[fun_prop] lemma vel_cont (e) : Continuous (vel e) := by unfold vel; /-> ⊢ Continuous fun z => cc • (z.1.1 + ↑z.1.2 • e z.2) -/ fun_prop
def wt (r : Rp) : ℝ := (2 * (cc * r)) ^ hardness
lemma hard0 : 0 ≤ hardness := by norm_num [hardness]
lemma hard2 : hardness ≤ 2 := by norm_num [hardness]
@[fun_prop] lemma wt_cont : Continuous wt := (continuous_rpow_const hard0).comp (by fun_prop)
def en (z : Om) : ℝ := exp ((‖z.1.1‖ ^ 2 + z.1.2 ^ 2) / 8)
lemma wt_le (z : Om) : |wt z.1.2| ≤ 16 * en z := by
  have := cc_pos; have := Rp_pos z.1.2
  --> this✝ : 0 < cc;  this : 0 < ↑z.1.2
  rw [wt, abs_of_nonneg (by positivity), en]
  --> ⊢ (2 * (cc * ↑z.1.2)) ^ hardness ≤ 16 * rexp ((‖z.1.1‖ ^ 2 + ↑z.1.2 ^ 2) / 8)
  grw [← add_one_le_exp]
  --> ⊢ (2 * (cc * ↑z.1.2)) ^ hardness ≤ 16 * ((‖z.1.1‖ ^ 2 + ↑z.1.2 ^ 2) / 8 + 1)
  rcases le_total (2 * (cc * z.1.2)) 1 with h | h
  --> h : 2 * (cc * ↑z.1.2) ≤ 1
  · grw [rpow_le_one (by positivity) h hard0]; /-> ⊢ 1 ≤ 16 * ((‖z.1.1‖ ^ 2 + ↑z.1.2 ^ 2) / 8 + 1) -/ nlinarith [sq_nonneg ‖z.1.1‖]
  --> h : 1 ≤ 2 * (cc * ↑z.1.2)
  · grw [rpow_le_rpow_of_exponent_le h hard2, rpow_two, mul_pow, mul_pow, cc_sq]; /-> ⊢ 2 ^ 2 * (1 / 2 * ↑z.1.2 ^ 2) ≤ 16 * ((‖z.1.1‖ ^ 2 + ↑z.1.2 ^ 2) / 8 + 1) -/ nlinarith [sq_nonneg ‖z.1.1‖]
lemma int_en : Integrable (fun z => en z ^ 3) mu := by
  have a : Integrable (fun r : Rp => exp (3 / 8 * r ^ 2)) rho := by
    have := rho_mp.integrable_comp_of_integrable int_exp
    --> this : Integrable ((fun v => rexp (3 / 8 * ‖v‖ ^ 2)) ∘ pol) (rho.prod sg)
    simp only [Function.comp_def, norm_pol] at this
    --> this : Integrable (fun x => rexp (3 / 8 * ↑x.1 ^ 2)) (rho.prod sg)
    exact Integrable.of_comp_fst (ν := sg) this (NeZero.ne _)
  convert! (int_exp.mul_prod a).comp_fst (sg.prod sg) using 2 with z
  --> z : Om  ⊢ en z ^ 3 = rexp (3 / 8 * ‖z.1.1‖ ^ 2) * rexp (3 / 8 * ↑z.1.2 ^ 2)
  rw [en, ← exp_nat_mul, ← exp_add]; /-> ⊢ rexp (↑3 * ((‖z.1.1‖ ^ 2 + ↑z.1.2 ^ 2) / 8)) = rexp (3 / 8 * ‖z.1.1‖ ^ 2 + 3 / 8 * ↑z.1.2 ^ 2) -/ ring_nf

def Bd (C : ℝ) (f : Space → ℝ) : Prop := Continuous f ∧ ∀ v, |f v| ≤ C * exp (‖v‖ ^ 2 / 8)
def Gr (f : Space → ℝ) : Prop := ∃ C, Bd C f
lemma Bd.nonneg {C f} (h : Bd C f) : 0 ≤ C := by simpa using (abs_nonneg _).trans (h.2 0)
def Short (e : Dir) : Prop := ∀ w, ‖e w‖ ≤ 1
@[simp] lemma short1 : Short d1 := by simp [Short, d1]
@[simp] lemma short2 : Short d2 := by simp [Short, d2]
@[simp] lemma short0 : Short 0 := by simp [Short]
@[simp] lemma short_neg (e) : Short (-e) ↔ Short e := by simp [Short]
lemma Bd.vel {C f e} (h : Bd C f) (he : Short e) (z) : |f (vel e z)| ≤ C * en z := by
  have := h.nonneg
  --> this : 0 ≤ C
  grw [h.2, en]; gcongr _ * exp (?_ / _)
  --> ⊢ ‖BG.vel e z‖ ^ 2 ≤ ‖z.1.1‖ ^ 2 + ↑z.1.2 ^ 2
  grw [BG.vel, norm_smul, norm_add_le, norm_smul, he z.2]
  --> ⊢ (‖cc‖ * (‖z.1.1‖ + ‖↑z.1.2‖ * 1)) ^ 2 ≤ ‖z.1.1‖ ^ 2 + ↑z.1.2 ^ 2
  rw [mul_pow, norm_of_nonneg cc_pos.le, norm_of_nonneg (Rp_pos _).le, cc_sq]
  --> ⊢ 1 / 2 * (‖z.1.1‖ + ↑z.1.2 * 1) ^ 2 ≤ ‖z.1.1‖ ^ 2 + ↑z.1.2 ^ 2
  nlinarith [sq_nonneg (‖z.1.1‖ - z.1.2)]
def ker (e e' : Dir) (f g : Space → ℝ) (z : Om) : ℝ := wt z.1.2 * (f (vel e z) * g (vel e' z))
lemma ker_le {C D f g e e'} (hf : Bd C f) (hg : Bd D g) (he : Short e) (he' : Short e') (z) :
    ‖ker e e' f g z‖ ≤ 16 * C * D * en z ^ 3 := by
  have := hf.nonneg; have : 0 < en z := exp_pos _
  grw [ker, norm_eq_abs, abs_mul, abs_mul, wt_le, hf.vel he, hg.vel he']; /-> ⊢ 16 * en z * (C * en z * (D * en z)) ≤ 16 * C * D * en z ^ 3 -/ linarith
lemma ker_cont {f g} (e e') (hf : Continuous f) (hg : Continuous g) : Continuous (ker e e' f g) := by
  unfold ker; /-> ⊢ Continuous fun z => wt z.1.2 * (f (vel e z) * g (vel e' z)) -/ fun_prop
lemma ker_int {f g} (e e') (hf : Gr f) (hg : Gr g) (he : Short e := by simp) (he' : Short e' := by simp) :
    Integrable (ker e e' f g) mu := by
  obtain ⟨C, hf⟩ := hf; obtain ⟨D, hg⟩ := hg
  --> C : ℝ;  hf : Bd C f;  D : ℝ;  hg : Bd D g
  exact (int_en.const_mul _).mono' (ker_cont _ _ hf.1 hg.1).aestronglyMeasurable (.of_forall (ker_le hf hg he he'))
def II (e e' : Dir) (f g : Space → ℝ) : ℝ := ∫ z, ker e e' f g z ∂mu
lemma II_comm (e e' f g) : II e e' f g = II e' e g f := by simp only [II, ker, mul_comm (f _)]
lemma II_map {T : SS → SS} (hT : MeasurePreserving T (sg.prod sg) (sg.prod sg)) {f g} (hf : Continuous f)
    (hg : Continuous g) {a b a' b' : Dir} (h : ∀ w, a (T w) = a' w ∧ b (T w) = b' w := by intro w; simp [d1, d2]) :
    II a b f g = II a' b' f g := by
  rw [II, mp_integral ((MeasurePreserving.id _).prod hT) (ker_cont _ _ hf hg).measurable]
  --> ⊢ ∫ (x : (Space × ↑Rp) × SS), ker a b f g (Prod.map id T x) ∂(Gm.prod rho).prod (sg.prod sg) = II a' b' f g
  simp [II, ker, vel, h]
lemma mp1 : MeasurePreserving (fun w : SS => (-w.1, w.2)) (sg.prod sg) (sg.prod sg) := sg_neg.prod (.id _)
lemma mp2 : MeasurePreserving (fun w : SS => (w.1, -w.2)) (sg.prod sg) (sg.prod sg) := (MeasurePreserving.id _).prod sg_neg
lemma mp3 : MeasurePreserving (Prod.swap : SS → SS) (sg.prod sg) (sg.prod sg) := Measure.measurePreserving_swap

theorem dissipation_eq {f} (hf : Gr f) : dissipation f = II d1 d1 f f + II d1 (-d1) f f - 2 * II d1 d2 f f := by
  have fc : Continuous f := hf.choose_spec.1
  let K (p : (Space × Space) × Sph) : ℝ := ‖p.1.1 - p.1.2‖ ^ hardness / 4 *
    (f ((1 / 2 : ℝ) • (p.1.1 + p.1.2 + ‖p.1.1 - p.1.2‖ • (p.2 : Space))) +
      f ((1 / 2 : ℝ) • (p.1.1 + p.1.2 + ‖p.1.1 - p.1.2‖ • -(p.2 : Space))) - f p.1.1 - f p.1.2) ^ 2
  have Kc : Measurable K := by fun_prop
  have T : MeasurePreserving (fun z : Om => ((vel d1 z, vel (-d1) z), z.2.2)) mu ((Gm.prod Gm).prod sg) := by
    have r : MeasurePreserving (ContinuousLinearMap.rotation (π / 4)) (Gm.prod Gm) (Gm.prod Gm) :=
      ⟨by fun_prop, IsGaussian.map_rotation_eq_self (by simp) _⟩
    have := (((r.comp Measure.measurePreserving_swap).comp (((MeasurePreserving.id Gm).prod rho_mp).comp
      (measurePreserving_prodAssoc Gm rho sg))).prod (.id sg)).comp (measurePreserving_prodAssoc (Gm.prod rho) sg sg).symm
    --> this : MeasurePreserving (Prod.map ((⇑(ContinuousLinearMap.rotation (π / 4)) ∘ Prod.swap) ∘ Prod.map id pol ∘ ⇑MeasurableEquiv.prodAssoc) id ∘ ⇑MeasurableEquiv.prodAssoc.symm) ((Gm.prod rho).prod (sg.prod sg)) ((Gm.prod Gm).prod sg)
    convert! this using 2 with z
    --> z : Om
    --> ⊢ ((vel d1 z, vel (-d1) z), z.2.2) = (Prod.map ((⇑(ContinuousLinearMap.rotation (π / 4)) ∘ Prod.swap) ∘ Prod.map id pol ∘ ⇑MeasurableEquiv.prodAssoc) id ∘ ⇑MeasurableEquiv.prodAssoc.symm) z
    simp [MeasurableEquiv.prodAssoc, ContinuousLinearMap.rotation_apply, vel, pol, d1, cc, add_comm]
  let Q (a b : Dir) := ker a b f f + ker a (-b) f f + ker (-a) b f f + ker (-a) (-b) f f
  have Qi {a b} (ha : Short a) (hb : Short b) : Integrable (Q a b) mu ∧
      ∫ z, Q a b z ∂mu = II a b f f + II a (-b) f f + II (-a) b f f + II (-a) (-b) f f := by
    have i1 := ker_int a b hf hf ha hb
    --> i1 : Integrable (ker a b f f) mu
    have i2 := ker_int a (-b) hf hf ha (by simpa)
    --> i2 : Integrable (ker a (-b) f f) mu
    have i3 := ker_int (-a) b hf hf (by simpa) hb
    --> i3 : Integrable (ker (-a) b f f) mu
    have i4 := ker_int (-a) (-b) hf hf (by simpa) (by simpa)
    --> i4 : Integrable (ker (-a) (-b) f f) mu
    refine ⟨((i1.add i2).add i3).add i4, ?_⟩
    --> ⊢ ∫ (z : Om), Q a b z ∂mu = II a b f f + II a (-b) f f + II (-a) b f f + II (-a) (-b) f f
    rw [integral_add' ((i1.add i2).add i3) i4, integral_add' (i1.add i2) i3, integral_add' i1 i2]; /-> ⊢ ∫ (a_1 : Om), ker a b f f a_1 ∂mu + ∫ (a_1 : Om), ker a (-b) f f a_1 ∂mu + ∫ (a_1 : Om), ker (-a) b f f a_1 ∂mu + ∫ (a_1 : Om), ker (-a) (-b) f f a_1 ∂mu = … -/ rfl
  have e (z : Om) : K ((vel d1 z, vel (-d1) z), z.2.2) = (Q d1 d1 z + Q d2 d2 z - 2 * Q d1 d2 z) / 4 := by
    have n : ‖vel d1 z - vel (-d1) z‖ = 2 * (cc * z.1.2) := by
      rw [show vel d1 z - vel (-d1) z = (2 * (cc * z.1.2)) • (z.2.1 : Space) by simp [vel, d1]; /-> ⊢ cc • ↑z.1.2 • ↑z.2.1 + cc • ↑z.1.2 • ↑z.2.1 = (2 * (cc * ↑z.1.2)) • ↑z.2.1 -/ module]
      --> ⊢ ‖(2 * (cc * ↑z.1.2)) • ↑z.2.1‖ = 2 * (cc * ↑z.1.2)
      simp [norm_smul, abs_of_pos cc_pos, abs_of_pos (Rp_pos _)]
    have o (e : Dir) : (1 / 2 : ℝ) • (vel d1 z + vel (-d1) z + (2 * (cc * z.1.2)) • e z.2) = vel e z := by
      simp only [vel, ContinuousMap.neg_apply]; /-> ⊢ (1 / 2) • (cc • (z.1.1 + ↑z.1.2 • d1 z.2) + cc • (z.1.1 + ↑z.1.2 • -d1 z.2) + (2 * (cc * ↑z.1.2)) • e z.2) = cc • (z.1.1 + ↑z.1.2 • e z.2) -/ module
    have o1 := o d2; have o2 := o (-d2)
    --> o1 : (1 / 2) • (vel d1 z + vel (-d1) z + (2 * (cc * ↑z.1.2)) • d2 z.2) = vel d2 z
    --> o2 : (1 / 2) • (vel d1 z + vel (-d1) z + (2 * (cc * ↑z.1.2)) • (-d2) z.2) = vel (-d2) z
    simp only [ContinuousMap.neg_apply, show d2 z.2 = z.2.2 from rfl] at o1 o2
    --> o1 : (1 / 2) • (vel d1 z + vel (-d1) z + (2 * (cc * ↑z.1.2)) • ↑z.2.2) = vel d2 z
    --> o2 : (1 / 2) • (vel d1 z + vel (-d1) z + (2 * (cc * ↑z.1.2)) • -↑z.2.2) = vel (-d2) z
    simp only [K, n, o1, o2, Q, Pi.add_apply, ker, wt]; ring
  obtain ⟨i1, e1⟩ := Qi short1 short1
  --> i1 : Integrable (Q d1 d1) mu
  --> e1 : ∫ (z : Om), Q d1 d1 z ∂mu = II d1 d1 f f + II d1 (-d1) f f + II (-d1) d1 f f + II (-d1) (-d1) f f
  obtain ⟨i2, e2⟩ := Qi short2 short2
  --> i2 : Integrable (Q d2 d2) mu
  --> e2 : ∫ (z : Om), Q d2 d2 z ∂mu = II d2 d2 f f + II d2 (-d2) f f + II (-d2) d2 f f + II (-d2) (-d2) f f
  obtain ⟨i3, e3⟩ := Qi short1 short2
  --> i3 : Integrable (Q d1 d2) mu
  --> e3 : ∫ (z : Om), Q d1 d2 z ∂mu = II d1 d2 f f + II d1 (-d2) f f + II (-d1) d2 f f + II (-d1) (-d2) f f
  have Ki : Integrable K ((Gm.prod Gm).prod sg) := by
    rw [← T.integrable_comp Kc.aestronglyMeasurable]; simp only [Function.comp_def, e]
    --> ⊢ Integrable (fun x => (Q d1 d1 x + Q d2 d2 x - 2 * Q d1 d2 x) / 4) mu
    exact ((i1.add i2).sub (i3.const_mul 2)).div_const 4
  have : dissipation f = ∫ p, K p ∂((Gm.prod Gm).prod sg) := by
    rw [integral_prod _ Ki, integral_prod _ Ki.integral_prod_left]
    --> ⊢ dissipation f = ∫ (x : Space), ∫ (y : Space), ∫ (y_1 : ↑Sph), K ((x, y), y_1) ∂sg ∂Gm ∂Gm
    simp only [dissipation, mean_eq, K, integral_const_mul]
    --> ⊢ ∫ (v : Space), ∫ (w : Space), ‖v - w‖ ^ hardness / 4 * ⨍ (u : Space) in ball 0 1, (f (outgoing v w u) + f (outgoing v w (-u)) - f v - f w) ^ 2 ∂Gm ∂Gm = ∫ (x : Space), ∫ (y : Space), ‖x - y‖ ^ hardness / 4 * ∫ (a : ↑Sph), (f ((1 / 2) • (x + y + ‖x - y‖ • ↑a)) + f ((1 / 2) • (x + y + ‖x - y‖ • -↑a)) - f x - f y) ^ 2 ∂sg ∂Gm ∂Gm
    congr 1; ext v; congr 1; ext w; congr 1
    --> v w : Space
    --> ⊢ … = ∫ (a : ↑Sph), (f ((1 / 2) • (v + w + ‖v - w‖ • ↑a)) + f ((1 / 2) • (v + w + ‖v - w‖ • -↑a)) - f v - f w) ^ 2 ∂sg
    rw [← ball_avg (F := fun u => (f ((1 / 2 : ℝ) • (v + w + ‖v - w‖ • u)) +
      f ((1 / 2 : ℝ) • (v + w + ‖v - w‖ • -u)) - f v - f w) ^ 2) (by fun_prop)]
    --> ⊢ … = ⨍ (u : Space) in ball 0 1, (f ((1 / 2) • (v + w + ‖v - w‖ • ‖u‖⁻¹ • u)) + f ((1 / 2) • (v + w + ‖v - w‖ • -(‖u‖⁻¹ • u))) - f v - f w) ^ 2
    simp only [outgoing, norm_neg, smul_neg, smul_smul, div_eq_mul_inv]
  rw [this, mp_integral T Kc]; simp only [e]
  --> ⊢ ∫ (x : Om), (Q d1 d1 x + Q d2 d2 x - 2 * Q d1 d2 x) / 4 ∂mu = …
  rw [integral_div, integral_sub (i1.fun_add i2) (i3.const_mul 2), integral_add i1 i2, integral_const_mul, e1, e2, e3]
  --> ⊢ (II d1 d1 f f + II d1 (-d1) f f + II (-d1) d1 f f + II (-d1) (-d1) f f + (II d2 d2 f f + II d2 (-d2) f f + II (-d2) d2 f f + II (-d2) (-d2) f f) - 2 * (II d1 d2 f f + II d1 (-d2) f f + II (-d1) d2 f f + II (-d1) (-d2) f f)) / 4 = …
  have : II d2 d2 f f = II d1 d1 f f := II_map mp3 fc fc
  have : II d2 (-d2) f f = II d1 (-d1) f f := II_map mp3 fc fc
  have : II (-d2) (-d2) f f = II d2 d2 f f := II_map mp2 fc fc
  have : II (-d1) (-d1) f f = II d1 d1 f f := II_map mp1 fc fc
  have : II d1 (-d2) f f = II d1 d2 f f := II_map mp2 fc fc
  have : II (-d1) d2 f f = II d1 d2 f f := II_map mp1 fc fc
  have : II (-d1) (-d2) f f = II d1 (-d2) f f := II_map mp1 fc fc
  linarith [II_comm d1 (-d1) f f, II_comm d2 (-d2) f f]

end BG
end

/-! ## The collision forms satisfy the integration-by-parts identities -/
noncomputable section
namespace BG
open MeasureTheory ProbabilityTheory Real MvPolynomial Finset

def pf (p : Poly) (v : Space) : ℝ := eval (fun i => v i) p
@[fun_prop] lemma pf_cont (p) : Continuous (pf p) := (continuous_eval p).comp (by fun_prop)
lemma pf_le (p : Poly) {δ : ℝ} (hδ : 0 < δ) : ∃ C, 0 ≤ C ∧ ∀ v, |pf p v| ≤ C * exp (δ * ‖v‖ ^ 2) := by
  induction p using MvPolynomial.induction_on generalizing δ with
  --> a : ℝ  ⊢ ∃ C, 0 ≤ C ∧ ∀ (v : Space), |pf (MvPolynomial.C a) v| ≤ C * rexp (δ * ‖v‖ ^ 2)
  | C a => exact ⟨|a|, abs_nonneg _, fun v => by simpa [pf] using le_mul_of_one_le_right (abs_nonneg a) (one_le_exp (by positivity))⟩
  | add p q hp hq =>
    --> p q : MvPolynomial (Fin 3) ℝ
    --> hp : ∀ {δ : ℝ}, 0 < δ → ∃ C, 0 ≤ C ∧ ∀ (v : Space), |pf p v| ≤ C * rexp (δ * ‖v‖ ^ 2)
    --> hq : ∀ {δ : ℝ}, 0 < δ → ∃ C, 0 ≤ C ∧ ∀ (v : Space), |pf q v| ≤ C * rexp (δ * ‖v‖ ^ 2)
    --> ⊢ ∃ C, 0 ≤ C ∧ ∀ (v : Space), |pf (p + q) v| ≤ C * rexp (δ * ‖v‖ ^ 2)
    obtain ⟨C, _, hp⟩ := hp hδ; obtain ⟨D, _, hq⟩ := hq hδ
    --> C : ℝ;  left✝¹ : 0 ≤ C;  hp : ∀ (v : Space), |pf p v| ≤ C * rexp (δ * ‖v‖ ^ 2);  D : ℝ;  left✝ : 0 ≤ D
    --> hq : ∀ (v : Space), |pf q v| ≤ D * rexp (δ * ‖v‖ ^ 2)
    refine ⟨C + D, by positivity, fun v => ?_⟩
    --> v : Space  ⊢ |pf (p + q) v| ≤ (C + D) * rexp (δ * ‖v‖ ^ 2)
    simp only [pf, map_add] at *; grw [abs_add_le, hp, hq, add_mul]
  | mul_X p i hp =>
    --> p : MvPolynomial (Fin 3) ℝ;  i : Fin 3
    --> hp : ∀ {δ : ℝ}, 0 < δ → ∃ C, 0 ≤ C ∧ ∀ (v : Space), |pf p v| ≤ C * rexp (δ * ‖v‖ ^ 2)
    --> ⊢ ∃ C, 0 ≤ C ∧ ∀ (v : Space), |pf (p * X i) v| ≤ C * rexp (δ * ‖v‖ ^ 2)
    obtain ⟨C, _, hp⟩ := hp (half_pos hδ)
    --> C : ℝ;  left✝ : 0 ≤ C;  hp : ∀ (v : Space), |pf p v| ≤ C * rexp (δ / 2 * ‖v‖ ^ 2)
    refine ⟨C * (1 + 2 / δ), by positivity, fun v => ?_⟩
    --> v : Space  ⊢ |pf (p * X i) v| ≤ C * (1 + 2 / δ) * rexp (δ * ‖v‖ ^ 2)
    have : |v i| ≤ (1 + 2 / δ) * exp (δ / 2 * ‖v‖ ^ 2) := by
      grw [← add_one_le_exp, ← norm_eq_abs, PiLp.norm_apply_le v i]
      --> ⊢ ‖v‖ ≤ (1 + 2 / δ) * (δ / 2 * ‖v‖ ^ 2 + 1)
      rw [show (1 + 2 / δ) * (δ / 2 * ‖v‖ ^ 2 + 1) = 1 + ‖v‖ ^ 2 + (2 / δ + δ / 2 * ‖v‖ ^ 2) by field_simp; /-> ⊢ (δ + 2) * (δ * ‖v‖ ^ 2 + 2) = 2 * δ * (1 + ‖v‖ ^ 2) + (2 ^ 2 + δ ^ 2 * ‖v‖ ^ 2) -/ ring]
      --> ⊢ ‖v‖ ≤ 1 + ‖v‖ ^ 2 + (2 / δ + δ / 2 * ‖v‖ ^ 2)
      exact le_add_of_le_of_nonneg (by nlinarith [sq_nonneg (‖v‖ - 1)]) (by positivity)
    simp only [pf, map_mul, eval_X] at *; /-> hp✝ : ∀ {δ : ℝ}, 0 < δ → ∃ C, 0 ≤ C ∧ ∀ (v : Space), |(eval fun i => v.ofLp i) p| ≤ C * rexp (δ * ‖v‖ ^ 2);  hp : ∀ (v : Space), |(eval fun i => v.ofLp i) p| ≤ C * rexp (δ / 2 * ‖v‖ ^ 2)  ⊢ |(eval fun i => v.ofLp i) p * v.ofLp i| ≤ C * (1 + 2 / δ) * rexp (δ * ‖v‖ ^ 2) -/ grw [abs_mul, hp, this, mul_mul_mul_comm, ← exp_add, ← add_mul, add_halves]
lemma pf_gr (p) : Gr (pf p) := by
  obtain ⟨C, _, h⟩ := pf_le p (δ := 8⁻¹) (by norm_num)
  --> C : ℝ;  left✝ : 0 ≤ C;  h : ∀ (v : Space), |pf p v| ≤ C * rexp (8⁻¹ * ‖v‖ ^ 2)
  exact ⟨C, pf_cont p, by simpa only [div_eq_inv_mul] using h⟩
lemma Bd.mul_le {C D f g} (hf : Bd C f) (hg : Bd D g) (v) : ‖f v * g v‖ ≤ C * D * exp (3 / 8 * ‖v‖ ^ 2) := by
  have := hf.nonneg; have := hg.nonneg
  --> this✝ : 0 ≤ C;  this : 0 ≤ D
  grw [norm_eq_abs, abs_mul, hf.2, hg.2, mul_mul_mul_comm, ← exp_add]; gcongr; /-> ⊢ ‖v‖ ^ 2 / 8 + ‖v‖ ^ 2 / 8 ≤ 3 / 8 * ‖v‖ ^ 2 -/ nlinarith [sq_nonneg ‖v‖]
lemma Gr.int {f g} (hf : Gr f) (hg : Gr g) : Integrable (fun v => f v * g v) Gm := by
  obtain ⟨C, hf⟩ := hf; obtain ⟨D, hg⟩ := hg
  --> C : ℝ;  hf : Bd C f;  D : ℝ;  hg : Bd D g
  exact (int_exp.const_mul _).mono' (hf.1.mul hg.1).aestronglyMeasurable (.of_forall (hf.mul_le hg))
lemma pf_int (p) : Integrable (pf p) Gm := by simpa [pf] using! (pf_gr p).int (pf_gr 1)

def Ex : Poly →ₗ[ℝ] ℝ where
  toFun p := ∫ v, pf p v ∂Gm
  map_add' p q := by rw [← integral_add (pf_int p) (pf_int q)]; /-> ⊢ ∫ (v : Space), pf (p + q) v ∂Gm = ∫ (a : Space), pf p a + pf q a ∂Gm -/ simp [pf]
  map_smul' c p := by simp [pf, integral_const_mul]
lemma Ex_apply (p) : Ex p = ∫ v, pf p v ∂Gm := rfl

def mom (k : ℕ) : ℝ := ∫ t, t ^ k ∂gaussianReal 0 1
lemma mom_succ (k : ℕ) : mom (k + 1) = k * mom (k - 1) := by
  have i (k : ℕ) : Integrable fun x : ℝ => x ^ k * exp (-(1 / 2) * x ^ 2) := by
    simpa using integrable_rpow_mul_exp_neg_mul_sq (b := 1 / 2) (s := k) (by norm_num) (by linarith [k.cast_nonneg (α := ℝ)])
  have e (k : ℕ) : mom k = (√(2 * π))⁻¹ * ∫ x : ℝ, x ^ k * exp (-(1 / 2) * x ^ 2) := by
    rw [mom, integral_gaussianReal_eq_integral_smul one_ne_zero, ← integral_const_mul]
    --> ⊢ ∫ (x : ℝ), gaussianPDFReal 0 1 x • x ^ k = ∫ (a : ℝ), (√(2 * π))⁻¹ * (a ^ k * rexp (-(1 / 2) * a ^ 2))
    congr 1; ext x; simp [gaussianPDFReal]; /-> x : ℝ  ⊢ (√π)⁻¹ * (√2)⁻¹ * rexp (-x ^ 2 / 2) * x ^ k = (√π)⁻¹ * (√2)⁻¹ * (x ^ k * rexp (-(2⁻¹ * x ^ 2))) -/ ring_nf
  have := integral_eq_zero_of_hasDerivAt_of_integrable (fun x => by
    --> x : ℝ
    --> ⊢ HasDerivAt (fun x => x ^ k * rexp (-(1 / 2) * x ^ 2)) (((fun x => ↑k * (x ^ (k - 1) * rexp (-(1 / 2) * x ^ 2))) - fun x => x ^ (k + 1) * rexp (-(1 / 2) * x ^ 2)) x) x
    convert! (hasDerivAt_pow k x).fun_mul ((hasDerivAt_pow 2 x).const_mul (-(1 / 2))).exp using 1
    --> ⊢ … x = ↑k * x ^ (k - 1) * rexp (-(1 / 2) * x ^ 2) + x ^ k * (rexp (-(1 / 2) * x ^ 2) * (-(1 / 2) * (↑2 * x ^ (2 - 1))))
    simp; ring) (((i (k - 1)).const_mul k).sub (i (k + 1))) (i k)
  --> this : ∫ (x : ℝ), ((fun x => ↑k * (x ^ (k - 1) * rexp (-(1 / 2) * x ^ 2))) - fun x => x ^ (k + 1) * rexp (-(1 / 2) * x ^ 2)) x = 0
  rw [integral_sub' ((i _).const_mul _) (i _), integral_const_mul, sub_eq_zero] at this
  --> this : ↑k * ∫ (a : ℝ), a ^ (k - 1) * rexp (-(1 / 2) * a ^ 2) = ∫ (a : ℝ), a ^ (k + 1) * rexp (-(1 / 2) * a ^ 2)
  rw [e, e, ← this]; /-> ⊢ (√(2 * π))⁻¹ * (↑k * ∫ (a : ℝ), a ^ (k - 1) * rexp (-(1 / 2) * a ^ 2)) = ↑k * ((√(2 * π))⁻¹ * ∫ (x : ℝ), x ^ (k - 1) * rexp (-(1 / 2) * x ^ 2)) -/ ring
lemma mom_prod (d : Fin 3 → ℕ) : ∫ v, ∏ i, v i ^ d i ∂Gm = ∏ i, mom (d i) := by
  rw [Gm, ← map_pi_eq_stdGaussian, integral_map (by fun_prop) (Continuous.aestronglyMeasurable (by fun_prop))]
  --> ⊢ (∫ (x : Fin 3 → ℝ), ∏ i, (WithLp.toLp 2 x).ofLp i ^ d i ∂Measure.pi fun x => gaussianReal 0 1) = ∏ i, mom (d i)
  exact integral_fintype_prod_eq_prod (fun i (t : ℝ) => t ^ d i)
lemma mom_stein (d : Fin 3 → ℕ) (i) (c : ℝ) :
    ∏ j, (c ^ ((if i = j then 1 else 0) + d j) * mom ((if i = j then 1 else 0) + d j)) =
    c ^ 2 * d i * ∏ j, (c ^ (d j - if i = j then 1 else 0) * mom (d j - if i = j then 1 else 0)) := by
  rw [Fintype.prod_eq_mul_prod_compl i, Fintype.prod_eq_mul_prod_compl i, ← mul_assoc]
  --> ⊢ c ^ ((if i = i then 1 else 0) + d i) * mom ((if i = i then 1 else 0) + d i) * ∏ i_1 ∈ {i}ᶜ, c ^ ((if i = i_1 then 1 else 0) + d i_1) * mom ((if i = i_1 then 1 else 0) + d i_1) = c ^ 2 * ↑(d i) * (c ^ (d i - if i = i then 1 else 0) * mom (d i - if i = i then 1 else 0)) * ∏ i_1 ∈ {i}ᶜ, c ^ (d i_1 - if i = i_1 then 1 else 0) * mom (d i_1 - if i = i_1 then 1 else 0)
  congr 1
  --> ⊢ c ^ ((if i = i then 1 else 0) + d i) * mom ((if i = i then 1 else 0) + d i) = c ^ 2 * ↑(d i) * (c ^ (d i - if i = i then 1 else 0) * mom (d i - if i = i then 1 else 0))
  · simp only [if_true, add_comm 1, mom_succ]; cases d i <;> simp; /-> n✝ : ℕ  ⊢ c ^ (n✝ + 1 + 1) * ((↑n✝ + 1) * mom n✝) = c ^ 2 * (↑n✝ + 1) * (c ^ n✝ * mom n✝) -/ ring
  --> ⊢ ∏ i_1 ∈ {i}ᶜ, c ^ ((if i = i_1 then 1 else 0) + d i_1) * mom ((if i = i_1 then 1 else 0) + d i_1) = ∏ i_1 ∈ {i}ᶜ, c ^ (d i_1 - if i = i_1 then 1 else 0) * mom (d i_1 - if i = i_1 then 1 else 0)
  · exact prod_congr rfl fun j hj => by simp [show i ≠ j by simpa [eq_comm] using hj]

lemma Ex_stein (i p) : Ex (X i * p) = Ex (pderiv i p) := by
  have e (d a) : Ex (monomial d a) = a * ∏ i, mom (d i) := by
    simp [Ex_apply, pf, eval_monomial, integral_const_mul, mom_prod]
  induction p using MvPolynomial.induction_on' with
  --> q : MvPolynomial (Fin 3) ℝ;  hp : Ex (X i * p) = Ex ((pderiv i) p)
  --> hq : Ex (X i * q) = Ex ((pderiv i) q)  ⊢ Ex (X i * (p + q)) = Ex ((pderiv i) (p + q))
  | add p q hp hq => simp [mul_add, hp, hq]
  | monomial d a =>
    --> d : Fin 3 →₀ ℕ;  a : ℝ  ⊢ Ex (X i * (monomial d) a) = Ex ((pderiv i) ((monomial d) a))
    have := mom_stein d i 1
    --> this : ∏ j, 1 ^ ((if i = j then 1 else 0) + d j) * mom ((if i = j then 1 else 0) + d j) = 1 ^ 2 * ↑(d i) * ∏ j, 1 ^ (d j - if i = j then 1 else 0) * mom (d j - if i = j then 1 else 0)
    simp only [one_pow, one_mul] at this
    --> this : ∏ x, mom ((if i = x then 1 else 0) + d x) = ↑(d i) * ∏ x, mom (d x - if i = x then 1 else 0)
    rw [X, monomial_mul, pderiv_monomial, e, e]; /-> ⊢ 1 * a * ∏ i_1, mom (((fun₀ | i => 1) + d) i_1) = a * ↑(d i) * ∏ i_1, mom ((d - fun₀ | i => 1) i_1) -/ simp [Finsupp.single_apply, this, mul_assoc]

def NN : Form := ((LinearMap.mul ℝ Poly).compr₂ Ex).compl₁₂ wick wick
lemma NN_apply (p q) : NN p q = Ex (wick p * wick q) := rfl
lemma fock : Fock NN where
  symm p q := by simp only [NN_apply, mul_comm]
  adj i p q := by simp only [NN_apply, wick_X, wick_pd, sub_mul, mul_assoc, map_sub, Ex_stein, pderiv_mul, map_add]; /-> ⊢ Ex ((pderiv i) (wick p) * wick q) + Ex (wick p * (pderiv i) (wick q)) - Ex ((pderiv i) (wick p) * wick q) = Ex (wick p * (pderiv i) (wick q)) -/ ring
  one := by simp [NN_apply, Ex_apply, pf]
  nonneg p := integral_nonneg fun v => by simpa [pf] using mul_self_nonneg _

lemma rho_mom {s : ℝ} (hs : 0 ≤ s) : ∫ r, (r : ℝ) ^ s ∂rho = √2 ^ s * Gamma (3 / 2 + s / 2) / Gamma (3 / 2) := by
  rw [← moment_norm hs, mp_integral rho_mp (by fun_prop)]; simp only [norm_pol]
  --> ⊢ ∫ (r : ↑Rp), ↑r ^ s ∂rho = ∫ (x : ↑Rp × ↑Sph), ↑x.1 ^ s ∂rho.prod sg
  rw [integral_fun_fst (fun r : Rp => (r : ℝ) ^ s)]; /-> ⊢ ∫ (r : ↑Rp), ↑r ^ s ∂rho = sg.real Set.univ • ∫ (x : ↑Rp), ↑x ^ s ∂rho -/ simp

lemma cont_int {α : Type*} [TopologicalSpace α] [CompactSpace α] [MeasurableSpace α] [OpensMeasurableSpace α]
    {μ : Measure α} [IsFiniteMeasure μ] {f : α → ℝ} (hf : Continuous f) : Integrable f μ :=
  hf.integrable_of_hasCompactSupport (.of_compactSpace f)

/-- The mean value property. -/
lemma sphere_mean {p : Poly} (hp : lap p = 0) : ∫ w, pf p w ∂sg = pf p 0 := by
  have sc {l} {H : Poly} (a : H.IsHomogeneous l) (r : ℝ) (v : Space) : pf H (r • v) = r ^ l * pf H v := by
    simp only [pf, eval_eq, mul_sum]
    --> ⊢ ∑ d ∈ support H, coeff d H * ∏ i ∈ d.support, (r • v).ofLp i ^ d i = ∑ i ∈ support H, r ^ l * (coeff i H * ∏ i_1 ∈ i.support, v.ofLp i_1 ^ i i_1)
    refine sum_congr rfl fun d hd => ?_
    --> d : Fin 3 →₀ ℕ;  hd : d ∈ support H
    --> ⊢ coeff d H * ∏ i ∈ d.support, (r • v).ofLp i ^ d i = r ^ l * (coeff d H * ∏ i ∈ d.support, v.ofLp i ^ d i)
    simp only [PiLp.smul_apply, smul_eq_mul, mul_pow, prod_mul_distrib, prod_pow_eq_pow_sum,
      ← a.degree_eq_sum_deg_support hd]
    --> ⊢ coeff d H * (r ^ l * ∏ x ∈ d.support, v.ofLp x ^ d x) = r ^ l * (coeff d H * ∏ i ∈ d.support, v.ofLp i ^ d i)
    ring
  have har {l H} (a : Harm l H) : ∫ w, pf H w ∂sg = pf H 0 := by
    rcases l with _ | l
    --> a : Harm 0 H
    · obtain ⟨c, rfl⟩ := a.const; /-> c : ℝ;  a : Harm 0 (c • 1)  ⊢ ∫ (w : ↑Sph), pf (c • 1) ↑w ∂sg = pf (c • 1) 0 -/ simp [pf]
    --> a : Harm (l + 1) H
    · have z := fock.coll.zero l H a
      --> z : (NN H) 1 = 0
      rw [NN_apply, a.wick, wick_one, mul_one, Ex_apply, mp_integral rho_mp (by fun_prop)] at z
      --> z : ∫ (x : ↑Rp × ↑Sph), pf H (pol x) ∂rho.prod sg = 0
      simp only [pol, sc a.1, ← rpow_natCast] at z
      --> z : ∫ (x : ↑Rp × ↑Sph), ↑x.1 ^ ↑(l + 1) * pf H ↑x.2 ∂rho.prod sg = 0
      rw [integral_prod_mul (fun r : Rp => (r : ℝ) ^ _) (fun w : Sph => pf H w), rho_mom (by positivity)] at z
      --> z : √2 ^ ↑(l + 1) * Gamma (3 / 2 + ↑(l + 1) / 2) / Gamma (3 / 2) * ∫ (y : ↑Sph), pf H ↑y ∂sg = 0
      rw [(mul_eq_zero.1 z).resolve_left (by positivity)]
      --> ⊢ 0 = pf H 0
      simpa using (sc a.1 0 0).symm
  have c (i) (k) (p : Poly) : pderiv i (homogeneousComponent k p) =
      if k = 0 then 0 else homogeneousComponent (k - 1) (pderiv i p) := by
    ext d; /-> d : Fin 3 →₀ ℕ  ⊢ coeff d ((pderiv i) ((homogeneousComponent k) p)) = coeff d (if k = 0 then 0 else …) -/ cases k <;> simp [coeff_pderiv, coeff_homogeneousComponent]
  have a (k) : Harm k (homogeneousComponent k p) := ⟨homogeneousComponent_isHomogeneous _ _, by
    --> k : ℕ  ⊢ lap ((homogeneousComponent k) p) = 0
    simp only [lap, c, apply_ite (pderiv _), map_zero, sum_ite_irrel, ← map_sum] at hp ⊢; /-> hp : ∑ i, (pderiv i) ((pderiv i) p) = 0  ⊢ (if k = 0 then ∑ x, 0 else if k - 1 = 0 then ∑ x, 0 else (homogeneousComponent (k - 1 - 1)) (∑ x, (pderiv x) ((pderiv x) p))) = 0 -/ simp [hp]⟩
  rw [← sum_homogeneousComponent p]; simp only [pf, map_sum]
  --> ⊢ ∫ (w : ↑Sph), ∑ x ∈ range (totalDegree p + 1), (eval fun i => (↑w).ofLp i) ((homogeneousComponent x) p) ∂sg = ∑ x ∈ range (totalDegree p + 1), (eval fun i => WithLp.ofLp 0 i) ((homogeneousComponent x) p)
  rw [integral_finsetSum]
  --> ⊢ ∑ i ∈ range (totalDegree p + 1), ∫ (a : ↑Sph), (eval fun i => (↑a).ofLp i) ((homogeneousComponent i) p) ∂sg = …
  · exact sum_congr rfl fun k _ => har (a k)
  --> ⊢ ∀ i ∈ range (totalDegree p + 1), Integrable (fun w => (eval fun i => (↑w).ofLp i) ((homogeneousComponent i) p)) sg
  · exact fun k _ => cont_int ((pf_cont _).comp continuous_subtype_val)

lemma chain {R : Type*} [CommRing R] [Algebra ℝ R] (D : Derivation ℝ R R) (v : Fin 3 → R) (p : Poly) :
    D (aeval v p) = ∑ j, D (v j) * aeval v (pderiv j p) := by
  induction p using poly_ind with
  --> ⊢ D ((aeval v) 1) = ∑ j, D (v j) * (aeval v) ((pderiv j) 1)
  | one => simp
  --> q : Poly;  hp : D ((aeval v) p) = ∑ j, D (v j) * (aeval v) ((pderiv j) p)
  --> hq : D ((aeval v) q) = ∑ j, D (v j) * (aeval v) ((pderiv j) q)
  --> ⊢ D ((aeval v) (p + q)) = ∑ j, D (v j) * (aeval v) ((pderiv j) (p + q))
  | add p q hp hq => simp [hp, hq, mul_add, sum_add_distrib]
  --> c : ℝ;  hp : D ((aeval v) p) = ∑ j, D (v j) * (aeval v) ((pderiv j) p)
  --> ⊢ D ((aeval v) (c • p)) = ∑ j, D (v j) * (aeval v) ((pderiv j) (c • p))
  | smul c p hp => simp [hp, smul_sum]
  | mul k p hp =>
    --> k : Fin 3;  hp : D ((aeval v) p) = ∑ j, D (v j) * (aeval v) ((pderiv j) p)
    --> ⊢ D ((aeval v) (X k * p)) = ∑ j, D (v j) * (aeval v) ((pderiv j) (X k * p))
    simp only [pd_Xmul, map_add, map_mul, aeval_X, D.leibniz, hp, apply_ite (aeval v), mul_add, sum_add_distrib]
    --> ⊢ v k • ∑ j, D (v j) * (aeval v) ((pderiv j) p) + (aeval v) p • D (v k) = ∑ x, D (v x) * (v k * (aeval v) ((pderiv x) p)) + ∑ x, D (v x) * if k = x then (aeval v) p else (aeval v) 0
    simp [Fin.sum_univ_three (fun x => D (v x) * _)]; /-> ⊢ v k * (D (v 0) * (aeval v) ((pderiv 0) p) + D (v 1) * (aeval v) ((pderiv 1) p) + D (v 2) * (aeval v) ((pderiv 2) p)) + (aeval v) p * D (v k) = D (v 0) * (v k * (aeval v) ((pderiv 0) p)) + D (v 1) * (v k * (aeval v) ((pderiv 1) p)) + D (v 2) * (v k * (aeval v) ((pderiv 2) p)) + D (v k) * (aeval v) p -/ ring

lemma sphere_mean' {H : Poly} (hH : lap H = 0) (x : Space) (r : ℝ) : ∫ w, pf H (x + r • (w : Space)) ∂sg = pf H x := by
  let v (i : Fin 3) : Poly := C (x i) + r • X i
  have d (i) (p : Poly) : pderiv i (aeval v p) = r • aeval v (pderiv i p) := by
    rw [chain]; simp only [v, map_add, pderiv_C, Derivation.map_smul, pd_X]; /-> ⊢ ∑ x_1, (0 + r • if x_1 = i then 1 else 0) * (aeval fun i => C (x.ofLp i) + r • X i) ((pderiv x_1) p) = r • (aeval fun i => C (x.ofLp i) + r • X i) ((pderiv i) p) -/ simp
  have e (w) : pf (aeval v H) w = pf H (x + r • w) := by
    simp only [pf, ← aeval_eq_eval, comp_aeval_apply]; /-> ⊢ (aeval fun i => (aeval fun i => w.ofLp i) (v i)) H = (aeval fun i => (x + r • w).ofLp i) H -/ simp [v]
  have := sphere_mean (p := aeval v H) (by
    --> ⊢ lap ((aeval v) H) = 0
    simp only [lap, d, Derivation.map_smul, ← smul_sum, ← map_sum] at hH ⊢; /-> hH : ∑ i, (pderiv i) ((pderiv i) H) = 0  ⊢ r • r • (aeval v) (∑ x, (pderiv x) ((pderiv x) H)) = 0 -/ simp [hH])
  --> this : ∫ (w : ↑Sph), pf ((aeval v) H) ↑w ∂sg = pf ((aeval v) H) 0
  simpa only [e, smul_zero, add_zero] using this

abbrev Co := C(SS, ℝ)
abbrev R4 := MvPolynomial (Option (Fin 3)) Co
def ev (z : Om) : R4 →ₐ[ℝ] ℝ :=
  aevalTower (ContinuousMap.evalAlgHom ℝ ℝ z.2) fun o => o.elim (cc * z.1.2) fun i => cc * z.1.1 i
def mr (k : ℕ) : ℝ := 2 ^ hardness * Gamma (3 / 2 + (hardness + k) / 2) / Gamma (3 / 2)
lemma mr_pos (k) : 0 < mr k := by have := hard0; unfold mr; /-> this : 0 ≤ hardness  ⊢ 0 < 2 ^ hardness * Gamma (3 / 2 + (hardness + ↑k) / 2) / Gamma (3 / 2) -/ positivity
lemma mr_eq (k : ℕ) : ∫ r, wt r * (cc * r) ^ k ∂rho = mr k := by
  have := hard0; have := cc_pos
  --> this✝ : 0 ≤ hardness;  this : 0 < cc
  have e (r : Rp) : wt r * (cc * r) ^ k = 2 ^ hardness * (cc ^ (hardness + k) * r ^ (hardness + k)) := by
    have := Rp_pos r
    --> this : 0 < ↑r
    rw [← mul_rpow (by positivity) (by positivity), rpow_add (by positivity), wt, mul_rpow (by positivity) (by positivity),
      rpow_natCast, mul_assoc]
  simp only [e, integral_const_mul]
  --> ⊢ 2 ^ hardness * (cc ^ (hardness + ↑k) * ∫ (a : ↑Rp), ↑a ^ (hardness + ↑k) ∂rho) = mr k
  rw [rho_mom (by positivity), mul_div_assoc, ← mul_assoc (cc ^ _), ← mul_rpow (by positivity) (by positivity),
    show cc * √2 = 1 by simp [cc, div_mul_eq_mul_div], one_rpow, mr]; /-> ⊢ 2 ^ hardness * (1 * (Gamma (3 / 2 + (hardness + ↑k) / 2) / Gamma (3 / 2))) = 2 ^ hardness * Gamma (3 / 2 + (hardness + ↑k) / 2) / Gamma (3 / 2) -/ ring

lemma ev_mon (d a) : Integrable (fun z => wt z.1.2 * ev z (monomial d a)) mu ∧
    ∫ z, wt z.1.2 * ev z (monomial d a) ∂mu =
    (∏ i, cc ^ d (some i) * mom (d (some i))) * mr (d none) * ∫ w, a w ∂sg.prod sg := by
  let A (v : Space) := (∏ i, cc ^ d (some i)) * ∏ i, v i ^ d (some i)
  let B (r : Rp) := wt r * (cc * r) ^ d none
  have e (z) : wt z.1.2 * ev z (monomial d a) = A z.1.1 * B z.1.2 * a z.2 := by
    simp [ev, monomial_eq, Fintype.prod_option, A, B, mul_pow, prod_mul_distrib]; /-> ⊢ wt z.1.2 * (a z.2 * (cc ^ d none * ↑z.1.2 ^ d none * ((∏ x, cc ^ d (some x)) * ∏ x, z.1.1.ofLp x ^ d (some x)))) = ((∏ i, cc ^ d (some i)) * ∏ x, z.1.1.ofLp x ^ d (some x)) * (wt z.1.2 * (cc ^ d none * ↑z.1.2 ^ d none)) * a z.2 -/ ring
  have iA : Integrable A Gm := Integrable.const_mul (by simpa [pf] using (pf_gr (∏ i, X i ^ d (some i))).int (pf_gr 1)) _
  have iB : Integrable B rho := .of_integral_ne_zero (by rw [mr_eq]; /-> ⊢ mr (d none) ≠ 0 -/ exact (mr_pos _).ne')
  simp only [e]
  --> ⊢ Integrable (fun z => A z.1.1 * B z.1.2 * a z.2) mu ∧ ∫ (z : Om), A z.1.1 * B z.1.2 * a z.2 ∂mu = …
  refine ⟨(iA.mul_prod iB).mul_prod (cont_int a.continuous), ?_⟩
  --> ⊢ ∫ (z : Om), A z.1.1 * B z.1.2 * a z.2 ∂mu = (∏ i, cc ^ d (some i) * mom (d (some i))) * mr (d none) * ∫ (w : ↑Sph × ↑Sph), a w ∂sg.prod sg
  rw [integral_prod_mul (fun p : Space × Rp => A p.1 * B p.2) a, integral_prod_mul, mr_eq, integral_const_mul, mom_prod,
    prod_mul_distrib]
lemma ev_int (P) : Integrable (fun z => wt z.1.2 * ev z P) mu := by
  induction P using MvPolynomial.induction_on' with
  --> p q : MvPolynomial (Option (Fin 3)) Co;  hp : Integrable (fun z => wt z.1.2 * (ev z) p) mu
  --> hq : Integrable (fun z => wt z.1.2 * (ev z) q) mu
  --> ⊢ Integrable (fun z => wt z.1.2 * (ev z) (p + q)) mu
  | add p q hp hq => simpa only [map_add, mul_add] using hp.fun_add hq
  --> d : Option (Fin 3) →₀ ℕ;  a : Co  ⊢ Integrable (fun z => wt z.1.2 * (ev z) ((monomial d) a)) mu
  | monomial d a => exact (ev_mon d a).1
def Lam : R4 →ₗ[ℝ] ℝ where
  toFun P := ∫ z, wt z.1.2 * ev z P ∂mu
  map_add' p q := by simp only [map_add, mul_add]; /-> ⊢ ∫ (z : Om), wt z.1.2 * (ev z) p + wt z.1.2 * (ev z) q ∂mu = ∫ (z : Om), wt z.1.2 * (ev z) p ∂mu + ∫ (z : Om), wt z.1.2 * (ev z) q ∂mu -/ exact integral_add (ev_int p) (ev_int q)
  map_smul' c p := by simp [mul_left_comm _ c, integral_const_mul]
lemma Lam_mon (d a) : Lam (monomial d a) =
    (∏ i, cc ^ d (some i) * mom (d (some i))) * mr (d none) * ∫ w, a w ∂sg.prod sg := (ev_mon d a).2

abbrev dx (i : Fin 3) : Derivation ℝ R4 R4 := (pderiv (some i)).restrictScalars ℝ
def dr : Derivation ℝ R4 R4 := (X none : R4) • (pderiv none).restrictScalars ℝ
def xx (i : Fin 3) : R4 := X (some i)
def yy (e : Dir) (i : Fin 3) : R4 := X none * C ⟨fun w => e w i, by fun_prop⟩
lemma Lam_x (i P) : Lam (dx i P) = 2 * Lam (xx i * P) := by
  induction P using MvPolynomial.induction_on' with
  --> p q : MvPolynomial (Option (Fin 3)) Co;  hp : Lam ((dx i) p) = 2 * Lam (xx i * p)
  --> hq : Lam ((dx i) q) = 2 * Lam (xx i * q)  ⊢ Lam ((dx i) (p + q)) = 2 * Lam (xx i * (p + q))
  | add p q hp hq => simp only [map_add, mul_add, hp, hq]
  | monomial d a =>
    --> d : Option (Fin 3) →₀ ℕ;  a : Co  ⊢ Lam ((dx i) ((monomial d) a)) = 2 * Lam (xx i * (monomial d) a)
    rw [xx, X, monomial_mul, Derivation.restrictScalars_apply, pderiv_monomial, Lam_mon, Lam_mon]
    --> ⊢ (∏ i_1, cc ^ (d - fun₀ | some i => 1) (some i_1) * mom ((d - fun₀ | some i => 1) (some i_1))) * mr ((d - fun₀ | some i => 1) none) * ∫ (w : ↑Sph × ↑Sph), (a * ↑(d (some i))) w ∂sg.prod sg = 2 * ((∏ i_1, cc ^ ((fun₀ | some i => 1) + d) (some i_1) * mom (((fun₀ | some i => 1) + d) (some i_1))) * mr (((fun₀ | some i => 1) + d) none) * ∫ (w : ↑Sph × ↑Sph), (1 * a) w ∂sg.prod sg)
    simp [Finsupp.single_apply, mom_stein, cc_sq, integral_mul_const]; /-> ⊢ (∏ x, cc ^ (d (some x) - if i = x then 1 else 0) * mom (d (some x) - if i = x then 1 else 0)) * mr (d none) * ((∫ (a_1 : ↑Sph × ↑Sph), a a_1 ∂sg.prod sg) * ↑(d (some i))) = 2 * ((2⁻¹ * ↑(d (some i)) * ∏ j, cc ^ (d (some j) - if i = j then 1 else 0) * mom (d (some j) - if i = j then 1 else 0)) * mr (d none) * ∫ (w : ↑Sph × ↑Sph), a w ∂sg.prod sg) -/ ring
lemma Lam_r (P) : Lam (dr P) + (3 + hardness) * Lam P = 2 * Lam ((∑ i, yy d1 i ^ 2) * P) := by
  have e : ∑ i, yy d1 i ^ 2 = X none ^ 2 := by
    simp only [yy, mul_pow, ← mul_sum, ← C_pow, ← map_sum]
    --> ⊢ X none ^ 2 * C (∑ x, { toFun := fun w => (d1 w).ofLp x, continuous_toFun := ⋯ } ^ 2) = X none ^ 2
    convert mul_one _; convert C_1; ext w
    --> w : SS  ⊢ (∑ x, { toFun := fun w => (d1 w).ofLp x, continuous_toFun := ⋯ } ^ 2) w = 1 w
    simpa [d1] using (EuclideanSpace.real_norm_sq_eq (w.1 : Space)).symm
  have m (k : ℕ) : mr (2 + k) = (3 + hardness + k) / 2 * mr k := by
    have := hard0
    --> this : 0 ≤ hardness
    rw [mr, mr, show 3 / 2 + (hardness + (2 + k : ℕ)) / 2 = 3 / 2 + (hardness + k) / 2 + 1 by push_cast; /-> ⊢ 3 / 2 + (hardness + (2 + ↑k)) / 2 = 3 / 2 + (hardness + ↑k) / 2 + 1 -/ ring,
      Gamma_add_one (by positivity)]; /-> ⊢ 2 ^ hardness * ((3 / 2 + (hardness + ↑k) / 2) * Gamma (3 / 2 + (hardness + ↑k) / 2)) / Gamma (3 / 2) = (3 + hardness + ↑k) / 2 * (2 ^ hardness * Gamma (3 / 2 + (hardness + ↑k) / 2) / Gamma (3 / 2)) -/ ring
  rw [e]
  --> ⊢ Lam (dr P) + (3 + hardness) * Lam P = 2 * Lam (X none ^ 2 * P)
  induction P using MvPolynomial.induction_on' with
  --> p q : MvPolynomial (Option (Fin 3)) Co
  --> hp : Lam (dr p) + (3 + hardness) * Lam p = 2 * Lam (X none ^ 2 * p)
  --> hq : Lam (dr q) + (3 + hardness) * Lam q = 2 * Lam (X none ^ 2 * q)
  --> ⊢ Lam (dr (p + q)) + (3 + hardness) * Lam (p + q) = 2 * Lam (X none ^ 2 * (p + q))
  | add p q hp hq => simp only [map_add, mul_add]; /-> ⊢ Lam (dr p) + Lam (dr q) + ((3 + hardness) * Lam p + (3 + hardness) * Lam q) = 2 * Lam (X none ^ 2 * p) + 2 * Lam (X none ^ 2 * q) -/ linarith
  | monomial d a =>
    --> d : Option (Fin 3) →₀ ℕ;  a : Co
    --> ⊢ Lam (dr ((monomial d) a)) + (3 + hardness) * Lam ((monomial d) a) = 2 * Lam (X none ^ 2 * (monomial d) a)
    rw [dr, Derivation.smul_apply, Derivation.restrictScalars_apply, smul_eq_mul, X_mul_pderiv_monomial, X_pow_eq_monomial,
      monomial_mul, map_nsmul, Lam_mon, Lam_mon]
    --> ⊢ d none • ((∏ i, cc ^ d (some i) * mom (d (some i))) * mr (d none) * ∫ (w : ↑Sph × ↑Sph), a w ∂sg.prod sg) + (3 + hardness) * ((∏ i, cc ^ d (some i) * mom (d (some i))) * mr (d none) * ∫ (w : ↑Sph × ↑Sph), a w ∂sg.prod sg) = 2 * ((∏ i, cc ^ ((fun₀ | none => 2) + d) (some i) * mom (((fun₀ | none => 2) + d) (some i))) * mr (((fun₀ | none => 2) + d) none) * ∫ (w : ↑Sph × ↑Sph), (1 * a) w ∂sg.prod sg)
    simp [m]; /-> ⊢ ↑(d none) * … + … = 2 * ((∏ x, cc ^ d (some x) * mom (d (some x))) * ((3 + hardness + ↑(d none)) / 2 * mr (d none)) * ∫ (w : ↑Sph × ↑Sph), a w ∂sg.prod sg) -/ ring

def sb (e : Dir) : Poly →ₐ[ℝ] R4 := aeval fun i => xx i + yy e i
lemma sb_X (e i) : sb e (X i) = xx i + yy e i := aeval_X _ _
lemma dx_xx (i j) : dx i (xx j) = if j = i then 1 else 0 := by simp [xx, pderiv_X, Pi.single_apply]
lemma dx_yy (i j e) : dx i (yy e j) = 0 := by simp [yy]
lemma dx_sb (i e p) : dx i (sb e p) = sb e (pderiv i p) := by
  rw [sb, chain]; simp only [map_add, dx_xx, dx_yy]; /-> ⊢ ∑ x, ((if x = i then 1 else 0) + 0) * (aeval fun i => xx i + yy e i) ((pderiv x) p) = (aeval fun i => xx i + yy e i) ((pderiv i) p) -/ simp
lemma dr_sb (e p) : dr (sb e p) = ∑ i, yy e i * sb e (pderiv i p) := by
  have k (i) : dr (xx i + yy e i) = yy e i := by simp [dr, xx, yy]
  rw [sb, chain]; /-> ⊢ ∑ j, dr (xx j + yy e j) * (aeval fun i => xx i + yy e i) ((pderiv j) p) = ∑ i, yy e i * (aeval fun i => xx i + yy e i) ((pderiv i) p) -/ simp only [k]
lemma yy_zero (i) : yy 0 i = 0 := by
  change (X none : R4) * C 0 = 0; simp
lemma yy_neg (e i) : yy (-e) i = -yy e i := by
  have (a : Co) : (X none : R4) * C (-a) = -(X none * C a) := by rw [map_neg]; /-> ⊢ X none * -C a = -(X none * C a) -/ ring
  exact this ⟨fun w => e w i, by fun_prop⟩

def Bv (e : Dir) : Form := ((LinearMap.mul ℝ R4).compr₂ Lam).compl₁₂ (sb d1).toLinearMap (sb e).toLinearMap
lemma Bv_apply (e p q) : Bv e p q = Lam (sb d1 p * sb e q) := rfl
lemma Bv_eq (e p q) : Bv e p q = II d1 e (pf p) (pf q) := by
  have k (z e p) : ev z (sb e p) = pf p (vel e z) := by
    rw [sb, comp_aeval_apply, pf, ← aeval_eq_eval]; congr 2; ext i; simp [ev, xx, yy, vel]; /-> i : Fin 3  ⊢ cc * ↑z.1.2 * (e z.2).ofLp i = cc * (↑z.1.2 * (e z.2).ofLp i) -/ ring
  change ∫ z, wt z.1.2 * ev z (sb d1 p * sb e q) ∂mu = _
  --> ⊢ ∫ (z : Om), wt z.1.2 * (ev z) ((sb d1) p * (sb e) q) ∂mu = II d1 e (pf p) (pf q)
  simp only [map_mul, k]; /-> ⊢ ∫ (z : Om), wt z.1.2 * (pf p (vel d1 z) * pf q (vel e z)) ∂mu = II d1 e (pf p) (pf q) -/ rfl
def BB (e : Dir) : Form := (Bv e).compl₁₂ wick wick
lemma BB_apply (e p q) : BB e p q = Bv e (wick p) (wick q) := rfl

lemma rel_aux {R : Type*} [CommRing R] [Algebra ℝ R] (L : R →ₗ[ℝ] ℝ) (D : Fin 3 → Derivation ℝ R R) (E : Derivation ℝ R R)
    (x y y' : Fin 3 → R) (s s' : Poly →ₐ[ℝ] R) (γ : ℝ)
    (hx : ∀ i P, L (D i P) = 2 * L (x i * P)) (hr : ∀ P, L (E P) + (3 + γ) * L P = 2 * L ((∑ i, y i ^ 2) * P))
    (Dx : ∀ i, D i (x i) = 1) (Dy : ∀ i, D i (y i) = 0) (sX : ∀ i, s (X i) = x i + y i) (sX' : ∀ i, s' (X i) = x i + y' i)
    (Ds : ∀ i p, D i (s p) = s (pderiv i p)) (Ds' : ∀ i p, D i (s' p) = s' (pderiv i p))
    (Es : ∀ p, E (s p) = ∑ i, y i * s (pderiv i p)) (Es' : ∀ p, E (s' p) = ∑ i, y' i * s' (pderiv i p)) (f g : Poly) :
    2 * L (s (sq3 * f - (2 : ℝ) • eul f - (3 : ℝ) • f + lap f) * s' g) =
      L (s f * s' (eul g - lap g)) - L (s (eul f - lap f) * s' g) + 2 * (γ / 2) * L (s f * s' g) +
      2 * ∑ i, L (s (X i * f - pderiv i f) * s' (pderiv i g)) := by
  let F := s f * s' g
  let A (i) := (x i + y i + y i) * F - D i F
  have : (2 : ℝ) • (s (sq3 * f - (2 : ℝ) • eul f - (3 : ℝ) • f + lap f) * s' g) =
      s f * s' (eul g - lap g) - s (eul f - lap f) * s' g + (2 : ℝ) • ∑ i, s (X i * f - pderiv i f) * s' (pderiv i g) -
      (E F + (3 : ℝ) • F - (2 : ℝ) • ((∑ i, y i ^ 2) * F)) - ∑ i, (D i (A i) - (2 : ℝ) • (x i * A i)) := by
    simp only [A, F, sq3, eul, lap, Fin.sum_univ_three, map_add, map_sub, map_mul, map_smul, Derivation.leibniz, Dx, Dy, Ds, Ds',
      Es, Es', sX, sX', smul_eq_mul]
    simp only [Algebra.smul_def, map_ofNat]; ring
  have := congrArg L this
  --> this : L (2 • …) = L (… - …)
  simp only [L.map_add, L.map_sub, L.map_smul, map_sum L, hx, smul_eq_mul, sub_self, sum_const_zero] at this
  --> this : 2 * L … = L (s f * s' (eul g - lap g)) - L (s (eul f - lap f) * s' g) + 2 * ∑ x, L (s (X x * f - (pderiv x) f) * s' ((pderiv x) g)) - (L (E F) + 3 * L F - 2 * L ((∑ i, y i ^ 2) * F)) - 0
  linarith [hr F]

lemma Bv_one (e p) : Bv e p 1 = Bv d2 p 1 := by simp only [Bv_apply, map_one]
lemma Bv_symm2 (p q) : Bv d2 p q = Bv d2 q p := by
  rw [Bv_eq, Bv_eq, II_comm]; /-> ⊢ II d2 d1 (pf q) (pf p) = II d1 d2 (pf q) (pf p) -/ exact II_map mp3 (pf_cont _) (pf_cont _)
lemma Bv_gain (f : Poly) {l : ℕ} {H} (a : Harm l H) : l * Bv d2 f H = ∑ i, 1 / 2 * Bv d2 (pderiv i f) (pderiv i H) := by
  have mv (f) {l H} (a : Harm l H) : Bv d2 f H = Bv 0 f H := by
    rw [Bv_eq, Bv_eq, II, II, integral_prod _ (ker_int _ _ (pf_gr _) (pf_gr _)), integral_prod _ (ker_int _ _ (pf_gr _) (pf_gr _))]
    --> ⊢ ∫ (x : Space × ↑Rp), ∫ (y : SS), ker d1 d2 (pf f) (pf H) (x, y) ∂sg.prod sg ∂Gm.prod rho = ∫ (x : Space × ↑Rp), ∫ (y : SS), ker d1 0 (pf f) (pf H) (x, y) ∂sg.prod sg ∂Gm.prod rho
    congr 1; ext ⟨x, r⟩
    --> x : Space;  r : ↑Rp
    --> ⊢ ∫ (y : SS), ker d1 d2 (pf f) (pf H) ((x, r), y) ∂sg.prod sg = ∫ (y : SS), ker d1 0 (pf f) (pf H) ((x, r), y) ∂sg.prod sg
    simp only [ker, integral_const_mul]; congr 1
    --> ⊢ ∫ (a : SS), pf f (vel d1 ((x, r), a)) * pf H (vel d2 ((x, r), a)) ∂sg.prod sg = ∫ (a : SS), pf f (vel d1 ((x, r), a)) * pf H (vel 0 ((x, r), a)) ∂sg.prod sg
    refine (integral_prod_mul (fun w : Sph => pf f (cc • (x + (r : ℝ) • w))) (fun w : Sph => pf H (cc • (x + (r : ℝ) • w)))).trans
      (Eq.trans ?_ (integral_prod_mul (fun w : Sph => pf f (cc • (x + (r : ℝ) • w))) (fun w : Sph => pf H (cc • (x + (r : ℝ) • 0)))).symm)
    --> ⊢ (∫ (x_1 : ↑Sph), pf f (cc • (x + ↑r • ↑x_1)) ∂sg) * ∫ (y : ↑Sph), pf H (cc • (x + ↑r • ↑y)) ∂sg = (∫ (x_1 : ↑Sph), pf f (cc • (x + ↑r • ↑x_1)) ∂sg) * ∫ (y : ↑Sph), pf H (cc • (x + ↑r • 0)) ∂sg
    congr 1; /-> ⊢ ∫ (y : ↑Sph), pf H (cc • (x + ↑r • ↑y)) ∂sg = ∫ (y : ↑Sph), pf H (cc • (x + ↑r • 0)) ∂sg -/ simp [smul_smul, sphere_mean' a.2]
  have z := congrArg (Bv 0 f) a.2
  --> z : ((Bv 0) f) (lap H) = ((Bv 0) f) 0
  rw [mv f a, ← smul_eq_mul, ← map_smul, ← a.eul]
  --> ⊢ ((Bv 0) f) (eul H) = ∑ i, 1 / 2 * ((Bv d2) ((pderiv i) f)) ((pderiv i) H)
  have k (i) : Bv 0 f (X i * pderiv i H) = 1 / 2 * Bv 0 (pderiv i f) (pderiv i H) + 1 / 2 * Bv 0 f (pderiv i (pderiv i H)) := by
    have := Lam_x i (sb d1 f * sb 0 (pderiv i H))
    --> this : Lam ((dx i) ((sb d1) f * (sb 0) ((pderiv i) H))) = 2 * Lam (xx i * ((sb d1) f * (sb 0) ((pderiv i) H)))
    simp only [Derivation.leibniz, dx_sb, smul_eq_mul, map_add, mul_comm (sb 0 _)] at this
    --> this : Lam ((sb d1) f * (sb 0) ((pderiv i) ((pderiv i) H))) + Lam ((sb d1) ((pderiv i) f) * (sb 0) ((pderiv i) H)) = …
    simp only [Bv_apply, map_mul, sb_X, yy_zero, add_zero, mul_left_comm _ (xx i)]; /-> ⊢ Lam (xx i * ((sb d1) f * (sb 0) ((pderiv i) H))) = 1 / 2 * Lam ((sb d1) ((pderiv i) f) * (sb 0) ((pderiv i) H)) + 1 / 2 * Lam ((sb d1) f * (sb 0) ((pderiv i) ((pderiv i) H))) -/ linarith
  simp only [lap, map_sum, map_zero] at z
  --> z : ∑ x, ((Bv 0) f) ((pderiv x) ((pderiv x) H)) = 0
  simp only [eul, map_sum, k, mv _ (a.pd _), sum_add_distrib, ← mul_sum, z]; /-> ⊢ 1 / 2 * ∑ i, ((Bv 0) ((pderiv i) f)) ((pderiv i) H) + 1 / 2 * 0 = 1 / 2 * ∑ i, ((Bv 0) ((pderiv i) f)) ((pderiv i) H) -/ simp

lemma coll_of (e : Dir) (a : ℝ) (symm : ∀ p q, Bv e p q = Bv e q p)
    (base : ∀ p (l : ℕ) H, Harm l H → l * BB e p H =
      ∑ i, (a * BB e (pderiv i p) (pderiv i H) + (2 * a - 1) * BB e (X i * p) (pderiv i H))) :
    Coll (hardness / 2) a (mr 0) (BB e) where
  symm p q := by rw [BB_apply, BB_apply, symm]
  rel p q := by
    --> ⊢ 2 * ((BB e) (sq3 * p)) q = ((BB e) p) (eul q) - ((BB e) (eul p)) q + 2 * (hardness / 2) * ((BB e) p) q + 2 * ∑ i, ((BB e) (X i * p)) ((pderiv i) q)
    simp only [BB_apply, Bv_apply, wick_sq3, wick_eul, wick_X, wick_pd]
    --> ⊢ 2 * Lam ((sb d1) (sq3 * wick p - 2 • eul (wick p) - 3 • wick p + lap (wick p)) * (sb e) (wick q)) = Lam ((sb d1) (wick p) * (sb e) (eul (wick q) - lap (wick q))) - Lam ((sb d1) (eul (wick p) - lap (wick p)) * (sb e) (wick q)) + 2 * (hardness / 2) * Lam ((sb d1) (wick p) * (sb e) (wick q)) + 2 * ∑ i, Lam ((sb d1) (X i * wick p - (pderiv i) (wick p)) * (sb e) ((pderiv i) (wick q)))
    exact rel_aux Lam dx dr xx (yy d1) (yy e) (sb d1) (sb e) hardness Lam_x Lam_r (fun i => by rw [dx_xx, if_pos rfl])
      (fun i => dx_yy _ _ _) (sb_X d1) (sb_X e) (fun i p => dx_sb i d1 p) (fun i p => dx_sb i e p) (dr_sb d1) (dr_sb e)
      (wick p) (wick q)
  zero l H a := by
    --> ⊢ ((BB e) H) 1 = 0
    have := Bv_gain 1 a
    --> this : ↑(l + 1) * ((Bv d2) 1) H = ∑ i, 1 / 2 * ((Bv d2) ((pderiv i) 1)) ((pderiv i) H)
    rw [BB_apply, wick_one, a.wick, Bv_one, Bv_symm2]
    --> ⊢ ((Bv d2) 1) H = 0
    simpa [-Nat.cast_add] using this
  one := by simpa [BB_apply, Bv_apply, mom] using Lam_mon 0 1
  base p l H a := by simpa using base p _ H a

lemma Bv_mul (f g) : Bv d1 f g = Bv d1 (f * g) 1 := by simp only [Bv_apply, map_mul, map_one, mul_one]
lemma coll_loss : Coll (hardness / 2) 1 (mr 0) (BB d1) := by
  refine coll_of _ _ (fun p q => by rw [Bv_mul, mul_comm, ← Bv_mul]) fun p l H a => ?_
  --> p : Poly;  l : ℕ;  H : Poly;  a : Harm l H
  --> ⊢ ↑l * ((BB d1) p) H = ∑ i, (1 * ((BB d1) ((pderiv i) p)) ((pderiv i) H) + (2 * 1 - 1) * ((BB d1) (X i * p)) ((pderiv i) H))
  simp only [BB_apply, wick_X, wick_pd, a.wick]
  --> ⊢ ↑l * ((Bv d1) (wick p)) H = ∑ x, (1 * ((Bv d1) ((pderiv x) (wick p))) ((pderiv x) H) + (2 * 1 - 1) * ((Bv d1) (X x * wick p - (pderiv x) (wick p))) ((pderiv x) H))
  rw [← smul_eq_mul, ← map_smul, ← a.eul, eul, map_sum]
  --> ⊢ ∑ x, ((Bv d1) (wick p)) (X x * (pderiv x) H) = …
  refine sum_congr rfl fun i _ => ?_
  --> i : Fin 3;  x✝ : i ∈ univ
  --> ⊢ ((Bv d1) (wick p)) (X i * (pderiv i) H) = 1 * ((Bv d1) ((pderiv i) (wick p))) ((pderiv i) H) + (2 * 1 - 1) * ((Bv d1) (X i * wick p - (pderiv i) (wick p))) ((pderiv i) H)
  rw [Bv_mul, mul_left_comm, ← mul_assoc, ← Bv_mul, map_sub, LinearMap.sub_apply]; /-> ⊢ ((Bv d1) (X i * wick p)) ((pderiv i) H) = … + (2 * 1 - 1) * (((Bv d1) (X i * wick p)) ((pderiv i) H) - ((Bv d1) ((pderiv i) (wick p))) ((pderiv i) H)) -/ ring
lemma coll_partner : Coll (hardness / 2) 0 (mr 0) (BB (-d1)) := by
  refine coll_of _ _ (fun p q => by rw [Bv_eq, Bv_eq, II_comm]; exact II_map mp1 (pf_cont _) (pf_cont _)) fun p l H a => ?_
  --> p : Poly;  l : ℕ;  H : Poly;  a : Harm l H
  --> ⊢ ↑l * ((BB (-d1)) p) H = ∑ i, (0 * ((BB (-d1)) ((pderiv i) p)) ((pderiv i) H) + (2 * 0 - 1) * ((BB (-d1)) (X i * p)) ((pderiv i) H))
  rw [← smul_eq_mul, ← map_smul, ← a.eul, eul, map_sum]
  --> ⊢ ∑ x, ((BB (-d1)) p) (X x * (pderiv x) H) = …
  refine sum_congr rfl fun i _ => ?_
  --> i : Fin 3;  x✝ : i ∈ univ  ⊢ ((BB (-d1)) p) (X i * (pderiv i) H) = … + …
  have k (f g : Poly) : Bv (-d1) (X i * f) g + Bv (-d1) f (X i * g) = Bv (-d1) (pderiv i f) g + Bv (-d1) f (pderiv i g) := by
    have := Lam_x i (sb d1 f * sb (-d1) g)
    --> this : Lam ((dx i) ((sb d1) f * (sb (-d1)) g)) = 2 * Lam (xx i * ((sb d1) f * (sb (-d1)) g))
    rw [two_mul, ← map_add] at this
    --> this : … = Lam (xx i * ((sb d1) f * (sb (-d1)) g) + xx i * ((sb d1) f * (sb (-d1)) g))
    simp only [Bv_apply, ← Lam.map_add]
    --> ⊢ Lam ((sb d1) (X i * f) * (sb (-d1)) g + (sb d1) f * (sb (-d1)) (X i * g)) = Lam ((sb d1) ((pderiv i) f) * (sb (-d1)) g + (sb d1) f * (sb (-d1)) ((pderiv i) g))
    convert this.symm using 2 <;> simp only [Derivation.leibniz, dx_sb, smul_eq_mul, map_mul, sb_X, yy_neg] <;> ring
  simp only [BB_apply, wick_X, map_sub, LinearMap.sub_apply]
  --> ⊢ ((Bv (-d1)) (wick p)) (X i * wick ((pderiv i) H)) - ((Bv (-d1)) (wick p)) ((pderiv i) (wick ((pderiv i) H))) = 0 * ((Bv (-d1)) (wick ((pderiv i) p))) (wick ((pderiv i) H)) + (2 * 0 - 1) * (((Bv (-d1)) (X i * wick p)) (wick ((pderiv i) H)) - ((Bv (-d1)) ((pderiv i) (wick p))) (wick ((pderiv i) H)))
  linarith [k (wick p) (wick (pderiv i H))]
lemma coll_gain : Coll (hardness / 2) (1 / 2) (mr 0) (BB d2) :=
  coll_of _ _ Bv_symm2 fun p l H a => by simp [BB_apply, wick_pd, a.wick, Bv_gain _ a]

def DD : Form := BB d1 + BB (-d1) - (2 : ℝ) • BB d2
theorem DD_mat : Mat NN DD (mr 0) (FF (hardness / 2) lamD) := mat_total fock coll_loss coll_partner coll_gain
theorem DD_eq (p) : dissipation (pf (wick p)) = DD p p := by
  simp [dissipation_eq (pf_gr _), DD, BB_apply, Bv_eq]

end BG
end

/-! ## Polynomials and test functions give the same infimum -/
noncomputable section
namespace BG
open MeasureTheory Real Finset Filter Topology
open scoped Nat

lemma exp_tail (y : ℝ) (n : ℕ) : |exp y - ∑ k ∈ range n, y ^ k / k !| ≤ |y| ^ n / n ! * exp |y| := …  -- left out, as it's proved elsewhere

open Polynomial in
lemma weierstrass {δ Z η : ℝ} (hδ : 0 < δ) {G : ℝ → ℝ} (hG : Continuous G) (hZ : ∀ x ≥ Z, G x = G Z) (hη : 0 < η) :
    ∃ P : ℝ[X], ∀ x ≥ 0, |G x - P.eval x| ≤ η * exp (δ * x) := by
  obtain ⟨ε, rfl⟩ : ∃ ε, δ = 4 * ε := ⟨δ / 4, by ring⟩
  --> ⊢ ∃ P, ∀ x ≥ 0, |G x - eval x P| ≤ η * rexp (4 * ε * x)
  have hε : 0 < ε := by linarith
  let App (G : ℝ → ℝ) := ∀ η > 0, ∃ P : ℝ[X], ∀ x ≥ 0, |G x - P.eval x| ≤ η * exp (4 * ε * x)
  have closed {G : ℝ → ℝ} (h : ∀ η > 0, ∃ F, App F ∧ ∀ x ≥ 0, |G x - F x| ≤ η * exp (4 * ε * x)) : App G := by
    intro η hη
    --> hη✝ : 0 < η✝;  hη : η > 0  ⊢ ∃ P, ∀ x ≥ 0, |G x - eval x P| ≤ η * rexp (4 * ε * x)
    obtain ⟨F, a, b⟩ := h _ (half_pos hη)
    --> F : ℝ → ℝ;  a : App F;  b : ∀ x ≥ 0, |G x - F x| ≤ η / 2 * rexp (4 * ε * x)
    obtain ⟨P, c⟩ := a _ (half_pos hη)
    --> P : ℝ[X];  c : ∀ x ≥ 0, |F x - eval x P| ≤ η / 2 * rexp (4 * ε * x)
    exact ⟨P, fun x hx => by linarith [b x hx, c x hx, abs_sub_le (G x) (F x) (P.eval x)]⟩
  have bound (P : ℝ[X]) : ∃ C > 0, ∀ x ≥ 0, |P.eval x| ≤ C * exp (ε * x) := by
    induction P using Polynomial.induction_on' with
    | add p q hp hq =>
      --> p q : ℝ[X];  hp : ∃ C > 0, ∀ x ≥ 0, |eval x p| ≤ C * rexp (ε * x)
      --> hq : ∃ C > 0, ∀ x ≥ 0, |eval x q| ≤ C * rexp (ε * x)
      --> ⊢ ∃ C > 0, ∀ x ≥ 0, |eval x (p + q)| ≤ C * rexp (ε * x)
      obtain ⟨C, _, hp⟩ := hp; obtain ⟨D, _, hq⟩ := hq
      --> C : ℝ;  left✝¹ : C > 0;  hp : ∀ x ≥ 0, |eval x p| ≤ C * rexp (ε * x);  D : ℝ;  left✝ : D > 0
      --> hq : ∀ x ≥ 0, |eval x q| ≤ D * rexp (ε * x)
      exact ⟨C + D, by positivity, fun x hx => by grw [eval_add, abs_add_le, hp x hx, hq x hx, add_mul]⟩
    | monomial n a =>
      --> n : ℕ;  a : ℝ  ⊢ ∃ C > 0, ∀ x ≥ 0, |eval x ((monomial n) a)| ≤ C * rexp (ε * x)
      refine ⟨(|a| + 1) * n ! / ε ^ n, by positivity, fun x hx => ?_⟩
      --> x : ℝ;  hx : x ≥ 0  ⊢ |eval x ((monomial n) a)| ≤ (|a| + 1) * ↑n ! / ε ^ n * rexp (ε * x)
      grw [← pow_div_factorial_le_exp _ (by positivity) n]
      --> ⊢ |eval x ((monomial n) a)| ≤ (|a| + 1) * ↑n ! / ε ^ n * ((ε * x) ^ n / ↑n !)
      rw [eval_monomial, abs_mul, abs_pow, abs_of_nonneg hx, mul_pow]; field_simp
      --> ⊢ |a| * x ^ n ≤ x ^ n * (|a| + 1)
      nlinarith [pow_nonneg hx n]
  have mon (k : ℕ) (P : ℝ[X]) : App fun x => P.eval x * exp (-ε * x) ^ k := by
    induction k generalizing P with
    --> ⊢ App fun x => eval x P * rexp (-ε * x) ^ 0
    | zero => exact fun η hη => ⟨P, fun x hx => by simp; /-> hη✝ : 0 < η✝;  hη : η > 0;  x : ℝ;  hx : x ≥ 0  ⊢ 0 ≤ η * rexp (4 * ε * x) -/ positivity⟩
    | succ k ih =>
      --> ih : ∀ (P : ℝ[X]), App fun x => eval x P * rexp (-ε * x) ^ k
      --> ⊢ App fun x => eval x P * rexp (-ε * x) ^ (k + 1)
      refine closed fun η hη => ?_
      --> hη✝ : 0 < η✝;  hη : η > 0
      --> ⊢ ∃ F, App F ∧ ∀ x ≥ 0, |eval x P * rexp (-ε * x) ^ (k + 1) - F x| ≤ η * rexp (4 * ε * x)
      obtain ⟨B, hB, b⟩ := bound P
      --> B : ℝ;  hB : B > 0;  b : ∀ x ≥ 0, |eval x P| ≤ B * rexp (ε * x)
      obtain ⟨n, hn⟩ := exists_pow_lt_of_lt_one (div_pos hη hB) (by norm_num : (1 / 2 : ℝ) < 1)
      --> n : ℕ;  hn : (1 / 2) ^ n < η / B
      refine ⟨_, ih (P * ∑ j ∈ range n, (C (-ε) * X) ^ j * C (j ! : ℝ)⁻¹), fun x hx => ?_⟩
      --> x : ℝ;  hx : x ≥ 0
      --> ⊢ |eval x P * rexp (-ε * x) ^ (k + 1) - eval x (P * ∑ j ∈ range n, (C (-ε) * X) ^ j * C (↑j !)⁻¹) * rexp (-ε * x) ^ k| ≤ η * rexp (4 * ε * x)
      simp only [eval_mul, eval_finsetSum, eval_pow, eval_C, eval_X, ← div_eq_mul_inv]
      --> ⊢ |eval x P * rexp (-ε * x) ^ (k + 1) - (eval x P * ∑ x_1 ∈ range n, (-ε * x) ^ x_1 / ↑x_1 !) * rexp (-ε * x) ^ k| ≤ η * rexp (4 * ε * x)
      rw [pow_succ', ← mul_assoc, ← sub_mul, ← mul_sub, abs_mul, abs_mul]
      --> ⊢ |eval x P| * |rexp (-ε * x) - …| * |rexp (-ε * x) ^ k| ≤ η * rexp (4 * ε * x)
      have e1 : |exp (-ε * x) ^ k| ≤ 1 := by
        rw [abs_pow, abs_exp]; /-> ⊢ rexp (-ε * x) ^ k ≤ 1 -/ exact pow_le_one₀ (by positivity) (exp_le_one_iff.2 (by nlinarith))
      have e2 : (ε * x) ^ n / n ! ≤ η / B * exp (2 * ε * x) := by
        grw [← hn, ← pow_div_factorial_le_exp _ (by positivity) n, ← mul_div_assoc, ← mul_pow]
        --> ⊢ (ε * x) ^ n / ↑n ! ≤ (1 / 2 * (2 * ε * x)) ^ n / ↑n !
        exact le_of_eq (by ring)
      grw [e1, b x hx, exp_tail]
      --> ⊢ B * rexp (ε * x) * (|-ε * x| ^ n / ↑n ! * rexp |-ε * x|) * 1 ≤ η * rexp (4 * ε * x)
      rw [neg_mul, abs_neg, abs_of_nonneg (by positivity)]
      --> ⊢ B * rexp (ε * x) * ((ε * x) ^ n / ↑n ! * rexp (ε * x)) * 1 ≤ η * rexp (4 * ε * x)
      grw [e2, show 4 * ε * x = ε * x + 2 * ε * x + ε * x by ring, exp_add, exp_add]
      --> ⊢ B * rexp (ε * x) * (η / B * rexp (2 * ε * x) * rexp (ε * x)) * 1 ≤ η * (rexp (ε * x) * rexp (2 * ε * x) * rexp (ε * x))
      exact le_of_eq (by field_simp)
  have poly (Q : ℝ[X]) : App fun x => Q.eval (exp (-ε * x)) := by
    induction Q using Polynomial.induction_on' with
    | add p q hp hq =>
      --> p q : ℝ[X];  hp : App fun x => eval (rexp (-ε * x)) p;  hq : App fun x => eval (rexp (-ε * x)) q
      --> ⊢ App fun x => eval (rexp (-ε * x)) (p + q)
      intro η hη
      --> hη✝ : 0 < η✝;  hη : η > 0
      --> ⊢ ∃ P, ∀ x ≥ 0, |(fun x => eval (rexp (-ε * x)) (p + q)) x - eval x P| ≤ η * rexp (4 * ε * x)
      obtain ⟨P, a⟩ := hp _ (half_pos hη); obtain ⟨Q, b⟩ := hq _ (half_pos hη)
      --> P : ℝ[X];  a : ∀ x ≥ 0, |(fun x => eval (rexp (-ε * x)) p) x - eval x P| ≤ η / 2 * rexp (4 * ε * x)
      --> b : ∀ x ≥ 0, |(fun x => eval (rexp (-ε * x)) q) x - eval x Q| ≤ η / 2 * rexp (4 * ε * x)
      refine ⟨P + Q, fun x hx => ?_⟩
      --> x : ℝ;  hx : x ≥ 0
      --> ⊢ |(fun x => eval (rexp (-ε * x)) (p + q)) x - eval x (P + Q)| ≤ η * rexp (4 * ε * x)
      simp only [eval_add]; grw [add_sub_add_comm, abs_add_le]; /-> ⊢ |eval (rexp (-ε * x)) p - eval x P| + |eval (rexp (-ε * x)) q - eval x Q| ≤ η * rexp (4 * ε * x) -/ linarith [a x hx, b x hx]
    --> n : ℕ;  a : ℝ  ⊢ App fun x => eval (rexp (-ε * x)) ((monomial n) a)
    | monomial n a => simpa using mon n (C a)
  refine closed (fun η hη => ?_) η hη
  --> hη✝ : 0 < η✝;  hη : η > 0  ⊢ ∃ F, App F ∧ ∀ x ≥ 0, |G x - F x| ≤ η * rexp (4 * ε * x)
  obtain ⟨Q, q⟩ := exists_polynomial_near_of_continuousOn 0 1 (fun y => G (log (max y (exp (-ε * Z))) / -ε))
    (hG.comp ((Continuous.log (by fun_prop) fun y => by positivity).div_const _)).continuousOn η hη
  --> Q : ℝ[X];  q : ∀ x ∈ Set.Icc 0 1, |eval x Q - G (log (max x (rexp (-ε * Z))) / -ε)| < η
  refine ⟨_, poly Q, fun x hx => ?_⟩
  --> x : ℝ;  hx : x ≥ 0  ⊢ |G x - eval (rexp (-ε * x)) Q| ≤ η * rexp (4 * ε * x)
  have := q (exp (-ε * x)) ⟨by positivity, exp_le_one_iff.2 (by nlinarith)⟩
  --> this : |eval (rexp (-ε * x)) Q - G (log (max (rexp (-ε * x)) (rexp (-ε * Z))) / -ε)| < η
  have e : G (log (max (exp (-ε * x)) (exp (-ε * Z))) / -ε) = G x := by
    rcases le_total x Z with h | h
    --> h : x ≤ Z
    · rw [max_eq_left (exp_le_exp.2 (by nlinarith))]; /-> ⊢ G (log (rexp (-ε * x)) / -ε) = G x -/ simp [hε.ne']
    --> h : Z ≤ x
    · rw [max_eq_right (exp_le_exp.2 (by nlinarith))]; /-> ⊢ G (log (rexp (-ε * Z)) / -ε) = G x -/ simp [hε.ne', hZ x h]
  rw [e, abs_sub_comm] at this
  --> this : |G x - eval (rexp (-ε * x)) Q| < η
  exact this.le.trans (le_mul_of_one_le_right hη.le (one_le_exp (by positivity)))

def Conv (fs : ℕ → Space → ℝ) (f : Space → ℝ) : Prop :=
  (∃ C, ∀ n, Bd C (fs n)) ∧ ∀ v, Tendsto (fs · v) atTop (𝓝 (f v))
lemma Gr.conv {f} (h : Gr f) : Conv (fun _ => f) f := ⟨h.imp fun _ h _ => h, fun _ => tendsto_const_nhds⟩
lemma Conv.mean {fs f gs g} (hf : Conv fs f) (hg : Conv gs g) :
    Tendsto (fun n => mean fun v => fs n v * gs n v) atTop (𝓝 (mean fun v => f v * g v)) := by
  obtain ⟨⟨C, a⟩, b⟩ := hf; obtain ⟨⟨D, c⟩, d⟩ := hg
  --> b : ∀ (v : Space), Tendsto (fun x => fs x v) atTop (𝓝 (f v));  C : ℝ;  a : ∀ (n : ℕ), Bd C (fs n)
  --> d : ∀ (v : Space), Tendsto (fun x => gs x v) atTop (𝓝 (g v));  D : ℝ;  c : ∀ (n : ℕ), Bd D (gs n)
  simp only [mean_eq]
  --> ⊢ Tendsto (fun n => ∫ (v : Space), fs n v * gs n v ∂Gm) atTop (𝓝 (∫ (v : Space), f v * g v ∂Gm))
  exact tendsto_integral_of_dominated_convergence _ (fun n => ((a n).1.mul (c n).1).aestronglyMeasurable)
    (int_exp.const_mul (C * D)) (fun n => .of_forall ((a n).mul_le (c n))) (.of_forall fun v => (b v).mul (d v))
lemma Conv.diss {fs f} (hf : Conv fs f) (g : Gr f) : Tendsto (fun n => dissipation (fs n)) atTop (𝓝 (dissipation f)) := by
  obtain ⟨⟨C, a⟩, b⟩ := hf
  --> b : ∀ (v : Space), Tendsto (fun x => fs x v) atTop (𝓝 (f v));  C : ℝ;  a : ∀ (n : ℕ), Bd C (fs n)
  have k (e) (he : Short e) : Tendsto (fun n => II d1 e (fs n) (fs n)) atTop (𝓝 (II d1 e f f)) :=
    tendsto_integral_of_dominated_convergence _ (fun n => (ker_cont _ _ (a n).1 (a n).1).aestronglyMeasurable)
      (int_en.const_mul (16 * C * C)) (fun n => .of_forall (ker_le (a n) (a n) short1 he))
      (.of_forall fun v => ((b _).mul (b _)).const_mul _)
  simp only [dissipation_eq g, dissipation_eq ⟨C, a _⟩]
  --> ⊢ Tendsto (fun n => II d1 d1 (fs n) (fs n) + II d1 (-d1) (fs n) (fs n) - 2 * II d1 d2 (fs n) (fs n)) atTop (𝓝 (II d1 d1 f f + II d1 (-d1) f f - 2 * II d1 d2 f f))
  exact ((k _ (by simp)).add (k _ (by simp))).sub ((k _ (by simp)).const_mul 2)

def Clo (S : Set (Space → ℝ)) (f : Space → ℝ) : Prop :=
  (∀ a ∈ S, ∀ b ∈ S, ∀ t : ℝ, (fun v => a v - t * b v) ∈ S) ∧ (∀ a ∈ S, Gr a) ∧ ∃ fs, (∀ n, fs n ∈ S) ∧ Conv fs f

lemma Clo.cut {S f} (h : Clo S f) (hf : Gr f) {m} (hm : Gr m) (z : mean (fun v => m v * f v) = 0) :
    Clo {g | g ∈ S ∧ mean (fun v => m v * g v) = 0} f := by
  obtain ⟨lin, gr, fs, mem, conv⟩ := h
  --> lin : ∀ a ∈ S, ∀ b ∈ S, ∀ (t : ℝ), (fun v => a v - t * b v) ∈ S;  gr : ∀ a ∈ S, Gr a
  --> fs : ℕ → Space → ℝ;  mem : ∀ (n : ℕ), fs n ∈ S;  conv : Conv fs f
  have e {a b} (ha : a ∈ S) (hb : b ∈ S) (t : ℝ) :
      mean (fun v => m v * (a v - t * b v)) = mean (fun v => m v * a v) - t * mean (fun v => m v * b v) := by
    simp only [mean_eq, mul_sub, mul_left_comm _ t]
    --> ⊢ ∫ (v : Space), m v * a v - t * (m v * b v) ∂Gm = ∫ (v : Space), m v * a v ∂Gm - t * ∫ (v : Space), m v * b v ∂Gm
    rw [integral_sub (hm.int (gr a ha)) ((hm.int (gr b hb)).const_mul t), integral_const_mul]
  refine ⟨fun a ha b hb t => ⟨lin a ha.1 b hb.1 t, by simp [e ha.1 hb.1, ha.2, hb.2]⟩, fun a ha => gr a ha.1, ?_⟩
  --> ⊢ ∃ fs, (∀ (n : ℕ), fs n ∈ {g | g ∈ S ∧ (mean fun v => m v * g v) = 0}) ∧ Conv fs f
  by_cases! h : ∀ s ∈ S, mean (fun v => m v * s v) = 0
  --> h : ∀ s ∈ S, (mean fun v => m v * s v) = 0
  · exact ⟨fs, fun n => ⟨mem n, h _ (mem n)⟩, conv⟩
  --> h : ∃ s ∈ S, (mean fun v => m v * s v) ≠ 0
  obtain ⟨s, hs, ne⟩ := h
  --> s : Space → ℝ;  hs : s ∈ S;  ne : (mean fun v => m v * s v) ≠ 0
  let t (n) := mean (fun v => m v * fs n v) / mean (fun v => m v * s v)
  have t0 : Tendsto t atTop (𝓝 0) := by simpa [z] using (hm.conv.mean conv).div_const (mean (fun v => m v * s v))
  obtain ⟨T, hT⟩ := t0.abs.bddAbove_range
  --> T : ℝ;  hT : T ∈ upperBounds (Set.range fun x => |t x|)
  obtain ⟨⟨C, a⟩, b⟩ := conv; obtain ⟨D, d⟩ := gr s hs
  --> b : ∀ (v : Space), Tendsto (fun x => fs x v) atTop (𝓝 (f v));  C : ℝ;  a : ∀ (n : ℕ), Bd C (fs n)
  --> D : ℝ;  d : Bd D s
  refine ⟨fun n v => fs n v - t n * s v, fun n => ⟨lin _ (mem n) s hs _, by rw [e (mem n) hs]; /-> n : ℕ  ⊢ ((mean fun v => m v * fs n v) - t n * mean fun v => m v * s v) = 0 -/ simp [t, ne]⟩,
    ⟨C + T * D, fun n => ⟨(a n).1.sub (d.1.const_mul _), fun v => ?_⟩⟩, fun v => by simpa using (b v).sub (t0.mul_const (s v))⟩
  --> n : ℕ;  v : Space  ⊢ |(fun n v => fs n v - t n * s v) n v| ≤ (C + T * D) * rexp (‖v‖ ^ 2 / 8)
  have := d.nonneg
  --> this : 0 ≤ D
  grw [abs_sub, abs_mul, (a n).2, d.2, show |t n| ≤ T from hT ⟨n, rfl⟩]; /-> ⊢ C * rexp (‖v‖ ^ 2 / 8) + T * (D * rexp (‖v‖ ^ 2 / 8)) ≤ (C + T * D) * rexp (‖v‖ ^ 2 / 8) -/ linarith

def ClaimAt (b : ℝ) (f : Space → ℝ) : Prop := mean f = 0 → (∀ k, mean (fun v => v k * f v) = 0) →
  mean (fun v => ‖v‖ ^ 2 * f v) = 0 → b * mean (fun v => f v ^ 2) ≤ dissipation f

lemma pf_sq3 (v) : pf sq3 v = ‖v‖ ^ 2 := by rw [EuclideanSpace.real_norm_sq_eq]; simp [pf, sq3, sq]

lemma Clo.claim {S f b} (h : Clo S f) (hf : Gr f) (H : ∀ g ∈ S, ClaimAt b g) : ClaimAt b f := by
  intro c0 c1 c2
  --> c0 : mean f = 0;  c1 : ∀ (k : Fin 3), (mean fun v => v.ofLp k * f v) = 0
  --> c2 : (mean fun v => ‖v‖ ^ 2 * f v) = 0  ⊢ (b * mean fun v => f v ^ 2) ≤ dissipation f
  have g0 : Gr fun _ => 1 := by convert pf_gr 1; /-> x✝ : Space  ⊢ 1 = pf 1 x✝ -/ simp [pf]
  --> g0 : Gr fun x => 1
  have g1 (k) : Gr fun v => v k := by
    have := pf_gr (.X k); unfold pf at this; /-> this : Gr fun v => (MvPolynomial.eval fun i => v.ofLp i) (MvPolynomial.X k) -/ simpa using this
  have g2 : Gr fun v => ‖v‖ ^ 2 := by convert pf_gr sq3; /-> x✝ : Space  ⊢ ‖x✝‖ ^ 2 = pf sq3 x✝ -/ rw [pf_sq3]
  obtain ⟨-, -, fs, mem, conv⟩ := ((((h.cut hf g0 (by simpa)).cut hf (g1 0) (c1 0)).cut hf (g1 1) (c1 1)).cut hf
    (g1 2) (c1 2)).cut hf g2 c2
  --> fs : ℕ → Space → ℝ
  --> mem : ∀ (n : ℕ), fs n ∈ {g | g ∈ {g | g ∈ {g | g ∈ {g | g ∈ {g | g ∈ S ∧ (mean fun v => 1 * g v) = 0} ∧ (mean fun v => v.ofLp 0 * g v) = 0} ∧ (mean fun v => v.ofLp 1 * g v) = 0} ∧ (mean fun v => v.ofLp 2 * g v) = 0} ∧ (mean fun v => ‖v‖ ^ 2 * g v) = 0}
  --> conv : Conv fs f
  have := (conv.mean conv).const_mul b
  --> this : Tendsto (fun x => b * mean fun v => fs x v * fs x v) atTop (𝓝 (b * mean fun v => f v * f v))
  simp only [← sq] at this
  --> this : Tendsto (fun x => b * mean fun v => fs x v ^ 2) atTop (𝓝 (b * mean fun v => f v ^ 2))
  refine le_of_tendsto_of_tendsto' this (conv.diss hf) fun n => ?_
  --> n : ℕ  ⊢ (b * mean fun v => fs n v ^ 2) ≤ dissipation (fs n)
  obtain ⟨⟨⟨⟨⟨a, b⟩, c⟩, d⟩, e⟩, f⟩ := mem n
  --> h : Clo S f✝;  hf : Gr f✝;  H : ∀ g ∈ S, ClaimAt b✝ g;  c0 : mean f✝ = 0
  --> c1 : ∀ (k : Fin 3), (mean fun v => v.ofLp k * f✝ v) = 0;  c2 : (mean fun v => ‖v‖ ^ 2 * f✝ v) = 0
  --> conv : Conv fs f✝
  --> this : Tendsto (fun x => b✝ * mean fun v => fs x v ^ 2) atTop (𝓝 (b✝ * mean fun v => f✝ v ^ 2))
  --> f : (mean fun v => ‖v‖ ^ 2 * fs n v) = 0;  e : (mean fun v => v.ofLp 2 * fs n v) = 0
  --> d : (mean fun v => v.ofLp 1 * fs n v) = 0;  c : (mean fun v => v.ofLp 0 * fs n v) = 0;  a : fs n ∈ S
  --> b : (mean fun v => 1 * fs n v) = 0  ⊢ (b✝ * mean fun v => fs n v ^ 2) ≤ dissipation (fs n)
  exact H _ a (by simpa using b) (fun k => by fin_cases k <;> assumption) f

lemma gr_of_cpt {f : Space → ℝ} (c : Continuous f) (s : HasCompactSupport f) : Gr f := by
  obtain ⟨C, h⟩ := s.exists_bound_of_continuous c
  --> C : ℝ;  h : ∀ (x : Space), ‖f x‖ ≤ C
  exact ⟨C, c, fun v => (h v).trans (le_mul_of_one_le_right ((norm_nonneg _).trans (h v)) (one_le_exp (by positivity)))⟩

lemma pf_radial (Q : Polynomial ℝ) (p : Poly) (v) : pf (Polynomial.aeval p Q) v = Q.eval (pf p v) := by
  simp only [pf, ← MvPolynomial.aeval_eq_eval, ← Polynomial.aeval_algHom_apply, Polynomial.coe_aeval_eq_eval]

lemma poly_near {f : Space → ℝ} (c : Continuous f) (s : HasCompactSupport f) {η : ℝ} (hη : 0 < η) :
    ∃ p, ∀ v, |pf p v - f v| ≤ η * exp (‖v‖ ^ 2 / 8) := by
  obtain ⟨R, hR, z⟩ := s.exists_pos_le_norm
  --> R : ℝ;  hR : 0 < R;  z : ∀ (x : Space), R ≤ ‖x‖ → f x = 0
  let ψ : Poly →ₐ[ℝ] C(Space, ℝ) := MvPolynomial.aeval fun i => ⟨fun v => v i, by fun_prop⟩
  have hφ (p v) : ψ p v = pf p v := MvPolynomial.comp_aeval_apply _ (ContinuousMap.evalAlgHom ℝ ℝ v) p
  obtain ⟨_, ⟨p, rfl⟩, hp⟩ := ContinuousMap.exists_mem_subalgebra_near_continuous_of_isCompact_of_separatesPoints
    (A := ψ.range) (fun v w ne => by
      --> v w : Space;  ne : v ≠ w  ⊢ ∃ f ∈ (fun f => ⇑f) '' ↑ψ.range, f v ≠ f w
      obtain ⟨i, hi⟩ : ∃ i, v i ≠ w i := by contrapose! ne; /-> ne : ∀ (i : Fin 3), v.ofLp i = w.ofLp i  ⊢ v = w -/ exact PiLp.ext ne
      exact ⟨_, ⟨ψ (.X i), ⟨_, rfl⟩, rfl⟩, by simpa [hφ, pf]⟩) ⟨f, c⟩ (isCompact_closedBall 0 (R + 1)) (half_pos hη)
  --> p : Poly
  --> hp : ∀ x ∈ Metric.closedBall 0 (R + 1), ‖(ψ.toRingHom p) x - { toFun := f, continuous_toFun := c } x‖ < η / 2
  obtain ⟨C, hC, b⟩ := pf_le p (δ := 1 / 16) (by norm_num)
  --> C : ℝ;  hC : 0 ≤ C;  b : ∀ (v : Space), |pf p v| ≤ C * rexp (1 / 16 * ‖v‖ ^ 2)
  let χ (x : ℝ) := max 0 (min 1 (R ^ 2 + 1 - x))
  have χ0 (x) (hx : R ^ 2 + 1 ≤ x) : χ x = 0 := max_eq_left (min_le_of_right_le (by linarith))
  obtain ⟨Q, q⟩ := weierstrass (δ := 1 / 16) (Z := R ^ 2 + 1) (η := η / 2 / (C + 1)) (G := χ) (by norm_num) (by fun_prop)
    (fun x hx => by rw [χ0 x hx, χ0 _ le_rfl]) (by positivity)
  --> Q : Polynomial ℝ;  q : ∀ x ≥ 0, |χ x - Polynomial.eval x Q| ≤ η / 2 / (C + 1) * rexp (1 / 16 * x)
  refine ⟨Polynomial.aeval sq3 Q * p, fun v => ?_⟩
  --> v : Space  ⊢ |pf ((Polynomial.aeval sq3) Q * p) v - f v| ≤ η * rexp (‖v‖ ^ 2 / 8)
  have e : χ (‖v‖ ^ 2) * f v = f v := by
    rcases le_total R ‖v‖ with h | h
    --> h : R ≤ ‖v‖
    · simp [z v h]
    --> h : ‖v‖ ≤ R
    · simp only [χ]; rw [min_eq_left (by nlinarith [norm_nonneg v])]; /-> ⊢ max 0 1 * f v = f v -/ simp
  have a1 : |χ (‖v‖ ^ 2) * (pf p v - f v)| ≤ η / 2 * exp (‖v‖ ^ 2 / 8) := by
    rcases le_total (R + 1) ‖v‖ with h | h
    --> h : R + 1 ≤ ‖v‖
    · rw [χ0 _ (by nlinarith)]; simp; /-> ⊢ 0 ≤ η / 2 * rexp (‖v‖ ^ 2 / 8) -/ positivity
    --> h : ‖v‖ ≤ R + 1
    · rw [abs_mul, mul_comm]; gcongr
      --> ⊢ |pf p v - f v| ≤ η / 2
      · simpa [hφ] using (hp v (by simpa)).le
      --> ⊢ |χ (‖v‖ ^ 2)| ≤ rexp (‖v‖ ^ 2 / 8)
      · rw [abs_of_nonneg (le_max_left _ _)]; /-> ⊢ χ (‖v‖ ^ 2) ≤ rexp (‖v‖ ^ 2 / 8) -/ exact (max_le zero_le_one (min_le_left _ _)).trans (one_le_exp (by positivity))
  have a2 : |(χ (‖v‖ ^ 2) - Q.eval (‖v‖ ^ 2)) * pf p v| ≤ η / 2 * exp (‖v‖ ^ 2 / 8) := by
    have : |pf p v| ≤ (C + 1) * exp (1 / 16 * ‖v‖ ^ 2) := by grw [b]; gcongr; /-> ⊢ C ≤ C + 1 -/ simp
    grw [abs_mul, q _ (by positivity), this, mul_mul_mul_comm, ← exp_add, div_mul_cancel₀ _ (by positivity)]
    --> ⊢ η / 2 * rexp (1 / 16 * ‖v‖ ^ 2 + 1 / 16 * ‖v‖ ^ 2) ≤ η / 2 * rexp (‖v‖ ^ 2 / 8)
    exact le_of_eq (by ring_nf)
  rw [show pf (Polynomial.aeval sq3 Q * p) v - f v = χ (‖v‖ ^ 2) * (pf p v - f v) - (χ (‖v‖ ^ 2) - Q.eval (‖v‖ ^ 2)) * pf p v by
    rw [pf, map_mul, ← pf, ← pf, pf_radial, pf_sq3]; /-> ⊢ Polynomial.eval (‖v‖ ^ 2) Q * pf p v - f v = … -/ linarith]
  --> ⊢ |χ (‖v‖ ^ 2) * (pf p v - f v) - (χ (‖v‖ ^ 2) - Polynomial.eval (‖v‖ ^ 2) Q) * pf p v| ≤ η * rexp (‖v‖ ^ 2 / 8)
  grw [abs_sub]; /-> ⊢ |χ (‖v‖ ^ 2) * (pf p v - f v)| + |…| ≤ η * rexp (‖v‖ ^ 2 / 8) -/ linarith

lemma claim_iff_poly (b : ℝ) : Claim b ↔ ∀ p, ClaimAt b (pf p) := by
  constructor
  --> ⊢ Claim b → ∀ (p : Poly), ClaimAt b (pf p)
  · intro H p
    --> H : Claim b;  p : Poly
    refine Clo.claim (S := {f | ContDiff ℝ (⊤ : ℕ∞) f ∧ HasCompactSupport f}) ⟨fun a ha b hb t =>
      ⟨ha.1.sub (contDiff_const.mul hb.1), ha.2.sub hb.2.mul_left⟩, fun a ha => gr_of_cpt ha.1.continuous ha.2, ?_⟩
      (pf_gr p) fun g hg => H g hg.1 hg.2
    --> ⊢ ∃ fs, (∀ (n : ℕ), fs n ∈ {f | ContDiff ℝ (↑⊤) f ∧ HasCompactSupport f}) ∧ Conv fs (pf p)
    let χ (n : ℕ) : ContDiffBump (0 : Space) := ⟨n + 1, n + 2, by positivity, by linarith⟩
    obtain ⟨C, c⟩ := pf_gr p
    --> C : ℝ;  c : Bd C (pf p)
    refine ⟨fun n v => χ n v * pf p v, fun n => ⟨(χ n).contDiff.mul ?_, (χ n).hasCompactSupport.mul_right⟩,
      ⟨C, fun n => ⟨(χ n).continuous.mul c.1, fun v => ?_⟩⟩, fun v => tendsto_atTop_of_eventually_const (i₀ := ⌈‖v‖⌉₊) fun n hn => ?_⟩
    --> n : ℕ  ⊢ ContDiff ℝ (↑⊤) (pf p)
    · unfold pf; simp only [MvPolynomial.eval_eq]; /-> ⊢ ContDiff ℝ ↑⊤ fun v => ∑ d ∈ MvPolynomial.support p, MvPolynomial.coeff d p * ∏ i ∈ d.support, v.ofLp i ^ d i -/ fun_prop
    --> n : ℕ;  v : Space  ⊢ |(fun n v => ↑(χ n) v * pf p v) n v| ≤ C * rexp (‖v‖ ^ 2 / 8)
    · grw [abs_mul, abs_of_nonneg (χ n).nonneg, (χ n).le_one, one_mul, c.2]
    --> v : Space;  n : ℕ;  hn : n ≥ ⌈‖v‖⌉₊  ⊢ (fun n v => ↑(χ n) v * pf p v) n v = pf p v
    · dsimp only; rw [(χ n).one_of_mem_closedBall, one_mul]
      --> ⊢ v ∈ Metric.closedBall 0 (χ n).rIn
      simp [χ]; /-> ⊢ ‖v‖ ≤ ↑n + 1 -/ linarith [Nat.ceil_le.1 hn]
  --> ⊢ (∀ (p : Poly), ClaimAt b (pf p)) → Claim b
  · intro H f c s
    --> H : ∀ (p : Poly), ClaimAt b (pf p);  f : Space → ℝ;  c : ContDiff ℝ (↑⊤) f;  s : HasCompactSupport f
    --> ⊢ mean f = 0 → (∀ (k : Fin 3), (mean fun v => v.ofLp k * f v) = 0) → (mean fun v => ‖v‖ ^ 2 * f v) = 0 → (b * mean fun v => f v ^ 2) ≤ dissipation f
    obtain ⟨C, g⟩ := gr_of_cpt c.continuous s
    --> C : ℝ;  g : Bd C f
    refine Clo.claim (S := Set.range pf) ⟨?_, Set.forall_mem_range.2 pf_gr, ?_⟩ ⟨C, g⟩ (Set.forall_mem_range.2 H)
    --> ⊢ ∀ a ∈ Set.range pf, ∀ b ∈ Set.range pf, ∀ (t : ℝ), (fun v => a v - t * b v) ∈ Set.range pf
    · rintro _ ⟨p, rfl⟩ _ ⟨q, rfl⟩ t; /-> p q : Poly;  t : ℝ  ⊢ (fun v => pf p v - t * pf q v) ∈ Set.range pf -/ exact ⟨p - t • q, by ext; /-> x✝ : Space  ⊢ pf (p - t • q) x✝ = pf p x✝ - t * pf q x✝ -/ simp [pf]⟩
    --> ⊢ ∃ fs, (∀ (n : ℕ), fs n ∈ Set.range pf) ∧ Conv fs f
    choose p hp using fun n : ℕ => poly_near c.continuous s (η := 1 / (n + 1)) (by positivity)
    --> p : ℕ → Poly;  hp : ∀ (n : ℕ) (v : Space), |pf (p n) v - f v| ≤ 1 / (↑n + 1) * rexp (‖v‖ ^ 2 / 8)
    refine ⟨fun n => pf (p n), fun n => ⟨_, rfl⟩, ⟨1 + C, fun n => ⟨pf_cont _, fun v => ?_⟩⟩, fun v => ?_⟩
    --> n : ℕ;  v : Space  ⊢ |(fun n => pf (p n)) n v| ≤ (1 + C) * rexp (‖v‖ ^ 2 / 8)
    · have := hp n v
      --> this : |pf (p n) v - f v| ≤ 1 / (↑n + 1) * rexp (‖v‖ ^ 2 / 8)
      grw [show 1 / (n + 1 : ℝ) ≤ 1 from div_le_one_of_le₀ (by simp) (by positivity)] at this
      --> this : |pf (p n) v - f v| ≤ 1 * rexp (‖v‖ ^ 2 / 8)
      linarith [g.2 v, abs_sub_abs_le_abs_sub (pf (p n) v) (f v)]
    --> v : Space  ⊢ Tendsto (fun x => (fun n => pf (p n)) x v) atTop (𝓝 (f v))
    · rw [tendsto_iff_norm_sub_tendsto_zero]
      --> ⊢ Tendsto (fun e => ‖(fun n => pf (p n)) e v - f v‖) atTop (𝓝 0)
      exact squeeze_zero (fun _ => norm_nonneg _) (hp · v)
        (by simpa using (tendsto_one_div_add_atTop_nhds_zero_nat (𝕜 := ℝ)).mul_const (exp (‖v‖ ^ 2 / 8)))

theorem claim_iff (b : ℝ) : Claim b ↔ PolyClaim NN DD b := by
  rw [claim_iff_poly, Function.Surjective.forall wick_surj]
  --> ⊢ (∀ (x : Poly), ClaimAt b (pf (wick x))) ↔ PolyClaim NN DD b
  refine forall_congr' fun p => ?_
  --> p : Poly
  --> ⊢ ClaimAt b (pf (wick p)) ↔ (NN 1) p = 0 → (∀ (i : Fin 3), (NN (MvPolynomial.X i)) p = 0) → (NN sq3) p = 0 → b * (NN p) p ≤ (DD p) p
  have e (q) : mean (fun v => pf q v * pf (wick p) v) = Ex (q * wick p) := by simp [mean_eq, Ex_apply, pf]
  have e0 : mean (pf (wick p)) = NN 1 p := by simp [NN_apply, mean_eq, Ex_apply]
  have e1 (k) : mean (fun v => v k * pf (wick p) v) = NN (.X k) p := by
    rw [NN_apply, (Harm.x k).wick, ← e]; /-> ⊢ (mean fun v => v.ofLp k * pf (wick p) v) = mean fun v => pf (MvPolynomial.X k) v * pf (wick p) v -/ simp [pf]
  have e2 : mean (fun v => ‖v‖ ^ 2 * pf (wick p) v) = NN sq3 p + 3 * NN 1 p := by
    have := wick_sq3 1
    --> this : wick (sq3 * 1) = sq3 * wick 1 - 2 • eul (wick 1) - 3 • wick 1 + lap (wick 1)
    simp [eul, lap] at this
    --> this : wick sq3 = sq3 - 3 • 1
    simp [← pf_sq3, e, NN_apply, this, sub_mul]
  simp only [ClaimAt, e0, e1, e2, DD_eq]
  --> ⊢ (NN 1) p = 0 → (∀ (k : Fin 3), (NN (MvPolynomial.X k)) p = 0) → (NN sq3) p + 3 * (NN 1) p = 0 → (b * mean fun v => pf (wick p) v ^ 2) ≤ (DD p) p ↔ (NN 1) p = 0 → (∀ (k : Fin 3), (NN (MvPolynomial.X k)) p = 0) → …
  simp +contextual only [sq, e, ← NN_apply, mul_zero, add_zero]

theorem claim_of_sectors {b c : ℝ} (H : ∀ l, Sector (hardness / 2) b l (2 - l)) (hc : c ≤ mr 0 * b) : Claim c := by
  have := mr_pos 0
  --> this : 0 < mr 0
  rw [claim_iff, ← mul_div_cancel₀ c this.ne']
  --> ⊢ PolyClaim NN DD (mr 0 * (c / mr 0))
  exact polyClaim_of fock DD_mat this fun l => (H l).mono ((div_le_iff₀' this).2 hc)

theorem sector_of_claim {b c : ℝ} (H : Claim c) (hc : mr 0 * b ≤ c) : Sector (hardness / 2) b 0 2 := by
  have := mr_pos 0
  --> this : 0 < mr 0
  rw [claim_iff, ← mul_div_cancel₀ c this.ne'] at H
  --> H : PolyClaim NN DD (mr 0 * (c / mr 0))
  exact (H.sector fock DD_mat this).mono ((le_div_iff₀' this).2 hc)

end BG
end

/-! ## The finite blocks in `numerics.py` bound every angular sector -/
noncomputable section
namespace BG
open Finset

lemma half_eq : Numerics.half = hardness / 2 := by norm_num [Numerics.half, hardness]
lemma ratio_eq : Numerics.ratio = 2 ^ (hardness / 2) := by
  rw [Numerics.ratio, half_eq, Real.rpow_def_of_pos two_pos]
lemma rising_eq (a n) : Numerics.rising a n = poch a n := rfl
lemma phi_eq (j m) : Numerics.phi j m = ph (hardness / 2) lamD j m := by
  simp only [Numerics.phi, Numerics.up, Numerics.fac, Numerics.maxwell, rising_eq, half_eq, ph, lamD, del, gg,
    Nat.cast_ofNat, Nat.cast_one, Nat.cast_zero]
lemma hop_eq (a b c) : Numerics.hop a b c = wc (hardness / 2) 0 a b c := by
  simp only [Numerics.hop, Numerics.halved, Numerics.down, Numerics.fac, rising_eq, half_eq, wc, Nat.cast_ofNat, add_zero]
lemma entry_eq (n k l) : Numerics.entry n k l = FF (hardness / 2) lamD n k l := by
  have r {n k} (h : n ≤ k) (hk : k < Numerics.radialSize) : Numerics.radial (k - n) n = FF (hardness / 2) lamD n k 0 := by
    rw [Numerics.radial, if_pos (by omega), FF, min_eq_left h]
    --> ⊢ ∑ j ∈ range (n + 1), Numerics.phi j 0 * Numerics.radialHop (k - n) (n - j) = ∑ j ∈ range (n + 1), ∑ m ∈ range (0 + 1), ph (hardness / 2) lamD j m * wc (hardness / 2) 0 (n - j) (k - j) (0 - m)
    refine sum_congr rfl fun j hj => ?_
    --> j : ℕ;  hj : j ∈ range (n + 1)
    --> ⊢ Numerics.phi j 0 * Numerics.radialHop (k - n) (n - j) = ∑ m ∈ range (0 + 1), ph (hardness / 2) lamD j m * wc (hardness / 2) 0 (n - j) (k - j) (0 - m)
    rw [mem_range] at hj
    --> hj : j < n + 1
    rw [Numerics.radialHop, if_pos (by omega), show n - j + (k - n) = k - j by omega]; /-> ⊢ Numerics.phi j 0 * Numerics.hop (n - j) (k - j) 0 = … -/ simp [phi_eq, hop_eq]
  unfold Numerics.entry; split_ifs with a b
  --> a : l = 0 ∧ n < Numerics.radialSize ∧ k < Numerics.radialSize;  b : n ≤ k
  --> ⊢ Numerics.radial (k - n) n = FF (hardness / 2) lamD n k l
  · rw [a.1, r b a.2.2]
  --> a : l = 0 ∧ n < Numerics.radialSize ∧ k < Numerics.radialSize;  b : ¬n ≤ k
  --> ⊢ Numerics.radial (n - k) k = FF (hardness / 2) lamD n k l
  · rw [a.1, r (by omega) a.2.1, FF_symm]
  --> a : ¬(l = 0 ∧ n < Numerics.radialSize ∧ k < Numerics.radialSize)
  --> ⊢ Numerics.other n k l = FF (hardness / 2) lamD n k l
  · simp only [Numerics.other, FF, phi_eq, hop_eq]
lemma weight_eq (n l) : Numerics.weight n l = nrm n l := by
  simp only [Numerics.weight, Numerics.fac, rising_eq, nrm, Nat.cast_ofNat]
lemma rowSum_eq (n l) : Numerics.rowSum n l = row (hardness / 2) n l := by
  simp only [Numerics.rowSum, Numerics.fac, Numerics.down, rising_eq, row, phi_eq, half_eq]

theorem sectors (F : Facts) (l) : Sector (hardness / 2) Numerics.rate l (Numerics.first l) := by
  obtain ⟨-, sz, tail, psd⟩ := F.1
  --> sz : ∀ l < Numerics.sectors, Numerics.sectors ≤ Numerics.size l + l ∧ Numerics.first l ≤ Numerics.size l
  --> tail : Numerics.rate ≤ (1 - 2 / (↑Numerics.sectors + 1)) / Numerics.ratio
  --> psd : ∀ l < Numerics.sectors, Numerics.psd (Numerics.size l - Numerics.first l) fun i j => Numerics.block (Numerics.first l + i) (Numerics.first l + j) l
  have h0 : 0 ≤ hardness / 2 := by linarith [hard0]
  have h1 : hardness / 2 ≤ 1 := by linarith [hard2]
  have t (N : ℕ) (h : Numerics.sectors ≤ N + l) : Numerics.rate ≤ (1 - 2 / (N + l + 1)) / 2 ^ (hardness / 2) := by
    refine tail.trans ?_
    --> ⊢ (1 - 2 / (↑Numerics.sectors + 1)) / Numerics.ratio ≤ (1 - 2 / (↑N + ↑l + 1)) / 2 ^ (hardness / 2)
    rw [ratio_eq]; gcongr; /-> ⊢ ↑Numerics.sectors ≤ ↑N + ↑l -/ exact_mod_cast h
  rcases le_or_gt Numerics.sectors l with h | h
  --> h : Numerics.sectors ≤ l
  · exact sector_of h0 h1 _ _ _ 0 (t 0 (by omega)) (by simp)
  --> h : l < Numerics.sectors
  refine sector_of h0 h1 _ _ _ (Numerics.size l) (t _ (sz l h).1) fun x hx => ?_
  --> x : ℕ → ℝ;  hx : ∀ n < Numerics.first l, x n = 0
  have sh (f : ℕ → ℝ) (hf : ∀ n < Numerics.first l, f n = 0) : ∑ n ∈ range (Numerics.size l), f n =
      ∑ n ∈ range (Numerics.size l - Numerics.first l), f (Numerics.first l + n) := by
    conv_lhs => rw [← Nat.add_sub_cancel' (sz l h).2]
    --> ⊢ ∑ n ∈ range (Numerics.first l + …), f n = ∑ n ∈ range (Numerics.size l - Numerics.first l), f (Numerics.first l + n)
    rw [sum_range_add, sum_eq_zero (by simpa using hf), zero_add]
  refine (psd l h fun i => x (Numerics.first l + i)).trans_eq ?_
  --> ⊢ ∑ i ∈ range (Numerics.size l - Numerics.first l), ∑ j ∈ range (Numerics.size l - Numerics.first l), x (Numerics.first l + i) * (fun i j => Numerics.block (Numerics.first l + i) (Numerics.first l + j) l) i j * x (Numerics.first l + j) = …
  rw [sh _ (by intro n hn; /-> n : ℕ;  hn : n < Numerics.first l  ⊢ ∑ n' ∈ range (Numerics.size l), x n * (FF (hardness / 2) lamD n n' l + if n = n' then row (hardness / 2) n l / 2 ^ (hardness / 2) - ∑ k ∈ range (Numerics.size l), FF (hardness / 2) lamD n k l - Numerics.rate * nrm n l else 0) * x n' = 0 -/ simp [hx n hn])]
  --> ⊢ … = ∑ n ∈ range (Numerics.size l - Numerics.first l), ∑ n' ∈ range (Numerics.size l), x (Numerics.first l + n) * (FF (hardness / 2) lamD (Numerics.first l + n) n' l + if Numerics.first l + n = n' then row (hardness / 2) (Numerics.first l + n) l / 2 ^ (hardness / 2) - ∑ k ∈ range (Numerics.size l), FF (hardness / 2) lamD (Numerics.first l + n) k l - Numerics.rate * nrm (Numerics.first l + n) l else 0) * x n'
  refine sum_congr rfl fun i _ => ?_
  --> i : ℕ;  x✝ : i ∈ range (Numerics.size l - Numerics.first l)
  --> ⊢ … = ∑ n' ∈ range (Numerics.size l), x (Numerics.first l + i) * (FF (hardness / 2) lamD (Numerics.first l + i) n' l + if Numerics.first l + i = n' then row (hardness / 2) (Numerics.first l + i) l / 2 ^ (hardness / 2) - ∑ k ∈ range (Numerics.size l), FF (hardness / 2) lamD (Numerics.first l + i) k l - Numerics.rate * nrm (Numerics.first l + i) l else 0) * x n'
  rw [sh _ (by intro n hn; /-> n : ℕ;  hn : n < Numerics.first l  ⊢ x (Numerics.first l + i) * (FF (hardness / 2) lamD (Numerics.first l + i) n l + if Numerics.first l + i = n then … else 0) * x n = 0 -/ simp [hx n hn])]
  --> ⊢ … = ∑ n ∈ range (Numerics.size l - Numerics.first l), x (Numerics.first l + i) * (FF (hardness / 2) lamD (Numerics.first l + i) (Numerics.first l + n) l + if Numerics.first l + i = Numerics.first l + n then … else 0) * x (Numerics.first l + n)
  simp only [Numerics.block, entry_eq, weight_eq, rowSum_eq, ratio_eq, Nat.cast_zero]

end BG
end

/-! ## Hard spheres: the radial sector is a fourth-order problem on the half-line, and Temple's inequality -/
noncomputable section
namespace BG
open Finset Real MeasureTheory Polynomial
open scoped Nat

lemma hard1 : hardness = 1 := by norm_num [hardness]

def Lag : ℕ → ℝ[X]
  | 0 => 1
  | n + 1 => (-1 / (2 * (n + 1)) : ℝ) • (2 * X * (derivative (derivative (Lag n)) - 2 * derivative (Lag n) + Lag n)
      + 3 * (derivative (Lag n) - Lag n))
lemma Lag_succ (n : ℕ) : (-2 * (n + 1) : ℝ) • Lag (n + 1) =
    2 * X * (derivative (derivative (Lag n)) - 2 * derivative (Lag n) + Lag n) + 3 * (derivative (Lag n) - Lag n) := by
  rw [Lag, smul_smul, show (-2 * (n + 1) : ℝ) * (-1 / (2 * (n + 1))) = 1 by field_simp, one_smul]
lemma Lag_deriv (n : ℕ) : derivative (Lag (n + 1)) = derivative (Lag n) - Lag n := by
  induction n with
  --> ⊢ derivative (Lag (0 + 1)) = derivative (Lag 0) - Lag 0
  | zero => simp [Lag, two_mul]; /-> ⊢ (-1 / 2) • 1 + (-1 / 2) • 1 = -1 -/ module
  | succ n ih =>
    --> ih : derivative (Lag (n + 1)) = derivative (Lag n) - Lag n
    --> ⊢ derivative (Lag (n + 1 + 1)) = derivative (Lag (n + 1)) - Lag (n + 1)
    apply smul_right_injective _ (by positivity : (-2 * ((n + 1 : ℕ) + 1) : ℝ) ≠ 0)
    --> ⊢ (fun x => (-2 * (↑(n + 1) + 1)) • x) (derivative (Lag (n + 1 + 1))) = (fun x => (-2 * (↑(n + 1) + 1)) • x) (derivative (Lag (n + 1)) - Lag (n + 1))
    have a := congrArg derivative (Lag_succ (n + 1))
    --> a : derivative ((-2 * (↑(n + 1) + 1)) • Lag (n + 1 + 1)) = derivative (2 * X * (derivative (derivative (Lag (n + 1))) - 2 * derivative (Lag (n + 1)) + Lag (n + 1)) + 3 * (derivative (Lag (n + 1)) - Lag (n + 1)))
    have b := congrArg derivative (Lag_succ n)
    --> b : derivative ((-2 * (↑n + 1)) • Lag (n + 1)) = derivative (2 * X * (derivative (derivative (Lag n)) - 2 * derivative (Lag n) + Lag n) + 3 * (derivative (Lag n) - Lag n))
    have c := congrArg derivative b
    --> c : derivative (derivative ((-2 * (↑n + 1)) • Lag (n + 1))) = derivative (derivative (2 * X * (derivative (derivative (Lag n)) - 2 * derivative (Lag n) + Lag n) + 3 * (derivative (Lag n) - Lag n)))
    have d := Lag_succ n
    --> d : (-2 * (↑n + 1)) • Lag (n + 1) = 2 * X * (derivative (derivative (Lag n)) - 2 * derivative (Lag n) + Lag n) + 3 * (derivative (Lag n) - Lag n)
    simp only [derivative_smul, derivative_add, derivative_sub, derivative_mul, derivative_X, derivative_ofNat, ih,
      derivative_zero, derivative_one] at a b c ⊢
    --> b : (-2 * (↑n + 1)) • (derivative (Lag n) - Lag n) = (0 * X + 2 * 1) * … + 2 * X * (derivative (derivative (derivative (Lag n))) - (0 * derivative (Lag n) + 2 * derivative (derivative (Lag n))) + derivative (Lag n)) + (0 * (derivative (Lag n) - Lag n) + 3 * (derivative (derivative (Lag n)) - derivative (Lag n)))
    --> ⊢ (-2 * (↑(n + 1) + 1)) • derivative (Lag (n + 1 + 1)) = (-2 * (↑(n + 1) + 1)) • (derivative (Lag n) - Lag n - Lag (n + 1))
    simp only [smul_eq_C_mul, map_mul, map_add, map_neg, map_ofNat, map_natCast, map_one] at a b d ⊢
    --> b : -2 * (↑n + 1) * (derivative (Lag n) - Lag n) = …;  d : -2 * (↑n + 1) * Lag (n + 1) = …
    --> ⊢ -2 * (↑(n + 1) + 1) * derivative (Lag (n + 1 + 1)) = -2 * (↑(n + 1) + 1) * …
    push_cast at a ⊢
    --> ⊢ -2 * (↑n + 1 + 1) * derivative (Lag (n + 1 + 1)) = -2 * (↑n + 1 + 1) * …
    linear_combination a - b + d

def Rd : ℝ[X] →ₐ[ℝ] Poly := aeval ((1 / 2 : ℝ) • sq3)
lemma Rd_sq : sq3 = 2 * Rd X := by rw [Rd, aeval_X, two_mul]; /-> ⊢ sq3 = (1 / 2) • sq3 + (1 / 2) • sq3 -/ module
lemma Rd_pd (i P) : MvPolynomial.pderiv i (Rd P) = .X i * Rd (derivative P) := by
  rw [Rd, Derivation.map_aeval, Derivation.map_smul, pd_sq3]; /-> ⊢ (aeval ((1 / 2) • sq3)) (derivative P) • (1 / 2) • 2 • MvPolynomial.X i = MvPolynomial.X i * (aeval ((1 / 2) • sq3)) (derivative P) -/ simp [mul_comm]
lemma Rd_eul (P) : eul (Rd P) = sq3 * Rd (derivative P) := by simp only [eul, Rd_pd, sq3, sum_mul, mul_assoc]
lemma Rd_lap (P) : lap (Rd P) = sq3 * Rd (derivative (derivative P)) + 3 * Rd (derivative P) := by
  simp only [lap, Rd_pd, pd_Xmul, if_true, sq3, Fin.sum_univ_three]; ring
lemma wick_rad (n) : wick (rad n) = Rd (Lag n) := by
  induction n with
  --> ⊢ wick (rad 0) = Rd (Lag 0)
  | zero => simp [Lag]
  | succ n ih =>
    --> ih : wick (rad n) = Rd (Lag n)  ⊢ wick (rad (n + 1)) = Rd (Lag (n + 1))
    apply smul_right_injective _ (by positivity : (-2 * (n + 1) : ℝ) ≠ 0)
    --> ⊢ (fun x => (-2 * (↑n + 1)) • x) (wick (rad (n + 1))) = (fun x => (-2 * (↑n + 1)) • x) (Rd (Lag (n + 1)))
    dsimp only
    --> ⊢ (-2 * (↑n + 1)) • wick (rad (n + 1)) = (-2 * (↑n + 1)) • Rd (Lag (n + 1))
    rw [← map_smul, ← map_smul, ← sq3_rad, Lag_succ, wick_sq3, ih, Rd_eul, Rd_lap, Rd_sq]
    --> ⊢ 2 * Rd X * Rd (Lag n) - 2 • (2 * Rd X * Rd (derivative (Lag n))) - 3 • Rd (Lag n) + (2 * Rd X * Rd (derivative (derivative (Lag n))) + 3 * Rd (derivative (Lag n))) = Rd (2 * X * (derivative (derivative (Lag n)) - 2 * derivative (Lag n) + Lag n) + 3 * (derivative (Lag n) - Lag n))
    simp only [map_add, map_sub, map_mul, map_ofNat, Algebra.smul_def]; /-> ⊢ 2 * Rd X * Rd (Lag n) - 2 * … - 3 * Rd (Lag n) + … = 2 * Rd X * (Rd (derivative (derivative (Lag n))) - 2 * Rd (derivative (Lag n)) + Rd (Lag n)) + 3 * (Rd (derivative (Lag n)) - Rd (Lag n)) -/ ring

lemma radial_form {h c : ℝ} {B : Form} (hB : Coll h 1 c B) (hc : c ≠ 0) (E : Poly →ₗ[ℝ] ℝ)
    (hE : ∀ p q, B p q = E (wick p * wick q)) (ψ : ℝ[X] →ₗ[ℝ] ℝ)
    (hψ : ∀ n : ℕ, 4 * ψ (X ^ (n + 1)) = (6 * n + 6 + 2 * h) * ψ (X ^ n) - n * (2 * n + 1) * ψ (X ^ (n - 1))) (n n') :
    ψ (Lag n * Lag n') = ψ 1 * FF h (fun _ _ => 1) n n' 0 := by
  have r (n : ℕ) : 4 * E (Rd (X ^ (n + 1))) = (6 * n + 6 + 2 * h) * E (Rd (X ^ n)) - n * (2 * n + 1) * E (Rd (X ^ (n - 1))) := by
    obtain ⟨p, hp⟩ := wick_surj (Rd (X ^ n))
    --> p : Poly;  hp : wick p = Rd (X ^ n)
    have a : sq3 * Rd (X ^ n) = (2 : ℝ) • Rd (X ^ (n + 1)) := by simp [Rd_sq, Algebra.smul_def, map_ofNat]; /-> ⊢ 2 * Rd X * Rd X ^ n = 2 * Rd X ^ (n + 1) -/ ring
    have b : eul (Rd (X ^ n)) = (2 * n : ℝ) • Rd (X ^ n) := by
      rw [Rd_eul, Rd_sq]; cases n <;> simp [Algebra.smul_def, map_ofNat]; /-> hp : wick p = Rd (X ^ (n✝ + 1));  a : sq3 * Rd (X ^ (n✝ + 1)) = 2 • Rd (X ^ (n✝ + 1 + 1))  ⊢ 2 * Rd X * ((↑n✝ + 1) * Rd X ^ n✝) = 2 * (↑n✝ + 1) * Rd X ^ (n✝ + 1) -/ ring
    have d : lap (Rd (X ^ n)) = (n * (2 * n + 1) : ℝ) • Rd (X ^ (n - 1)) := by
      rw [Rd_lap, Rd_sq]; /-> ⊢ 2 * Rd X * Rd (derivative (derivative (X ^ n))) + 3 * Rd (derivative (X ^ n)) = … -/ rcases n with _ | _ | n <;> simp [Algebra.smul_def, map_ofNat] <;> ring
    have := hB.rel p 1
    --> this : 2 * (B (sq3 * p)) 1 = (B p) (eul 1) - (B (eul p)) 1 + 2 * h * (B p) 1 + 2 * ∑ i, (B (MvPolynomial.X i * p)) ((MvPolynomial.pderiv i) 1)
    simp only [hE, wick_sq3, wick_eul, hp, a, b, d, show eul 1 = 0 by simp [eul], wick_one, mul_one, map_zero, mul_zero,
      Derivation.map_one_eq_zero, map_add, map_sub, map_smul, smul_eq_mul, sum_const_zero] at this
    --> this : 2 * (2 * E (Rd (X ^ (n + 1))) - 2 * (2 * ↑n * E (Rd (X ^ n))) - 3 * E (Rd (X ^ n)) + ↑n * (2 * ↑n + 1) * E (Rd (X ^ (n - 1)))) = 0 - (2 * ↑n * E (Rd (X ^ n)) - ↑n * (2 * ↑n + 1) * E (Rd (X ^ (n - 1)))) + 2 * h * E (Rd (X ^ n)) + 0
    linarith
  have m (n : ℕ) : c * ψ (X ^ n) = ψ 1 * E (Rd (X ^ n)) := by
    induction n using Nat.strong_induction_on with | _ n ih
    --> ih : ∀ m < n, c * ψ (X ^ m) = ψ 1 * E (Rd (X ^ m))
    rcases n with _ | n
    --> ih : ∀ m < 0, c * ψ (X ^ m) = ψ 1 * E (Rd (X ^ m))  ⊢ c * ψ (X ^ 0) = ψ 1 * E (Rd (X ^ 0))
    · simp [← hB.one, hE, mul_comm]
    --> ih : ∀ m < n + 1, c * ψ (X ^ m) = ψ 1 * E (Rd (X ^ m))
    --> ⊢ c * ψ (X ^ (n + 1)) = ψ 1 * E (Rd (X ^ (n + 1)))
    · linear_combination (c * hψ n - ψ 1 * r n + (6 * n + 6 + 2 * h) * ih n (by omega)
        - n * (2 * n + 1) * ih (n - 1) (by omega)) / 4
  have all (P) : c * ψ P = ψ 1 * E (Rd P) := by
    induction P using Polynomial.induction_on' with
    --> p q : ℝ[X];  hp : c * ψ p = ψ 1 * E (Rd p);  hq : c * ψ q = ψ 1 * E (Rd q)
    --> ⊢ c * ψ (p + q) = ψ 1 * E (Rd (p + q))
    | add p q hp hq => simp only [map_add]; /-> ⊢ c * (ψ p + ψ q) = ψ 1 * (E (Rd p) + E (Rd q)) -/ linarith
    --> a : ℝ  ⊢ c * ψ ((monomial n) a) = ψ 1 * E (Rd ((monomial n) a))
    | monomial n a => simp only [← smul_X_eq_monomial, map_smul, smul_eq_mul]; /-> ⊢ c * (a * ψ (X ^ n)) = ψ 1 * (a * E (Rd (X ^ n))) -/ linear_combination a * m n
  apply mul_left_cancel₀ hc
  --> ⊢ c * ψ (Lag n * Lag n') = c * (ψ 1 * FF h (fun x x_1 => 1) n n' 0)
  rw [all, map_mul, ← wick_rad, ← wick_rad, ← hE,
    (hB.mat (lam := fun _ _ => 1) fock (fun _ _ => by ring) (by simp)).radial fock]; /-> ⊢ ψ 1 * (c * FF h (fun x x_1 => 1) n n' 0) = c * (ψ 1 * FF h (fun x x_1 => 1) n n' 0) -/ ring

/-- The Maxwellian weight, and the collision frequency over its value at rest, at the speed `√2 * s`. -/
def bw (s : ℝ) : ℝ := 2 * s ^ 2 * exp (-s ^ 2)
def nu (s : ℝ) : ℝ := exp (-s ^ 2) / 2 + (s ^ 2 + 1 / 2) * ∫ t in (0 : ℝ)..1, exp (-t ^ 2 * s ^ 2)
lemma bw_nonneg (s) : 0 ≤ bw s := by unfold bw; /-> ⊢ 0 ≤ 2 * s ^ 2 * rexp (-s ^ 2) -/ positivity
@[fun_prop] lemma bw_cont : Continuous bw := by unfold bw; /-> ⊢ Continuous fun s => 2 * s ^ 2 * rexp (-s ^ 2) -/ fun_prop
@[fun_prop] lemma nu_cont : Continuous nu := by unfold nu; /-> ⊢ Continuous fun s => rexp (-s ^ 2) / 2 + (s ^ 2 + 1 / 2) * ∫ (t : ℝ) in 0..1, rexp (-t ^ 2 * s ^ 2) -/ fun_prop
def HasJ (f : ℝ → ℝ) (c : ℝ) : Prop := IntegrableOn f (Set.Ioi 0) ∧ ∫ s in Set.Ioi 0, f s = c
lemma HasJ.add {f g c d} (a : HasJ f c) (b : HasJ g d) : HasJ (fun s => f s + g s) (c + d) :=
  ⟨a.1.add b.1, by rw [integral_add a.1 b.1, a.2, b.2]⟩
lemma HasJ.mul {f c} (a : HasJ f c) (t : ℝ) : HasJ (fun s => t * f s) (t * c) :=
  ⟨a.1.const_mul t, by rw [integral_const_mul, a.2]⟩
def gm (n : ℕ) : ℝ := Gamma (3 / 2 + n)
lemma gm_pos (n) : 0 < gm n := by unfold gm; /-> ⊢ 0 < Gamma (3 / 2 + ↑n) -/ positivity
lemma gm_succ (n : ℕ) : gm (n + 1) = (3 / 2 + n) * gm n := by
  rw [gm, gm, Nat.cast_succ, ← add_assoc, Gamma_add_one (by positivity)]
lemma bw_mom (n : ℕ) {p : ℝ} (hp : 0 ≤ p) :
    HasJ (fun s => bw s * (s ^ 2) ^ n * exp (-p * s ^ 2)) (gm n * (1 + p) ^ (-(3 / 2 + n) : ℝ)) := by
  have := gm_pos n
  --> this : 0 < gm n
  suffices e : _ from ⟨.of_integral_ne_zero (ne_of_eq_of_ne e (by positivity)), e⟩
  --> ⊢ ∫ (a : ℝ) in Set.Ioi 0, bw a * (a ^ 2) ^ n * rexp (-p * a ^ 2) = gm n * (1 + p) ^ (-(3 / 2 + ↑n))
  have e (s : ℝ) : bw s * (s ^ 2) ^ n * exp (-p * s ^ 2) = 2 * (s ^ ((2 * n + 2 : ℕ) : ℝ) * exp (-(1 + p) * s ^ (2 : ℝ))) := by
    rw [rpow_natCast, rpow_two, neg_add, add_mul, exp_add, bw]; /-> ⊢ 2 * s ^ 2 * rexp (-s ^ 2) * (s ^ 2) ^ n * rexp (-p * s ^ 2) = 2 * (s ^ (2 * n + 2) * (rexp (-1 * s ^ 2) * rexp (-p * s ^ 2))) -/ ring_nf
  simp only [e]
  --> ⊢ ∫ (a : ℝ) in Set.Ioi 0, 2 * (a ^ ↑(2 * n + 2) * rexp (-(1 + p) * a ^ 2)) = gm n * (1 + p) ^ (-(3 / 2 + ↑n))
  rw [integral_const_mul, integral_rpow_mul_exp_neg_mul_rpow two_pos (neg_one_lt_zero.trans (by positivity)) (by positivity), gm]
  --> ⊢ 2 * ((1 + p) ^ (-(↑(2 * n + 2) + 1) / 2) * (1 / 2) * Gamma ((↑(2 * n + 2) + 1) / 2)) = Gamma (3 / 2 + ↑n) * (1 + p) ^ (-(3 / 2 + ↑n))
  push_cast; /-> ⊢ 2 * ((1 + p) ^ (-(2 * ↑n + 2 + 1) / 2) * (1 / 2) * Gamma ((2 * ↑n + 2 + 1) / 2)) = … -/ ring_nf

def jj (n : ℕ) : ℝ := ∫ t in (0 : ℝ)..1, (1 + t ^ 2) ^ (-(3 / 2 + n) : ℝ)
lemma jj_cont (a : ℝ) : Continuous fun t : ℝ => (1 + t ^ 2) ^ a := .rpow_const (by fun_prop) fun _ => .inl (by positivity)
lemma jj_rec (a : ℝ) : (2 * a + 1) * (∫ t in (0 : ℝ)..1, (1 + t ^ 2) ^ a) - 2 * a * ∫ t in (0 : ℝ)..1, (1 + t ^ 2) ^ (a - 1) = 2 ^ a := by
  have i (c a : ℝ) := ((jj_cont a).const_mul c).intervalIntegrable (μ := volume) 0 1
  --> i : ∀ (c a : ℝ), IntervalIntegrable (fun x => c * (1 + x ^ 2) ^ a) volume 0 1
  rw [← intervalIntegral.integral_const_mul, ← intervalIntegral.integral_const_mul, ← intervalIntegral.integral_sub (i _ _) (i _ _),
    intervalIntegral.integral_eq_sub_of_hasDerivAt (f := fun t => t * (1 + t ^ 2) ^ a) _ ((i _ _).sub (i _ _))]
  --> ⊢ 1 * (1 + 1 ^ 2) ^ a - 0 * (1 + 0 ^ 2) ^ a = 2 ^ a
  · norm_num
  --> ⊢ ∀ x ∈ Set.uIcc 0 1, HasDerivAt (fun t => t * (1 + t ^ 2) ^ a) ((2 * a + 1) * (1 + x ^ 2) ^ a - 2 * a * (1 + x ^ 2) ^ (a - 1)) x
  · intro t _
    --> t : ℝ;  a✝ : t ∈ Set.uIcc 0 1
    --> ⊢ HasDerivAt (fun t => t * (1 + t ^ 2) ^ a) ((2 * a + 1) * (1 + t ^ 2) ^ a - 2 * a * (1 + t ^ 2) ^ (a - 1)) t
    convert! (hasDerivAt_id' t).fun_mul (((hasDerivAt_pow 2 t).const_add 1).rpow_const (p := a) (.inl (by positivity))) using 1
    --> ⊢ (2 * a + 1) * (1 + t ^ 2) ^ a - 2 * a * (1 + t ^ 2) ^ (a - 1) = 1 * (1 + t ^ 2) ^ a + t * (↑2 * t ^ (2 - 1) * a * (1 + t ^ 2) ^ (a - 1))
    rw [rpow_sub_one (by positivity)]; field_simp; /-> ⊢ (2 * a + 1) * (1 + t ^ 2) - 2 * a = 1 + t ^ 2 + a * t * ↑2 * t ^ (2 - 1) -/ ring
def tw (n : ℕ) : ℝ := 2 ^ (-(3 / 2 + n) : ℝ)
lemma tw_succ (n) : tw (n + 1) = tw n / 2 := by rw [tw, tw, ← rpow_sub_one two_ne_zero]; push_cast; /-> ⊢ 2 ^ (-(3 / 2 + (↑n + 1))) = 2 ^ (-(3 / 2 + ↑n) - 1) -/ ring_nf
lemma jj_succ (n : ℕ) : jj (n + 1) = ((2 * n + 2) * jj n + tw n) / (2 * n + 3) := by
  rw [tw, ← jj_rec, jj, jj, eq_div_iff (by positivity), show (-(3 / 2 + (n + 1 : ℕ)) : ℝ) = -(3 / 2 + n) - 1 by push_cast; ring]; /-> ⊢ (∫ (t : ℝ) in 0..1, (1 + t ^ 2) ^ (-(3 / 2 + ↑n) - 1)) * (2 * ↑n + 3) = ((2 * ↑n + 2) * ∫ (t : ℝ) in 0..1, (1 + t ^ 2) ^ (-(3 / 2 + ↑n))) + (((2 * -(3 / 2 + ↑n) + 1) * ∫ (t : ℝ) in 0..1, (1 + t ^ 2) ^ (-(3 / 2 + ↑n))) - 2 * -(3 / 2 + ↑n) * ∫ (t : ℝ) in 0..1, (1 + t ^ 2) ^ (-(3 / 2 + ↑n) - 1)) -/ ring
lemma tw_zero : tw 0 = √2 / 4 := by
  rw [tw, sqrt_eq_rpow, show (-(3 / 2 + (0 : ℕ)) : ℝ) = 1 / 2 - 2 by norm_num, rpow_sub two_pos]; /-> ⊢ 2 ^ (1 / 2) / 2 ^ 2 = 2 ^ (1 / 2) / 4 -/ norm_num
lemma jj_zero : jj 0 = √2 / 2 := by
  rw [sqrt_eq_rpow, ← rpow_sub_one two_ne_zero, ← jj_rec, jj]; /-> ⊢ ∫ (t : ℝ) in 0..1, (1 + t ^ 2) ^ (-(3 / 2 + ↑0)) = ((2 * (1 / 2 - 1) + 1) * ∫ (t : ℝ) in 0..1, (1 + t ^ 2) ^ (1 / 2 - 1)) - 2 * (1 / 2 - 1) * ∫ (t : ℝ) in 0..1, (1 + t ^ 2) ^ (1 / 2 - 1 - 1) -/ norm_num

lemma nu_mom (n : ℕ) : HasJ (fun s => bw s * nu s * (s ^ 2) ^ n) (gm n * ((n + 3 / 2) * jj n + tw n)) := by
  have b (n : ℕ) : HasJ (fun s => bw s * (s ^ 2) ^ n * ∫ t in (0 : ℝ)..1, exp (-t ^ 2 * s ^ 2)) (gm n * jj n) := by
    let f (t s : ℝ) := bw s * (s ^ 2) ^ n * exp (-t ^ 2 * s ^ 2)
    have m (t) : HasJ (f t) _ := bw_mom n (sq_nonneg t)
    --> m : ∀ (t : ℝ), HasJ (f t) (gm n * (1 + t ^ 2) ^ (-(3 / 2 + ↑n)))
    have i : Integrable (Function.uncurry f) ((volume.restrict (Set.Ioc 0 1)).prod (volume.restrict (Set.Ioi 0))) := by
      refine (integrable_prod_iff (Continuous.aestronglyMeasurable (by fun_prop))).2 ⟨.of_forall fun t => (m t).1, ?_⟩
      --> ⊢ Integrable (fun x => ∫ (y : ℝ) in Set.Ioi 0, ‖Function.uncurry f (x, y)‖) (volume.restrict (Set.Ioc 0 1))
      have p (t s) : ‖f t s‖ = f t s := norm_of_nonneg (by have := bw_nonneg s; /-> t s : ℝ;  this : 0 ≤ bw s  ⊢ 0 ≤ f t s -/ positivity)
      simp only [Function.uncurry, p, (m _).2]
      --> ⊢ Integrable (fun x => gm n * (1 + x ^ 2) ^ (-(3 / 2 + ↑n))) (volume.restrict (Set.Ioc 0 1))
      exact ((jj_cont _).const_mul _).integrableOn_Ioc
    simp only [jj, intervalIntegral.integral_of_le zero_le_one, ← integral_const_mul]
    --> ⊢ HasJ (fun s => ∫ (a : ℝ) in Set.Ioc 0 1, bw s * (s ^ 2) ^ n * rexp (-a ^ 2 * s ^ 2) ∂volume) (∫ (a : ℝ) in Set.Ioc 0 1, gm n * (1 + a ^ 2) ^ (-(3 / 2 + ↑n)) ∂volume)
    exact ⟨i.integral_prod_right, (integral_integral_swap i).symm.trans (by simp only [(m _).2])⟩
  convert! (((bw_mom n zero_le_one).add (b n)).mul (1 / 2)).add (b (n + 1)) using 1
  --> ⊢ … = fun s => 1 / 2 * (bw s * (s ^ 2) ^ n * rexp (-1 * s ^ 2) + bw s * (s ^ 2) ^ n * ∫ (t : ℝ) in 0..1, rexp (-t ^ 2 * s ^ 2)) + bw s * (s ^ 2) ^ (n + 1) * ∫ (t : ℝ) in 0..1, rexp (-t ^ 2 * s ^ 2)
  · ext s; rw [nu, neg_one_mul]; /-> s : ℝ  ⊢ bw s * (rexp (-s ^ 2) / 2 + (s ^ 2 + 1 / 2) * …) * (s ^ 2) ^ n = 1 / 2 * (bw s * (s ^ 2) ^ n * rexp (-s ^ 2) + bw s * (s ^ 2) ^ n * …) + bw s * (s ^ 2) ^ (n + 1) * ∫ (t : ℝ) in 0..1, rexp (-t ^ 2 * s ^ 2) -/ ring
  --> ⊢ gm n * ((↑n + 3 / 2) * jj n + tw n) = 1 / 2 * (gm n * (1 + 1) ^ (-(3 / 2 + ↑n)) + gm n * jj n) + gm (n + 1) * jj (n + 1)
  · rw [one_add_one_eq_two, ← tw, jj_succ, gm_succ]; field_simp; /-> ⊢ gm n * (↑n * 2 + 3) * ((↑n * 2 + 3) * jj n + 2 * tw n) = gm n * ((↑n * 2 + 3) * (tw n + jj n) + (3 + ↑n * 2) * (2 * jj n * (↑n + 1) + tw n)) -/ ring

def funct (w : ℝ → ℝ) (h : ∀ n : ℕ, IntegrableOn (fun s => w s * (s ^ 2) ^ n) (Set.Ioi 0)) : ℝ[X] →ₗ[ℝ] ℝ :=
  lsum fun n => (∫ s in Set.Ioi 0, w s * (s ^ 2) ^ n) • LinearMap.id
lemma funct_eq (w h P) : HasJ (fun s => w s * P.eval (s ^ 2)) (funct w h P) := by
  induction P using Polynomial.induction_on' with
  --> p q : ℝ[X];  hp : HasJ (fun s => w s * eval (s ^ 2) p) ((funct w h) p)
  --> hq : HasJ (fun s => w s * eval (s ^ 2) q) ((funct w h) q)
  --> ⊢ HasJ (fun s => w s * eval (s ^ 2) (p + q)) ((funct w h) (p + q))
  | add p q hp hq => simpa [mul_add] using hp.add hq
  | monomial n a =>
    --> n : ℕ;  a : ℝ  ⊢ HasJ (fun s => w s * eval (s ^ 2) ((monomial n) a)) ((funct w h) ((monomial n) a))
    convert! HasJ.mul ⟨h n, rfl⟩ a using 1
    --> ⊢ (fun s => w s * eval (s ^ 2) ((monomial n) a)) = fun s => a * (w s * (s ^ 2) ^ n)
    · ext s; simp; /-> s : ℝ  ⊢ w s * (a * (s ^ 2) ^ n) = a * (w s * (s ^ 2) ^ n) -/ ring
    --> ⊢ (funct w h) ((monomial n) a) = a * ∫ (s : ℝ) in Set.Ioi 0, w s * (s ^ 2) ^ n
    · simp [funct, mul_comm a]
def IB : ℝ[X] →ₗ[ℝ] ℝ := funct bw fun n => by simpa using (bw_mom n le_rfl).1
def IA : ℝ[X] →ₗ[ℝ] ℝ := funct (fun s => bw s * nu s) fun n => (nu_mom n).1
lemma IB_eq (P) : HasJ (fun s => bw s * P.eval (s ^ 2)) (IB P) := funct_eq _ _ P
lemma IA_eq (P) : HasJ (fun s => bw s * nu s * P.eval (s ^ 2)) (IA P) := funct_eq _ _ P
lemma IB_nonneg (P) : 0 ≤ IB (P * P) :=
  (IB_eq _).2 ▸ integral_nonneg fun s => mul_nonneg (bw_nonneg s) (by simpa using mul_self_nonneg _)
lemma IB_lag (n n') : IB (Lag n * Lag n') = if n = n' then gm 0 * nrm n 0 else 0 := by
  have m (n) : IB (X ^ n) = gm n := by rw [← (IB_eq _).2]; /-> ⊢ ∫ (s : ℝ) in Set.Ioi 0, (fun s => bw s * eval (s ^ 2) (X ^ n)) s = gm n -/ simpa using (bw_mom n le_rfl).2
  rw [radial_form fock.coll one_ne_zero Ex NN_apply IB, FF_zero, ← m]; /-> ⊢ (IB 1 * if n = n' then nrm n 0 else 0) = if n = n' then IB (X ^ 0) * nrm n 0 else 0 -/ simp
  --> ⊢ ∀ (n : ℕ), 4 * IB (X ^ (n + 1)) = (6 * ↑n + 6 + 2 * 0) * IB (X ^ n) - ↑n * (2 * ↑n + 1) * IB (X ^ (n - 1))
  rintro (_ | n) <;> simp only [m, gm_succ] <;> push_cast <;> ring
lemma IA_lag (n n') : IA (Lag n * Lag n') = gm 0 * √2 * FF (1 / 2) (fun _ _ => 1) n n' 0 := by
  have m (n : ℕ) : IA (X ^ n) = gm n * ((n + 3 / 2) * jj n + tw n) := by rw [← (IA_eq _).2]; /-> ⊢ ∫ (s : ℝ) in Set.Ioi 0, (fun s => bw s * nu s * eval (s ^ 2) (X ^ n)) s = gm n * ((↑n + 3 / 2) * jj n + tw n) -/ simpa using (nu_mom n).2
  rw [radial_form coll_loss (mr_pos 0).ne' ((Bv d1).flip 1) (fun p q => by rw [BB_apply, Bv_mul, LinearMap.flip_apply]) IA,
    hard1, ← pow_zero X, m, jj_zero, tw_zero]
  --> ⊢ gm 0 * ((↑0 + 3 / 2) * (√2 / 2) + √2 / 4) * FF (1 / 2) (fun x x_1 => 1) n n' 0 = …
  · push_cast; /-> ⊢ gm 0 * ((0 + 3 / 2) * (√2 / 2) + √2 / 4) * FF (1 / 2) (fun x x_1 => 1) n n' 0 = … -/ ring
  --> ⊢ ∀ (n : ℕ), 4 * IA (X ^ (n + 1)) = (6 * ↑n + 6 + 2 * (hardness / 2)) * IA (X ^ n) - ↑n * (2 * ↑n + 1) * IA (X ^ (n - 1))
  rintro (_ | n) <;> simp only [m, gm_succ, jj_succ, tw_succ, jj_zero, tw_zero, hard1] <;> push_cast <;> field_simp <;> ring

def Ls (j n : ℕ) : ℝ[X] := if n < j then 0 else Lag (n - j)
def lg (j : ℕ) : (ℕ →₀ ℝ) →ₗ[ℝ] ℝ[X] := Finsupp.linearCombination ℝ (Ls j)
lemma lg_deriv (j x) : derivative (lg j x) = derivative (lg (j + 1) x) - lg (j + 1) x := by
  have this (n) : derivative (Ls j n) = derivative (Ls (j + 1) n) - Ls (j + 1) n := by
    unfold Ls; split_ifs
    --> h✝¹ : n < j;  h✝ : n < j + 1  ⊢ derivative 0 = derivative 0 - 0
    · simp
    --> h✝¹ : n < j;  h✝ : ¬n < j + 1  ⊢ derivative 0 = derivative (Lag (n - (j + 1))) - Lag (n - (j + 1))
    · omega
    --> h✝¹ : ¬n < j;  h✝ : n < j + 1  ⊢ derivative (Lag (n - j)) = derivative 0 - 0
    · simp [show n - j = 0 by omega, Lag]
    --> h✝¹ : ¬n < j;  h✝ : ¬n < j + 1
    --> ⊢ derivative (Lag (n - j)) = derivative (Lag (n - (j + 1))) - Lag (n - (j + 1))
    · rw [← Lag_deriv]; congr 2; /-> ⊢ n - j = n - (j + 1) + 1 -/ omega
  simp [lg, Finsupp.linearCombination_apply, Finsupp.sum, this, smul_sub]
lemma lg_surj (P : ℝ[X]) : ∃ x, lg 0 x = P := by
  have a (x) : ∃ y, derivative (lg 0 y) = lg 0 x := by
    induction x using Finsupp.induction_linear with
    --> ⊢ ∃ y, derivative ((lg 0) y) = (lg 0) 0
    | zero => exact ⟨0, by simp⟩
    --> y : ℕ →₀ ℝ;  hx : ∃ y, derivative ((lg 0) y) = (lg 0) x
    --> hy : ∃ y_1, derivative ((lg 0) y_1) = (lg 0) y  ⊢ ∃ y_1, derivative ((lg 0) y_1) = (lg 0) (x + y)
    | add x y hx hy => obtain ⟨a, ha⟩ := hx; obtain ⟨b, hb⟩ := hy; /-> a : ℕ →₀ ℝ;  ha : derivative ((lg 0) a) = (lg 0) x;  b : ℕ →₀ ℝ;  hb : derivative ((lg 0) b) = (lg 0) y -/ exact ⟨a + b, by simp [ha, hb]⟩
    --> n : ℕ;  c : ℝ  ⊢ ∃ y, derivative ((lg 0) y) = (lg 0) fun₀ | n => c
    | single n c => exact ⟨.single n c - .single (n + 1) c, by simp [lg, Ls, Lag_deriv, smul_sub]⟩
  obtain ⟨n, hn⟩ : ∃ n, derivative^[n] P = 0 := ⟨_, iterate_derivative_eq_zero (Nat.lt_succ_self _)⟩
  induction n generalizing P with
  --> hn : (⇑derivative)^[0] P = 0
  | zero => exact ⟨0, by simpa using hn.symm⟩
  | succ n ih =>
    --> ih : ∀ (P : ℝ[X]), (⇑derivative)^[n] P = 0 → ∃ x, (lg 0) x = P;  hn : (⇑derivative)^[n + 1] P = 0
    obtain ⟨x, hx⟩ := ih (derivative P) hn
    --> x : ℕ →₀ ℝ;  hx : (lg 0) x = derivative P
    obtain ⟨y, hy⟩ := a x
    --> y : ℕ →₀ ℝ;  hy : derivative ((lg 0) y) = (lg 0) x
    obtain ⟨c, hc⟩ : ∃ c, P - lg 0 y = C c := ⟨_, eq_C_of_derivative_eq_zero (by simp [hy, hx])⟩
    refine ⟨y + .single 0 c, ?_⟩
    --> ⊢ (lg 0) (y + fun₀ | 0 => c) = P
    rw [map_add, ← eq_sub_iff_add_eq', hc]; /-> ⊢ ((lg 0) fun₀ | 0 => c) = C c -/ simp [lg, Ls, Lag, smul_eq_C_mul]
def ff (t : ℝ[X]) : ℝ[X] := t - derivative t - (derivative t - derivative (derivative t))
def pot (x : ℕ →₀ ℝ) : ℝ[X] := lg 0 x - lg 1 x - (lg 1 x - lg 2 x)
lemma pot_d1 (x) : derivative (pot x) = lg 2 x - lg 1 x := by simp only [pot, map_sub, lg_deriv 0, lg_deriv 1]; /-> ⊢ derivative ((lg (1 + 1)) x) - (lg (1 + 1)) x - (lg (0 + 1)) x - (derivative ((lg (1 + 1)) x) - (lg (1 + 1)) x) - (derivative ((lg (1 + 1)) x) - (lg (1 + 1)) x - derivative ((lg 2) x)) = (lg 2) x - (lg 1) x -/ ring
lemma pot_d2 (x) : derivative (derivative (pot x)) = lg 2 x := by simp only [pot_d1, map_sub, lg_deriv 1]; /-> ⊢ derivative ((lg 2) x) - (derivative ((lg (1 + 1)) x) - (lg (1 + 1)) x) = (lg 2) x -/ ring
lemma pot_ff (x) : ff (pot x) = lg 0 x := by rw [ff, pot_d2, pot_d1, pot]; /-> ⊢ (lg 0) x - (lg 1) x - ((lg 1) x - (lg 2) x) - ((lg 2) x - (lg 1) x) - ((lg 2) x - (lg 1) x - (lg 2) x) = (lg 0) x -/ ring
lemma pot_surj (t) : ∃ x, pot x = t := by
  have inj {P Q : ℝ[X]} (h : P - derivative P = Q - derivative Q) : P = Q := by
    by_contra ne
    --> ne : ¬P = Q  ⊢ False
    exact (degree_derivative_lt (sub_ne_zero.2 ne)).ne (by congr 1; rw [map_sub]; /-> ⊢ derivative P - derivative Q = P - Q -/ linear_combination -h)
  obtain ⟨x, hx⟩ := lg_surj (ff t)
  --> x : ℕ →₀ ℝ;  hx : (lg 0) x = ff t
  exact ⟨x, inj (inj (by rw [← pot_ff] at hx; /-> hx : ff (pot x) = ff t  ⊢ pot x - derivative (pot x) - derivative (pot x - derivative (pot x)) = t - derivative t - derivative (t - derivative t) -/ simpa only [map_sub, ff] using hx))⟩

def vec (M : ℕ) (x : ℕ → ℝ) : ℕ →₀ ℝ := ∑ n ∈ range M, .single n (x n)
lemma vec_apply (M x n) : vec M x n = if n < M then x n else 0 := by simp [vec, Finsupp.single_apply]
lemma vec_surj (x : ℕ →₀ ℝ) : ∃ M, vec M x = x := by
  obtain ⟨M, h⟩ := x.support.exists_nat_subset_range
  --> M : ℕ;  h : x.support ⊆ range M
  refine ⟨M, Finsupp.ext fun n => ?_⟩
  --> n : ℕ  ⊢ (vec M ⇑x) n = x n
  have := @h n; rw [vec_apply]; /-> this : n ∈ x.support → n ∈ range M  ⊢ (if n < M then x n else 0) = x n -/ grind
lemma vec_form (I : ℝ[X] →ₗ[ℝ] ℝ) (j M x) : I (lg j (vec M x) * lg j (vec M x)) =
    ∑ n ∈ range M, ∑ n' ∈ range M, I (Ls j n * Ls j n') * (x n * x n') := by
  simp only [vec, lg, map_sum, Finsupp.linearCombination_single, sum_mul_sum, smul_mul_smul, map_smul, smul_eq_mul, mul_comm (I _)]
lemma IB_vec (j M x) : IB (lg j (vec M x) * lg j (vec M x)) =
    gm 0 * ∑ n ∈ range M, (if n < j then 0 else nrm (n - j) 0) * x n ^ 2 := by
  rw [vec_form, mul_sum]; refine sum_congr rfl fun n hn => ?_
  --> n : ℕ;  hn : n ∈ range M
  --> ⊢ ∑ n' ∈ range M, IB (Ls j n * Ls j n') * (x n * x n') = gm 0 * ((if n < j then 0 else nrm (n - j) 0) * x n ^ 2)
  rw [sum_eq_single_of_mem n hn]
  --> ⊢ IB (Ls j n * Ls j n) * (x n * x n) = gm 0 * ((if n < j then 0 else nrm (n - j) 0) * x n ^ 2)
  · unfold Ls; /-> ⊢ IB ((if n < j then 0 else Lag (n - j)) * if n < j then 0 else Lag (n - j)) * (x n * x n) = … -/ split_ifs <;> simp [IB_lag, sq, mul_assoc]
  --> ⊢ ∀ b ∈ range M, b ≠ n → IB (Ls j n * Ls j b) * (x n * x b) = 0
  · intro n' _ ne; unfold Ls; split_ifs <;> simp [IB_lag]; /-> n' : ℕ;  a✝ : n' ∈ range M;  ne : n' ≠ n;  h✝¹ : ¬n < j;  h✝ : ¬n' < j  ⊢ n - j = n' - j → (gm 0 = 0 ∨ nrm (n - j) 0 = 0) ∨ x n = 0 ∨ x n' = 0 -/ omega
lemma IA_vec (M x) : IA (lg 2 (vec M x) * lg 2 (vec M x)) =
    gm 0 * √2 * ∑ n ∈ range M, ∑ n' ∈ range M, FF (1 / 2) lamD n n' 0 * (x n * x n') := by
  have p (lam) (j : ℕ) : ph (1 / 2) lam j 0 = (j + 1) * lam j 0 := by
    have : poch (3 / 2 + 1 / 2) j = (j + 1) * j ! := by
      induction j with
      --> ⊢ poch (3 / 2 + 1 / 2) 0 = (↑0 + 1) * ↑0!
      | zero => simp
      --> ih : poch (3 / 2 + 1 / 2) j = (↑j + 1) * ↑j !
      --> ⊢ poch (3 / 2 + 1 / 2) (j + 1) = (↑(j + 1) + 1) * ↑(j + 1)!
      | succ j ih => rw [poch_succ, ih, Nat.factorial_succ]; push_cast; /-> ⊢ (↑j + 1) * ↑j ! * (3 / 2 + 1 / 2 + ↑j) = (↑j + 1 + 1) * ((↑j + 1) * ↑j !) -/ ring
    rw [ph, add_zero, this]; /-> ⊢ (↑j + 1) * ↑j ! / (↑j ! * ↑0!) * lam j 0 = (↑j + 1) * lam j 0 -/ simp [Nat.factorial_ne_zero]
  have one : lamD 1 0 = 0 := by norm_num [lamD, del, gg_zero']
  have e (n n') : IA (Ls 2 n * Ls 2 n') = gm 0 * √2 * FF (1 / 2) lamD n n' 0 := by
    by_cases h : n < 2 ∨ n' < 2
    --> h : n < 2 ∨ n' < 2
    · rw [FF, sum_eq_zero]
      --> ⊢ IA (Ls 2 n * Ls 2 n') = gm 0 * √2 * 0
      · rcases h with h | h <;> simp only [Ls, if_pos h] <;> simp
      --> ⊢ ∀ x ∈ range (min n n' + 1), ∑ m ∈ range (0 + 1), ph (1 / 2) lamD x m * wc (1 / 2) 0 (n - x) (n' - x) (0 - m) = 0
      · intro j hj
        --> j : ℕ;  hj : j ∈ range (min n n' + 1)
        --> ⊢ ∑ m ∈ range (0 + 1), ph (1 / 2) lamD j m * wc (1 / 2) 0 (n - j) (n' - j) (0 - m) = 0
        obtain rfl | rfl : j = 0 ∨ j = 1 := by rw [mem_range] at hj; /-> hj : j < min n n' + 1 -/ omega
        --> ⊢ ∑ m ∈ range (0 + 1), ph (1 / 2) lamD 0 m * wc (1 / 2) 0 (n - 0) (n' - 0) (0 - m) = 0
        all_goals simp [ph, lamD_zero, one]
    --> h : ¬(n < 2 ∨ n' < 2)
    · rw [Ls, Ls, if_neg (by omega), if_neg (by omega), IA_lag, FF, FF,
        show min n n' + 1 = 2 + (min (n - 2) (n' - 2) + 1) by omega, sum_range_add _ 2]
      --> ⊢ gm 0 * √2 * ∑ j ∈ range (min (n - 2) (n' - 2) + 1), ∑ m ∈ range (0 + 1), ph (1 / 2) (fun x x_1 => 1) j m * wc (1 / 2) 0 (n - 2 - j) (n' - 2 - j) (0 - m) = gm 0 * √2 * (∑ x ∈ range 2, ∑ m ∈ range (0 + 1), ph (1 / 2) lamD x m * wc (1 / 2) 0 (n - x) (n' - x) (0 - m) + ∑ x ∈ range (min (n - 2) (n' - 2) + 1), ∑ m ∈ range (0 + 1), ph (1 / 2) lamD (2 + x) m * wc (1 / 2) 0 (n - (2 + x)) (n' - (2 + x)) (0 - m))
      simp only [zero_add, sum_range_one, sum_range_succ _ 1, p, one, lamD_zero, mul_zero, zero_mul, Nat.sub_sub]
      --> ⊢ gm 0 * √2 * ∑ x ∈ range (min (n - 2) (n' - 2) + 1), (↑x + 1) * 1 * wc (1 / 2) 0 (n - (2 + x)) (n' - (2 + x)) (0 - 0) = gm 0 * √2 * ∑ x ∈ range (min (n - 2) (n' - 2) + 1), (↑(2 + x) + 1) * lamD (2 + x) 0 * wc (1 / 2) 0 (n - (2 + x)) (n' - (2 + x)) (0 - 0)
      congr 2; ext j; congr 1; simp [lamD, del, gg_zero']; field_simp; /-> j : ℕ  ⊢ ↑j + 1 = 2 + ↑j + 1 - 2 -/ ring
  simp only [vec_form, e, mul_sum, mul_assoc]
lemma sector_iff (b n0) : Sector (1 / 2) (b / √2) 0 n0 ↔
    ∀ x : ℕ →₀ ℝ, (∀ n < n0, x n = 0) → b * IB (lg 0 x * lg 0 x) ≤ IA (lg 2 x * lg 2 x) := by
  have := gm_pos 0
  --> this : 0 < gm 0
  have e (S T : ℝ) : b / √2 * S ≤ T ↔ b * (gm 0 * S) ≤ gm 0 * √2 * T := by field_simp
  constructor
  --> ⊢ Sector (1 / 2) (b / √2) 0 n0 → …
  · intro H x hx
    --> H : Sector (1 / 2) (b / √2) 0 n0;  x : ℕ →₀ ℝ;  hx : ∀ n < n0, x n = 0
    obtain ⟨M, hM⟩ := vec_surj x
    --> M : ℕ;  hM : vec M ⇑x = x
    rw [← hM, IB_vec, IA_vec, ← e]; /-> ⊢ b / √2 * ∑ n ∈ range M, (if n < 0 then 0 else nrm (n - 0) 0) * x n ^ 2 ≤ ∑ n ∈ range M, ∑ n' ∈ range M, FF (1 / 2) lamD n n' 0 * (x n * x n') -/ exact H M x hx
  --> ⊢ (∀ (x : ℕ →₀ ℝ), …) → Sector (1 / 2) (b / √2) 0 n0
  · intro H M x hx
    --> H : ∀ (x : ℕ →₀ ℝ), (∀ n < n0, x n = 0) → b * IB ((lg 0) x * (lg 0) x) ≤ IA ((lg 2) x * (lg 2) x)
    --> M : ℕ;  x : ℕ → ℝ;  hx : ∀ n < n0, x n = 0
    --> ⊢ b / √2 * ∑ n ∈ range M, nrm n 0 * x n ^ 2 ≤ ∑ n ∈ range M, ∑ n' ∈ range M, FF (1 / 2) lamD n n' 0 * (x n * x n')
    have := H (vec M x) (by simp +contextual [vec_apply, hx])
    --> this : b * IB ((lg 0) (vec M x) * (lg 0) (vec M x)) ≤ IA ((lg 2) (vec M x) * (lg 2) (vec M x))
    rwa [IB_vec, IA_vec, ← e] at this
lemma lg_le (j x) : IB (lg j x * lg j x) ≤ IB (lg 0 x * lg 0 x) := by
  obtain ⟨M, hM⟩ := vec_surj x
  --> M : ℕ;  hM : vec M ⇑x = x
  have := gm_pos 0
  --> this : 0 < gm 0
  have mono : Monotone (nrm · 0) := monotone_nat_of_le_succ fun n => by
    --> n : ℕ  ⊢ nrm n 0 ≤ nrm (n + 1) 0
    have := poch_pos (a := 3 / 2) (by norm_num) n
    --> this : 0 < poch (3 / 2) n
    simp [nrm, poch_succ, Nat.factorial_succ]; field_simp; /-> ⊢ 2 * (↑n + 1) ≤ 3 + 2 * ↑n -/ linarith
  rw [← hM, IB_vec, IB_vec]; simp only [Nat.not_lt_zero, if_false]; gcongr with n
  --> n : ℕ;  a✝ : n ∈ range M  ⊢ (if n < j then 0 else nrm (n - j) 0) ≤ nrm (n - 0) 0
  split_ifs
  --> h✝ : n < j  ⊢ 0 ≤ nrm (n - 0) 0
  exacts [(nrm_pos _ _).le, mono (by omega)]

def QQ (lam : ℝ) (p t : ℝ[X]) : ℝ :=
  IA (derivative (derivative p) * derivative (derivative t)) - lam * IB (ff p * ff t)

lemma unit_bounds {t : ℝ[X]} (h : IB (ff t * ff t) ≤ 1) :
    IB (derivative (derivative t) * derivative (derivative t)) ≤ 1 ∧
    IB ((derivative t - derivative (derivative t)) * (derivative t - derivative (derivative t))) ≤ 1 ∧
    IB ((t - derivative t) * (t - derivative t)) ≤ 4 := by
  obtain ⟨x, rfl⟩ := pot_surj t
  --> x : ℕ →₀ ℝ;  h : IB (ff (pot x) * ff (pot x)) ≤ 1
  --> ⊢ IB (derivative (derivative (pot x)) * derivative (derivative (pot x))) ≤ 1 ∧ IB ((derivative (pot x) - derivative (derivative (pot x))) * (derivative (pot x) - derivative (derivative (pot x)))) ≤ 1 ∧ IB ((pot x - derivative (pot x)) * (pot x - derivative (pot x))) ≤ 4
  rw [pot_ff] at h
  --> h : IB ((lg 0) x * (lg 0) x) ≤ 1
  rw [pot_d2, pot_d1]
  --> ⊢ IB ((lg 2) x * (lg 2) x) ≤ 1 ∧ IB (((lg 2) x - (lg 1) x - (lg 2) x) * ((lg 2) x - (lg 1) x - (lg 2) x)) ≤ 1 ∧ IB ((pot x - ((lg 2) x - (lg 1) x)) * (pot x - ((lg 2) x - (lg 1) x))) ≤ 4
  refine ⟨(lg_le 2 x).trans h, by simpa using (lg_le 1 x).trans h, ?_⟩
  --> ⊢ IB ((pot x - ((lg 2) x - (lg 1) x)) * (pot x - ((lg 2) x - (lg 1) x))) ≤ 4
  have := IB_nonneg (lg 0 x + lg 1 x)
  --> this : 0 ≤ IB (((lg 0) x + (lg 1) x) * ((lg 0) x + (lg 1) x))
  rw [show pot x - (lg 2 x - lg 1 x) = lg 0 x - lg 1 x by rw [pot]; /-> ⊢ (lg 0) x - (lg 1) x - ((lg 1) x - (lg 2) x) - ((lg 2) x - (lg 1) x) = (lg 0) x - (lg 1) x -/ ring]
  --> ⊢ IB (((lg 0) x - (lg 1) x) * ((lg 0) x - (lg 1) x)) ≤ 4
  simp only [add_mul, mul_add, sub_mul, mul_sub, map_add, map_sub] at this ⊢
  --> this : 0 ≤ IB ((lg 0) x * (lg 0) x) + IB ((lg 1) x * (lg 0) x) + (IB ((lg 0) x * (lg 1) x) + IB ((lg 1) x * (lg 1) x))
  --> ⊢ IB ((lg 0) x * (lg 0) x) - IB ((lg 1) x * (lg 0) x) - (IB ((lg 0) x * (lg 1) x) - IB ((lg 1) x * (lg 1) x)) ≤ 4
  linarith [lg_le 1 x]

theorem temple {lam r : ℝ} (l0 : 0.67 ≤ lam) (l1 : lam ≤ 0.675) (r0 : 0 < r) (r1 : r ^ 2 ≤ 1e-8)
    (sec : Sector (1 / 2) (0.685 / √2) 0 3) (p : ℝ[X]) (res : ∀ t, IB (ff t * ff t) ≤ 1 → |QQ lam p t| ≤ r)
    (ray : |QQ lam p p| ≤ r ^ 2) (big : 1 / 50 ≤ IB (ff p * ff p)) :
    Sector (1 / 2) ((lam - 1e5 * r ^ 2) / √2) 0 2 ∧ ¬Sector (1 / 2) ((lam + 1e5 * r ^ 2) / √2) 0 2 := by
  obtain ⟨p, rfl⟩ := pot_surj p
  --> p : ℕ →₀ ℝ;  res : ∀ (t : ℝ[X]), IB (ff t * ff t) ≤ 1 → |QQ lam (pot p) t| ≤ r
  --> ray : |QQ lam (pot p) (pot p)| ≤ r ^ 2;  big : 1 / 50 ≤ IB (ff (pot p) * ff (pot p))
  obtain ⟨A, hA⟩ : ∃ A : (ℕ →₀ ℝ) →ₗ[ℝ] (ℕ →₀ ℝ) →ₗ[ℝ] ℝ, ∀ x y, IA (lg 2 x * lg 2 y) = A x y :=
    ⟨((LinearMap.mul ℝ _).compr₂ IA).compl₁₂ (lg 2) (lg 2), fun _ _ => rfl⟩
  obtain ⟨B, hB⟩ : ∃ B : (ℕ →₀ ℝ) →ₗ[ℝ] (ℕ →₀ ℝ) →ₗ[ℝ] ℝ, ∀ x y, IB (lg 0 x * lg 0 y) = B x y :=
    ⟨((LinearMap.mul ℝ _).compr₂ IB).compl₁₂ (lg 0) (lg 0), fun _ _ => rfl⟩
  have sA (x y) : A x y = A y x := by simp only [← hA, mul_comm]
  have sB (x y) : B x y = B y x := by simp only [← hB, mul_comm]
  have pB (x) : 0 ≤ B x x := hB x x ▸ IB_nonneg _
  replace res (x) := res (pot x)
  --> res : ∀ (x : ℕ →₀ ℝ), IB (ff (pot x) * ff (pot x)) ≤ 1 → |QQ lam (pot p) (pot x)| ≤ r
  simp only [sector_iff, QQ, pot_ff, pot_d2, hA, hB] at sec res ray big ⊢
  --> sec : ∀ (x : ℕ →₀ ℝ), (∀ n < 3, x n = 0) → 0.685 * (B x) x ≤ (A x) x
  --> res : ∀ (x : ℕ →₀ ℝ), (B x) x ≤ 1 → |(A p) x - lam * (B p) x| ≤ r
  --> ray : |(A p) p - lam * (B p) p| ≤ r ^ 2;  big : 1 / 50 ≤ (B p) p
  --> ⊢ (∀ (x : ℕ →₀ ℝ), (∀ n < 2, x n = 0) → (lam - 1e5 * r ^ 2) * (B x) x ≤ (A x) x) ∧ ¬∀ (x : ℕ →₀ ℝ), (∀ n < 2, x n = 0) → (lam + 1e5 * r ^ 2) * (B x) x ≤ (A x) x
  replace res (x) : (A p x - lam * B p x) ^ 2 ≤ r ^ 2 * B x x := by
    rw [← div_le_iff₀' (by positivity)]
    --> ⊢ ((A p) x - lam * (B p) x) ^ 2 / r ^ 2 ≤ (B x) x
    refine le_of_forall_gt_imp_ge_of_dense fun c hc => ?_
    --> c : ℝ;  hc : (B x) x < c  ⊢ ((A p) x - lam * (B p) x) ^ 2 / r ^ 2 ≤ c
    have c0 := (pB x).trans_lt hc
    --> c0 : 0 < c
    have := res ((√c)⁻¹ • x) (by
      --> ⊢ (B ((√c)⁻¹ • x)) ((√c)⁻¹ • x) ≤ 1
      simp only [map_smul, LinearMap.smul_apply, smul_eq_mul]; field_simp; rw [sq_sqrt c0.le]; /-> ⊢ (B x) x ≤ c -/ exact hc.le)
    --> this : |(A p) ((√c)⁻¹ • x) - lam * (B p) ((√c)⁻¹ • x)| ≤ r
    replace this := pow_le_pow_left₀ (abs_nonneg _) this 2
    --> this : |(A p) ((√c)⁻¹ • x) - lam * (B p) ((√c)⁻¹ • x)| ^ 2 ≤ r ^ 2
    simp only [map_smul, smul_eq_mul, sq_abs] at this
    --> this : ((√c)⁻¹ * (A p) x - lam * ((√c)⁻¹ * (B p) x)) ^ 2 ≤ r ^ 2
    field_simp at this ⊢; rw [sq_sqrt c0.le] at this; /-> this : ((A p) x - lam * (B p) x) ^ 2 ≤ c * r ^ 2  ⊢ ((A p) x - lam * (B p) x) ^ 2 ≤ r ^ 2 * c -/ linarith
  have e0 : 0 < r ^ 2 := by positivity
  generalize r ^ 2 = e at *
  --> e : ℝ;  r1 : e ≤ 1e-8;  ray : |(A p) p - lam * (B p) p| ≤ e
  --> res : ∀ (x : ℕ →₀ ℝ), ((A p) x - lam * (B p) x) ^ 2 ≤ e * (B x) x;  e0 : 0 < e
  --> ⊢ (∀ (x : ℕ →₀ ℝ), (∀ n < 2, x n = 0) → (lam - 1e5 * e) * (B x) x ≤ (A x) x) ∧ ¬∀ (x : ℕ →₀ ℝ), (∀ n < 2, x n = 0) → (lam + 1e5 * e) * (B x) x ≤ (A x) x
  obtain ⟨ψ, l, rfl, z, Al, Bl⟩ : ∃ ψ l, p = ψ + l ∧ (∀ n < 2, ψ n = 0) ∧ (∀ x, A l x = 0) ∧
      ∀ x : ℕ →₀ ℝ, (∀ n < 2, x n = 0) → B l x = 0 := by
    refine ⟨p - vec 2 p, vec 2 p, by simp, fun n hn => by rw [Finsupp.sub_apply, vec_apply, if_pos hn, sub_self],
      fun x => by simp [← hA, vec, sum_range_succ, lg, Ls], fun x hx => ?_⟩
    --> x : ℕ →₀ ℝ;  hx : ∀ n < 2, x n = 0  ⊢ (B (vec 2 ⇑p)) x = 0
    simp [← hB, vec, sum_range_succ, lg, Ls, Finsupp.linearCombination_apply _ x, Finsupp.sum, mul_sum, IB_lag, hx]
  simp only [map_add, LinearMap.add_apply, sA _ l, Al, sB ψ l, Bl ψ z, add_zero, zero_add] at res ray big
  --> res : ∀ (x : ℕ →₀ ℝ), ((A ψ) x - lam * ((B ψ) x + (B l) x)) ^ 2 ≤ e * (B x) x
  --> ray : |(A ψ) ψ - lam * ((B ψ) ψ + (B l) l)| ≤ e;  big : 1 / 50 ≤ (B ψ) ψ + (B l) l
  have small : B l l ≤ 3 * e := by
    have := res l
    --> this : ((A ψ) l - lam * ((B ψ) l + (B l) l)) ^ 2 ≤ e * (B l) l
    rw [sA _ l, Al, sB ψ l, Bl ψ z] at this
    --> this : (0 - lam * (0 + (B l) l)) ^ 2 ≤ e * (B l) l
    have : 0.67 ^ 2 * B l l ^ 2 ≤ e * B l l := by grw [l0]; /-> ⊢ lam ^ 2 * (B l) l ^ 2 ≤ e * (B l) l -/ linarith
    by_contra! h; /-> h : 3 * e < (B l) l  ⊢ False -/ nlinarith
  rw [abs_le] at ray
  --> ray : -e ≤ (A ψ) ψ - lam * ((B ψ) ψ + (B l) l) ∧ (A ψ) ψ - lam * ((B ψ) ψ + (B l) l) ≤ e
  have q0 : -e ≤ A ψ ψ - lam * B ψ ψ := by nlinarith [pB l]
  have q1 : A ψ ψ - lam * B ψ ψ ≤ 4 * e := by nlinarith [pB l]
  have nb : 1 / 100 ≤ B ψ ψ := by linarith
  refine ⟨fun x hx => ?_, fun H => by nlinarith [H ψ z]⟩
  --> x : ℕ →₀ ℝ;  hx : ∀ n < 2, x n = 0  ⊢ (lam - 1e5 * e) * (B x) x ≤ (A x) x
  have ne : ψ 2 ≠ 0 := fun h => by nlinarith [sec ψ (Nat.forall_lt_succ_right.2 ⟨z, h⟩)]
  obtain ⟨y, c, rfl, hy⟩ : ∃ y, ∃ c : ℝ, x = y + c • ψ ∧ ∀ n < 3, y n = 0 :=
    ⟨x - (x 2 / ψ 2) • ψ, x 2 / ψ 2, by simp, Nat.forall_lt_succ_right.2 ⟨fun n hn => by simp [hx n hn, z n hn], by simp [ne]⟩⟩
  --> ⊢ (lam - 1e5 * e) * (B (y + c • ψ)) (y + c • ψ) ≤ (A (y + c • ψ)) (y + c • ψ)
  have a1 := sec y hy
  --> a1 : 0.685 * (B y) y ≤ (A y) y
  have a2 := res y
  --> a2 : ((A ψ) y - lam * ((B ψ) y + (B l) y)) ^ 2 ≤ e * (B y) y
  rw [Bl y fun n hn => hy n (by omega), add_zero] at a2
  --> a2 : ((A ψ) y - lam * (B ψ) y) ^ 2 ≤ e * (B y) y
  have a3 := pB (y + y + c • ψ)
  --> a3 : 0 ≤ (B (y + y + c • ψ)) (y + y + c • ψ)
  have a4 := pB (y + c • ψ)
  --> a4 : 0 ≤ (B (y + c • ψ)) (y + c • ψ)
  have a5 := pB y
  --> a5 : 0 ≤ (B y) y
  simp only [map_add, map_smul, LinearMap.add_apply, LinearMap.smul_apply, smul_eq_mul, sA y ψ, sB y ψ] at a3 a4 ⊢
  --> a3 : 0 ≤ (B y) y + (B y) y + c * (B ψ) y + ((B y) y + (B y) y + c * (B ψ) y) + c * ((B ψ) y + (B ψ) y + c * (B ψ) ψ)
  --> a4 : 0 ≤ (B y) y + c * (B ψ) y + c * ((B ψ) y + c * (B ψ) ψ)
  --> ⊢ (lam - 1e5 * e) * ((B y) y + c * (B ψ) y + c * ((B ψ) y + c * (B ψ) ψ)) ≤ (A y) y + c * (A ψ) y + c * ((A ψ) y + c * (A ψ) ψ)
  have a6 : -(B y y / 200 + 200 * c ^ 2 * e) ≤ 2 * c * (A ψ y - lam * B ψ y) :=
    le_of_mul_le_mul_left (by linarith [sq_nonneg (A ψ y - lam * B ψ y + 200 * c * e)]) e0
  linarith [mul_nonneg e0.le a3, mul_nonneg e0.le a4, mul_le_mul_of_nonneg_right r1 a5, mul_le_mul_of_nonneg_right l1 a5,
    mul_le_mul_of_nonneg_right q0 (sq_nonneg c), mul_le_mul_of_nonneg_right nb (mul_nonneg e0.le (sq_nonneg c))]

end BG
end

/-! ## A piecewise approximate eigenfunction gives both bounds -/
noncomputable section
namespace BG
open Real MeasureTheory Polynomial Set

lemma mvt {A B : ℝ → ℝ} {a b : ℝ} (h : ∀ s ∈ Icc a b, ∃ A' B', HasDerivAt A A' s ∧ HasDerivAt B B' s ∧ |A'| ≤ B') :
    ∀ s ∈ Icc a b, |A s - A a| ≤ B s - B a := by
  choose! A' B' hA hB le using h
  --> A' B' : ℝ → ℝ;  hA : ∀ s ∈ Icc a b, HasDerivAt A (A' s) s;  hB : ∀ s ∈ Icc a b, HasDerivAt B (B' s) s
  --> le : ∀ s ∈ Icc a b, |A' s| ≤ B' s
  exact image_norm_le_of_norm_deriv_right_le_deriv_boundary' (f := fun s => A s - A a) (B := fun s => B s - B a)
    (fun s hs => ((hA s hs).sub_const _).continuousAt.continuousWithinAt)
    (fun s hs => ((hA s (Ico_subset_Icc_self hs)).sub_const _).hasDerivWithinAt) (by simp)
    (fun s hs => ((hB s hs).sub_const _).continuousAt.continuousWithinAt)
    (fun s hs => ((hB s (Ico_subset_Icc_self hs)).sub_const _).hasDerivWithinAt) fun s hs => le s (Ico_subset_Icc_self hs)
def pr (f : ℝ → ℝ) (s : ℝ) : ℝ := ∫ t in 0..s, f t
@[simp] lemma pr_zero (f) : pr f 0 = 0 := by simp [pr]
lemma pr_deriv (f : ℝ → ℝ) (s : ℝ) (hf : Continuous f := by fun_prop) : HasDerivAt (pr f) (f s) s :=
  (hf.integral_hasStrictDerivAt 0 s).hasDerivAt
lemma sq_deriv (s : ℝ) : HasDerivAt (fun s : ℝ => s ^ 2) (2 * s) s := by simpa using hasDerivAt_pow 2 s
def es (P : ℝ[X]) (s : ℝ) : ℝ := P.eval (s ^ 2)
@[fun_prop] lemma es_cont (P) : Continuous (es P) := by unfold es; /-> ⊢ Continuous fun s => eval (s ^ 2) P -/ fun_prop
lemma es_deriv (P s) : HasDerivAt (es P) (2 * s * es (derivative P) s) s :=
  ((P.hasDerivAt _).comp s (sq_deriv s)).congr_deriv (mul_comm _ _)
lemma es_ff (t s) : es (ff t) s = es t s - 2 * es (derivative t) s + es (derivative (derivative t)) s := by
  simp [es, ff]; /-> ⊢ eval (s ^ 2) t - eval (s ^ 2) (derivative t) - (eval (s ^ 2) (derivative t) - eval (s ^ 2) (derivative (derivative t))) = eval (s ^ 2) t - 2 * eval (s ^ 2) (derivative t) + eval (s ^ 2) (derivative (derivative t)) -/ ring

/-- The values at a junction: the trial function, its two derivatives, two fluxes and the action so far. -/
structure Jn where (h h1 g Z Y C : ℝ)

structure Piece (lam ε a b : ℝ) (L R : Jn) (h h1 g Z Y P : ℝ → ℝ) : Prop where
  pos : 0 ≤ a
  le : a ≤ b
  len : b - a ≤ 40
  prim : ∀ s ∈ Icc a b, HasDerivAt h (2 * s * h1 s) s ∧ HasDerivAt h1 (2 * s * g s) s ∧ ContinuousAt g s
  dual : ∀ s ∈ Icc a b, ∃ d d' v ρ, v = s * exp (-s ^ 2) * (lam * (h s - 2 * h1 s + g s) - d') ∧
    Z s = s * exp (-s ^ 2) * (nu s * g s - d) - v ∧ HasDerivAt Z (2 * s * (Y s + 2 * v)) s ∧
    HasDerivAt Y (ρ + 2 * s * v) s ∧ HasDerivAt P (ρ * h s) s ∧ ρ ^ 2 ≤ ε ^ 2 * exp (-s ^ 2) ∧
    bw s * d ^ 2 ≤ ε ^ 2 ∧ bw s * d' ^ 2 ≤ ε ^ 2 ∧ |bw s * (d * g s - d' * (h s - 2 * h1 s + g s))| ≤ ε ^ 2
  ends : ∀ s J, (s = a ∧ J = L) ∨ (s = b ∧ J = R) → h s = J.h ∧ h1 s = J.h1 ∧ g s = J.g ∧
    (Z s - J.Z) ^ 2 ≤ ε ^ 2 * (s * exp (-s ^ 2)) ∧ (Y s - J.Y) ^ 2 ≤ ε ^ 2 * (s * exp (-s ^ 2))
  act : |P b + Z b * h1 b - Y b * h b - (P a + Z a * h1 a - Y a * h a) - (R.C - L.C)| ≤ ε ^ 2
  big : a = 0 → b = 1 / 2 ∧ ∀ s ∈ Icc a b, 1 ≤ h s - 2 * h1 s + g s

lemma amgm {A ε w : ℝ} (hε : 0 < ε) (h : A ^ 2 ≤ ε ^ 2 * w) (t : ℝ) :
    -(ε * (1 + w * t ^ 2) / 2) ≤ A * t ∧ A * t ≤ ε * (1 + w * t ^ 2) / 2 := by
  have := mul_le_mul_of_nonneg_right h (sq_nonneg t)
  --> this : A ^ 2 * t ^ 2 ≤ ε ^ 2 * w * t ^ 2
  constructor <;> refine le_of_mul_le_mul_left ?_ hε <;> linarith [sq_nonneg (A * t - ε), sq_nonneg (A * t + ε)]

def nq (t : ℝ[X]) : ℝ → ℝ := pr fun s => bw s * es t s ^ 2
def hq (t : ℝ[X]) : ℝ → ℝ := pr fun s => exp (-s ^ 2) * es t s ^ 2
lemma IB_sq (t) : HasJ (fun s => bw s * es t s ^ 2) (IB (t * t)) := by simpa [es, ← sq] using IB_eq (t * t)
lemma nq_bounds (t) {s} (hs : 0 ≤ s) : 0 ≤ nq t s ∧ nq t s ≤ IB (t * t) := by
  have p (s) : 0 ≤ bw s * es t s ^ 2 := mul_nonneg (bw_nonneg s) (sq_nonneg _)
  rw [← (IB_sq t).2, nq, pr, intervalIntegral.integral_of_le hs]
  --> ⊢ 0 ≤ ∫ (x : ℝ) in Ioc 0 s, bw x * es t x ^ 2 ∂volume ∧ ∫ (x : ℝ) in Ioc 0 s, bw x * es t x ^ 2 ∂volume ≤ ∫ (s : ℝ) in Ioi 0, (fun s => bw s * es t s ^ 2) s
  exact ⟨integral_nonneg p, setIntegral_mono_set (IB_sq t).1 (.of_forall p) (.of_forall Ioc_subset_Ioi_self)⟩
lemma hardy (t) {s} (hs : 0 ≤ s) : 0 ≤ hq t s ∧ hq t s ≤ IB ((t - derivative t) * (t - derivative t)) ∧
    s * exp (-s ^ 2) * es t s ^ 2 ≤ IB ((t - derivative t) * (t - derivative t)) := by
  let B (s : ℝ) := s * exp (-s ^ 2) * es t s ^ 2 + nq (t - derivative t) s
  have m {a b} (h : a ≤ b) : |hq t b - hq t a| ≤ B b - B a := mvt (fun s _ => ⟨_, _, pr_deriv _ s,
    ((((hasDerivAt_id' s).fun_mul (sq_deriv s).fun_neg.exp).fun_mul ((es_deriv t s).fun_pow 2)).fun_add (pr_deriv _ s)), by
      --> hs : 0 ≤ s✝;  a b : ℝ;  h : a ≤ b;  x✝ : s ∈ Icc a b
      --> ⊢ |rexp (-s ^ 2) * es t s ^ 2| ≤ (1 * rexp (-s ^ 2) + s * (rexp (-s ^ 2) * -(2 * s))) * es t s ^ 2 + s * rexp (-s ^ 2) * (↑2 * es t s ^ (2 - 1) * (2 * s * es (derivative t) s)) + bw s * es (t - derivative t) s ^ 2
      rw [abs_of_nonneg (by positivity), ← sub_nonneg]
      --> ⊢ 0 ≤ … - rexp (-s ^ 2) * es t s ^ 2
      refine (mul_nonneg (bw_nonneg s) (sq_nonneg (es (derivative t) s))).trans_eq ?_
      --> ⊢ bw s * es (derivative t) s ^ 2 = …
      simp [es, bw]; ring⟩) b ⟨h, le_rfl⟩
  have top : B s ≤ 0 + IB ((t - derivative t) * (t - derivative t)) := by
    refine ge_of_tendsto (((X * t ^ 2).tendsto_div_exp_atTop.comp (Filter.tendsto_pow_atTop two_ne_zero)).add_const _) ?_
    --> ⊢ ∀ᶠ (c : ℝ) in Filter.atTop, B s ≤ ((fun x => eval x (X * t ^ 2) / rexp x) ∘ fun x => x ^ 2) c + …
    filter_upwards [Filter.eventually_ge_atTop s, Filter.eventually_ge_atTop 1] with b hb b1
    --> b : ℝ;  hb : s ≤ b;  b1 : 1 ≤ b
    --> ⊢ B s ≤ ((fun x => eval x (X * t ^ 2) / rexp x) ∘ fun x => x ^ 2) b + IB ((t - derivative t) * (t - derivative t))
    refine (sub_nonneg.1 ((abs_nonneg _).trans (m hb))).trans (add_le_add ?_ (nq_bounds _ (hs.trans hb)).2)
    --> ⊢ b * rexp (-b ^ 2) * es t b ^ 2 ≤ ((fun x => eval x (X * t ^ 2) / rexp x) ∘ fun x => x ^ 2) b
    calc _ ≤ b ^ 2 * exp (-b ^ 2) * es t b ^ 2 := by gcongr; /-> ⊢ b ≤ b ^ 2 -/ nlinarith
      _ = _ := by simp [es, exp_neg]; /-> ⊢ b ^ 2 * (rexp (b ^ 2))⁻¹ * eval (b ^ 2) t ^ 2 = b ^ 2 * eval (b ^ 2) t ^ 2 / rexp (b ^ 2) -/ ring
  have z := (le_abs_self _).trans (m hs)
  --> z : hq t s - hq t 0 ≤ B s - B 0
  rw [show B 0 = 0 by simp [B, nq], show hq t 0 = 0 by simp [hq]] at z
  --> z : hq t s - 0 ≤ B s - 0
  exact ⟨intervalIntegral.integral_nonneg hs fun _ _ => by positivity, by linarith, by linarith [nq_bounds (t - derivative t) hs]⟩

def qf (lam : ℝ) (G F G' F' : ℝ → ℝ) (s : ℝ) : ℝ := bw s * (nu s * G s * G' s) - lam * (bw s * (F s * F' s))

lemma Piece.local {lam ε a b L R h h1 g Z Y P} (p : Piece lam ε a b L R h h1 g Z Y P) (hε : 0 < ε) {G F : ℝ → ℝ}
    (cG : Continuous G) (cF : Continuous F) (eq : ∀ s ∈ Icc a b, G s = g s ∧ F s = h s - 2 * h1 s + g s) :
    |pr (qf lam G F G F) b - R.C - (pr (qf lam G F G F) a - L.C)| ≤ 50 * ε ^ 2 ∧ ∀ t, IB (ff t * ff t) ≤ 1 →
    |pr (qf lam G F (es (derivative (derivative t))) (es (ff t))) b - (R.Z * es (derivative t) b - R.Y * es t b) -
      (pr (qf lam G F (es (derivative (derivative t))) (es (ff t))) a - (L.Z * es (derivative t) a - L.Y * es t a))| ≤ 70 * ε := by
  constructor
  --> ⊢ |pr (qf lam G F G F) b - R.C - (pr (qf lam G F G F) a - L.C)| ≤ 50 * ε ^ 2
  · have := mvt (a := a) (b := b) (A := fun s => pr (qf lam G F G F) s - (P s + Z s * h1 s - Y s * h s)) (B := fun s => ε ^ 2 * s)
      (fun s hs => by
        --> s : ℝ;  hs : s ∈ Icc a b
        --> ⊢ ∃ A' B', HasDerivAt (fun s => pr (qf lam G F G F) s - (P s + Z s * h1 s - Y s * h s)) A' s ∧ HasDerivAt (fun s => ε ^ 2 * s) B' s ∧ |A'| ≤ B'
        obtain ⟨d, d', v, ρ, e1, e2, dZ, dY, dP, -, -, -, le⟩ := p.dual s hs
        --> d d' v ρ : ℝ;  e1 : v = s * rexp (-s ^ 2) * (lam * (h s - 2 * h1 s + g s) - d')
        --> e2 : Z s = s * rexp (-s ^ 2) * (nu s * g s - d) - v;  dZ : HasDerivAt Z (2 * s * (Y s + 2 * v)) s
        --> dY : HasDerivAt Y (ρ + 2 * s * v) s;  dP : HasDerivAt P (ρ * h s) s
        --> le : |bw s * (d * g s - d' * (h s - 2 * h1 s + g s))| ≤ ε ^ 2
        obtain ⟨dh, dh1, -⟩ := p.prim s hs
        --> dh : HasDerivAt h (2 * s * h1 s) s;  dh1 : HasDerivAt h1 (2 * s * g s) s
        refine ⟨_, _, (pr_deriv _ s (by unfold qf; fun_prop)).fun_sub ((dP.fun_add (dZ.fun_mul dh1)).fun_sub (dY.fun_mul dh)),
          (hasDerivAt_id' s).const_mul _, ?_⟩
        --> ⊢ |qf lam G F G F s - (ρ * h s + (2 * s * (Y s + 2 * v) * h1 s + Z s * (2 * s * g s)) - ((ρ + 2 * s * v) * h s + Y s * (2 * s * h1 s)))| ≤ ε ^ 2 * 1
        rw [mul_one]; refine le_of_eq_of_le (congrArg abs ?_) le
        --> ⊢ … = bw s * (d * g s - d' * (h s - 2 * h1 s + g s))
        simp only [qf, eq s hs, e2, e1, bw]; ring) b ⟨p.le, le_rfl⟩
    --> this : |pr (qf lam G F G F) b - (P b + Z b * h1 b - Y b * h b) - (pr (qf lam G F G F) a - (P a + Z a * h1 a - Y a * h a))| ≤ ε ^ 2 * b - ε ^ 2 * a
    have act := p.act
    --> act : |P b + Z b * h1 b - Y b * h b - (P a + Z a * h1 a - Y a * h a) - (R.C - L.C)| ≤ ε ^ 2
    have := mul_le_mul_of_nonneg_left p.len (sq_nonneg ε)
    --> this : ε ^ 2 * (b - a) ≤ ε ^ 2 * 40
    rw [abs_le] at *; constructor <;> linarith
  --> ⊢ ∀ (t : ℝ[X]), IB (ff t * ff t) ≤ 1 → |pr (qf lam G F (es (derivative (derivative t))) (es (ff t))) b - (R.Z * es (derivative t) b - R.Y * es t b) - (pr (qf lam G F (es (derivative (derivative t))) (es (ff t))) a - (L.Z * es (derivative t) a - L.Y * es t a))| ≤ 70 * ε
  intro t ht
  --> t : ℝ[X];  ht : IB (ff t * ff t) ≤ 1
  obtain ⟨u2, u1, u0⟩ := unit_bounds ht
  --> u2 : IB (derivative (derivative t) * derivative (derivative t)) ≤ 1
  --> u1 : IB ((derivative t - derivative (derivative t)) * (derivative t - derivative (derivative t))) ≤ 1
  --> u0 : IB ((t - derivative t) * (t - derivative t)) ≤ 4
  have m := mvt (a := a) (b := b) (A := fun s => pr (qf lam G F (es (derivative (derivative t))) (es (ff t))) s -
    (Z s * es (derivative t) s - Y s * es t s))
    (B := fun s => ε / 2 * (3 * s + hq t s + nq (derivative (derivative t)) s + nq (ff t) s)) (fun s hs => by
      --> s : ℝ;  hs : s ∈ Icc a b
      --> ⊢ ∃ A' B', HasDerivAt (fun s => pr … s - (Z s * es (derivative t) s - Y s * es t s)) A' s ∧ HasDerivAt (fun s => ε / 2 * (3 * s + hq t s + nq (derivative (derivative t)) s + nq (ff t) s)) B' s ∧ |A'| ≤ B'
      obtain ⟨d, d', v, ρ, e1, e2, dZ, dY, -, b1, b2, b3, -⟩ := p.dual s hs
      --> d d' v ρ : ℝ;  e1 : v = s * rexp (-s ^ 2) * (lam * (h s - 2 * h1 s + g s) - d')
      --> e2 : Z s = s * rexp (-s ^ 2) * (nu s * g s - d) - v;  dZ : HasDerivAt Z (2 * s * (Y s + 2 * v)) s
      --> dY : HasDerivAt Y (ρ + 2 * s * v) s;  b1 : ρ ^ 2 ≤ ε ^ 2 * rexp (-s ^ 2);  b2 : bw s * d ^ 2 ≤ ε ^ 2
      --> b3 : bw s * d' ^ 2 ≤ ε ^ 2
      refine ⟨ρ * es t s + bw s * d * es (derivative (derivative t)) s - bw s * d' * es (ff t) s, _,
        ((pr_deriv _ s (by unfold qf; fun_prop)).fun_sub ((dZ.fun_mul (es_deriv _ s)).fun_sub (dY.fun_mul (es_deriv _ s)))).congr_deriv ?_,
        (((((hasDerivAt_id' s).const_mul 3).fun_add (pr_deriv _ s)).fun_add (pr_deriv _ s)).fun_add (pr_deriv _ s)).const_mul _, ?_⟩
      --> ⊢ qf lam G F (es (derivative (derivative t))) (es (ff t)) s - (2 * s * (Y s + 2 * v) * es (derivative t) s + Z s * (2 * s * es (derivative (derivative t)) s) - ((ρ + 2 * s * v) * es t s + Y s * (2 * s * es (derivative t) s))) = ρ * es t s + bw s * d * es (derivative (derivative t)) s - bw s * d' * es (ff t) s
      · simp only [qf, eq s hs, e2, e1, es_ff, bw]; ring
      --> ⊢ |ρ * es t s + bw s * d * es (derivative (derivative t)) s - bw s * d' * es (ff t) s| ≤ ε / 2 * (3 * 1 + rexp (-s ^ 2) * es t s ^ 2 + bw s * es (derivative (derivative t)) s ^ 2 + bw s * es (ff t) s ^ 2)
      have w {d} (h : bw s * d ^ 2 ≤ ε ^ 2) : (bw s * d) ^ 2 ≤ ε ^ 2 * bw s := by nlinarith [bw_nonneg s]
      have := amgm hε b1 (es t s)
      --> this : -(ε * (1 + rexp (-s ^ 2) * es t s ^ 2) / 2) ≤ ρ * es t s ∧ ρ * es t s ≤ ε * (1 + rexp (-s ^ 2) * es t s ^ 2) / 2
      have := amgm hε (w b2) (es (derivative (derivative t)) s)
      --> this : -(ε * (1 + bw s * es (derivative (derivative t)) s ^ 2) / 2) ≤ bw s * d * es (derivative (derivative t)) s ∧ bw s * d * es (derivative (derivative t)) s ≤ ε * (1 + bw s * es (derivative (derivative t)) s ^ 2) / 2
      have := amgm hε (w b3) (es (ff t) s)
      --> this : -(ε * (1 + bw s * es (ff t) s ^ 2) / 2) ≤ bw s * d' * es (ff t) s ∧ bw s * d' * es (ff t) s ≤ ε * (1 + bw s * es (ff t) s ^ 2) / 2
      rw [abs_le]; constructor <;> linarith) b ⟨p.le, le_rfl⟩
  --> m : |pr (qf lam G F (es (derivative (derivative t))) (es (ff t))) b - (Z b * es (derivative t) b - Y b * es t b) - (pr (qf lam G F (es (derivative (derivative t))) (es (ff t))) a - (Z a * es (derivative t) a - Y a * es t a))| ≤ ε / 2 * (3 * b + hq t b + nq (derivative (derivative t)) b + nq (ff t) b) - ε / 2 * (3 * a + hq t a + nq (derivative (derivative t)) a + nq (ff t) a)
  have b0 := p.pos.trans p.le
  --> b0 : 0 ≤ b
  have e (s J) (hs : 0 ≤ s) (o : (s = a ∧ J = L) ∨ (s = b ∧ J = R)) :
      |(Z s - J.Z) * es (derivative t) s - (Y s - J.Y) * es t s| ≤ 3.5 * ε := by
    obtain ⟨-, -, -, z, y⟩ := p.ends s J o
    --> z : (Z s - J.Z) ^ 2 ≤ ε ^ 2 * (s * rexp (-s ^ 2));  y : (Y s - J.Y) ^ 2 ≤ ε ^ 2 * (s * rexp (-s ^ 2))
    have := amgm hε z (es (derivative t) s)
    --> this : -(ε * (1 + s * rexp (-s ^ 2) * es (derivative t) s ^ 2) / 2) ≤ (Z s - J.Z) * es (derivative t) s ∧ (Z s - J.Z) * es (derivative t) s ≤ ε * (1 + s * rexp (-s ^ 2) * es (derivative t) s ^ 2) / 2
    have := amgm hε y (es t s)
    --> this : -(ε * (1 + s * rexp (-s ^ 2) * es t s ^ 2) / 2) ≤ (Y s - J.Y) * es t s ∧ (Y s - J.Y) * es t s ≤ ε * (1 + s * rexp (-s ^ 2) * es t s ^ 2) / 2
    have : ε * (s * exp (-s ^ 2) * es t s ^ 2 + s * exp (-s ^ 2) * es (derivative t) s ^ 2) ≤ ε * 5 := by
      gcongr; /-> ⊢ s * rexp (-s ^ 2) * es t s ^ 2 + s * rexp (-s ^ 2) * es (derivative t) s ^ 2 ≤ 5 -/ linarith [hardy t hs, hardy (derivative t) hs]
    rw [abs_le]; /-> ⊢ -(3.5 * ε) ≤ … ∧ (Z s - J.Z) * es (derivative t) s - (Y s - J.Y) * es t s ≤ 3.5 * ε -/ constructor <;> linarith
  have ea := e a L p.pos (.inl ⟨rfl, rfl⟩)
  --> ea : |(Z a - L.Z) * es (derivative t) a - (Y a - L.Y) * es t a| ≤ 3.5 * ε
  have eb := e b R b0 (.inr ⟨rfl, rfl⟩)
  --> eb : |(Z b - R.Z) * es (derivative t) b - (Y b - R.Y) * es t b| ≤ 3.5 * ε
  replace m := m.trans (show _ ≤ ε / 2 * 126 by
    rw [← mul_sub]; gcongr
    --> ⊢ … + nq (ff t) b - … ≤ 126
    linarith [p.len, hardy t p.pos, hardy t b0, nq_bounds (ff t) p.pos, nq_bounds (ff t) b0,
      nq_bounds (derivative (derivative t)) p.pos, nq_bounds (derivative (derivative t)) b0])
  --> m : … ≤ ε / 2 * 126
  rw [abs_le] at m ea eb ⊢; constructor <;> linarith

def Sm (c : ℝ) (A : ℝ → ℝ) : Prop := Continuous A ∧ 0 < c ∧ ∃ j ≤ c ^ 2, HasJ (fun s => bw s * A s ^ 2) j
def ip (A B : ℝ → ℝ) : ℝ := ∫ s in Ioi 0, bw s * (A s * B s)
lemma Sm.ip {c d A B} (a : Sm c A) (b : Sm d B) : HasJ (fun s => bw s * (A s * B s)) (ip A B) ∧ |ip A B| ≤ c * d := by
  obtain ⟨cA, c0, j, hj, a⟩ := a; obtain ⟨cB, d0, k, hk, b⟩ := b
  --> cA : Continuous A;  c0 : 0 < c;  j : ℝ;  hj : j ≤ c ^ 2;  a : HasJ (fun s => bw s * A s ^ 2) j
  --> cB : Continuous B;  d0 : 0 < d;  k : ℝ;  hk : k ≤ d ^ 2;  b : HasJ (fun s => bw s * B s ^ 2) k
  have m := (a.mul (d / c / 2)).add (b.mul (c / d / 2))
  --> m : HasJ (fun s => d / c / 2 * (bw s * A s ^ 2) + c / d / 2 * (bw s * B s ^ 2)) (d / c / 2 * j + c / d / 2 * k)
  have le (s) : ‖bw s * (A s * B s)‖ ≤ d / c / 2 * (bw s * A s ^ 2) + c / d / 2 * (bw s * B s ^ 2) := by
    have := mul_nonneg (bw_nonneg s) (sq_nonneg (d * |A s| - c * |B s|))
    --> this : 0 ≤ bw s * (d * |A s| - c * |B s|) ^ 2
    rw [norm_eq_abs, abs_mul, abs_mul, abs_of_nonneg (bw_nonneg s), ← sq_abs (A s), ← sq_abs (B s)]; field_simp; /-> ⊢ bw s * |A s| * |B s| * d * c * 2 ≤ bw s * (|A s| ^ 2 * d ^ 2 + |B s| ^ 2 * c ^ 2) -/ linarith
  refine ⟨⟨m.1.mono' (by fun_prop) (.of_forall le), rfl⟩, (norm_integral_le_of_norm_le m.1 (.of_forall le)).trans ?_⟩
  --> ⊢ ∫ (x : ℝ) in Ioi 0, d / c / 2 * (bw x * A x ^ 2) + c / d / 2 * (bw x * B x ^ 2) ≤ c * d
  grw [m.2, hj, hk]; field_simp; /-> ⊢ 1 + 1 ≤ 2 -/ linarith
lemma Sm.near {M κ A B A' B'} (a : Sm M A) (b : Sm M B) (c : Sm κ fun s => A' s - A s) (d : Sm κ fun s => B' s - B s)
    (le : κ ≤ M) : |BG.ip A' B' - BG.ip A B| ≤ 3 * M * κ := by
  have : BG.ip A' B' = _ := Eq.trans (by unfold BG.ip; congr 1; ext s; /-> s : ℝ  ⊢ bw s * (A' s * B' s) = (fun s => bw s * (A s * B s) + (bw s * (A s * (B' s - B s)) + bw s * ((A' s - A s) * B s) + bw s * ((A' s - A s) * (B' s - B s)))) s -/ ring)
    ((a.ip b).1.add (((a.ip d).1.add (c.ip b).1).add (c.ip d).1)).2
  --> this : BG.ip A' B' = BG.ip A B + ((BG.ip A fun s => B' s - B s) + BG.ip (fun s => A' s - A s) B + BG.ip (fun s => A' s - A s) fun s => B' s - B s)
  grw [this, add_sub_cancel_left, abs_add_three, (a.ip d).2, (c.ip b).2, (c.ip d).2]; /-> ⊢ M * κ + κ * M + κ * κ ≤ 3 * M * κ -/ nlinarith [c.2.1]
lemma sm_of_le : ∃ K > 0, ∀ c > 0, ∀ A, Continuous A → (∀ s ≥ 0, |A s| ≤ c * exp (s ^ 2 / 8) ^ 2) → Sm (c * K) A := by
  have i : IntegrableOn (fun s => bw s * exp (s ^ 2 / 8) ^ 4) (Ioi 0) := by
    convert! (integrableOn_rpow_mul_exp_neg_mul_sq (b := 1 / 2) (s := 2) (by norm_num) (by norm_num)).const_mul 2 using 0
    --> ⊢ … ↔ Integrable (fun x => 2 * (x ^ 2 * rexp (-(1 / 2) * x ^ 2))) (volume.restrict (Ioi 0))
    refine integrable_congr (.of_forall fun s => ?_)
    --> s : ℝ
    --> ⊢ (fun s => bw s * rexp (s ^ 2 / 8) ^ 4) s = (fun x => 2 * (x ^ 2 * rexp (-(1 / 2) * x ^ 2))) s
    simp only [bw, ← exp_nat_mul, mul_assoc, ← exp_add, rpow_two]; /-> ⊢ 2 * (s ^ 2 * rexp (-s ^ 2 + ↑4 * (s ^ 2 / 8))) = 2 * (s ^ 2 * rexp (-(1 / 2) * s ^ 2)) -/ ring_nf
  obtain ⟨j, hj⟩ : ∃ j, HasJ _ j := ⟨_, i, rfl⟩
  --> j : ℝ;  hj : HasJ (fun s => bw s * rexp (s ^ 2 / 8) ^ 4) j
  refine ⟨|j| + 1, by positivity, fun c hc A cA le => ?_⟩
  --> c : ℝ;  hc : c > 0;  A : ℝ → ℝ;  cA : Continuous A;  le : ∀ s ≥ 0, |A s| ≤ c * rexp (s ^ 2 / 8) ^ 2
  --> ⊢ Sm (c * (|j| + 1)) A
  have m := hj.mul (c ^ 2)
  --> m : HasJ (fun s => c ^ 2 * (bw s * rexp (s ^ 2 / 8) ^ 4)) (c ^ 2 * j)
  have le : ∀ᵐ s ∂volume.restrict (Ioi 0), ‖bw s * A s ^ 2‖ ≤ c ^ 2 * (bw s * exp (s ^ 2 / 8) ^ 4) :=
    ae_restrict_of_forall_mem measurableSet_Ioi fun s hs => by
      --> s : ℝ;  hs : s ∈ Ioi 0  ⊢ ‖bw s * A s ^ 2‖ ≤ c ^ 2 * (bw s * rexp (s ^ 2 / 8) ^ 4)
      grw [norm_eq_abs, abs_mul, abs_pow, le s hs.le, abs_of_nonneg (bw_nonneg s)]; /-> ⊢ bw s * (c * rexp (s ^ 2 / 8) ^ 2) ^ 2 ≤ c ^ 2 * (bw s * rexp (s ^ 2 / 8) ^ 4) -/ linarith
  refine ⟨cA, by positivity, _, (le_abs_self _).trans ((norm_integral_le_of_norm_le m.1 le).trans ?_), m.1.mono' (by fun_prop) le, rfl⟩
  --> ⊢ ∫ (x : ℝ) in Ioi 0, c ^ 2 * (bw x * rexp (x ^ 2 / 8) ^ 4) ≤ (c * (|j| + 1)) ^ 2
  rw [m.2, mul_pow]; gcongr; /-> ⊢ j ≤ (|j| + 1) ^ 2 -/ nlinarith [le_abs_self j, abs_nonneg j]
lemma nu_le (s) : |nu s| ≤ 8 * exp (s ^ 2 / 8) := by
  have a : |∫ t in (0 : ℝ)..1, exp (-t ^ 2 * s ^ 2)| ≤ 1 := by
    simpa only [sub_zero, abs_one, mul_one, norm_eq_abs] using intervalIntegral.norm_integral_le_of_norm_le_const (a := 0) (b := 1) (C := 1) (f := fun t => exp (-t ^ 2 * s ^ 2))
      fun t _ => by simp; /-> t : ℝ;  x✝ : t ∈ uIoc 0 1  ⊢ 0 ≤ t ^ 2 * s ^ 2 -/ positivity
  have b : exp (-s ^ 2) ≤ 1 := by simp [sq_nonneg]
  grw [nu, abs_add_le, abs_mul, a, abs_of_pos (by positivity), abs_of_pos (by positivity)]
  --> ⊢ rexp (-s ^ 2) / 2 + (s ^ 2 + 1 / 2) * 1 ≤ 8 * rexp (s ^ 2 / 8)
  linarith [add_one_le_exp (s ^ 2 / 8)]

theorem glue {lam ε : ℝ} (hε : 0 < ε) {K : ℕ} (hK : 0 < K) (a : ℕ → ℝ) (J : ℕ → Jn) (a0 : a 0 = 0)
    (J0 : (J 0).Z = 0 ∧ (J 0).Y = 0 ∧ (J 0).C = 0) (JK : J K = ⟨0, 0, 0, 0, 0, 0⟩)
    (ps : ∀ i < K, ∃ h h1 g Z Y P, Piece lam ε (a i) (a (i + 1)) (J i) (J (i + 1)) h h1 g Z Y P) :
    ∃ G F : ℝ → ℝ, Continuous G ∧ Continuous F ∧ (∃ C > 0, ∀ s ≥ 0, |G s| ≤ C ∧ |F s| ≤ C) ∧
      (∀ η > 0, ∃ p, ∀ s ≥ 0, |es (derivative (derivative p)) s - G s| ≤ η * exp (s ^ 2 / 8) ∧ |es (ff p) s - F s| ≤ η * exp (s ^ 2 / 8)) ∧
      1 / 16 ≤ ip F F ∧ |ip (fun s => nu s * G s) G - lam * ip F F| ≤ K * (50 * ε ^ 2) ∧ ∀ t, IB (ff t * ff t) ≤ 1 →
      |ip (fun s => nu s * G s) (es (derivative (derivative t))) - lam * ip F (es (ff t))| ≤ K * (70 * ε) := by
  choose! h h1 g Z Y P p using ps
  --> h h1 g Z Y P : ℕ → ℝ → ℝ
  --> p : ∀ i < K, Piece lam ε (a i) (a (i + 1)) (J i) (J (i + 1)) (h i) (h1 i) (g i) (Z i) (Y i) (P i)
  have eL (i hi) := (p i hi).ends _ _ (.inl ⟨rfl, rfl⟩)
  --> eL : ∀ i < K, h i (a i) = (J i).h ∧ h1 i (a i) = (J i).h1 ∧ g i (a i) = (J i).g ∧ (Z i (a i) - (J i).Z) ^ 2 ≤ ε ^ 2 * (a i * rexp (-a i ^ 2)) ∧ (Y i (a i) - (J i).Y) ^ 2 ≤ ε ^ 2 * (a i * rexp (-a i ^ 2))
  have eR (i hi) := (p i hi).ends _ _ (.inr ⟨rfl, rfl⟩)
  --> eR : ∀ i < K, h i (a (i + 1)) = (J (i + 1)).h ∧ h1 i (a (i + 1)) = (J (i + 1)).h1 ∧ g i (a (i + 1)) = (J (i + 1)).g ∧ (Z i (a (i + 1)) - (J (i + 1)).Z) ^ 2 ≤ ε ^ 2 * (a (i + 1) * rexp (-a (i + 1) ^ 2)) ∧ (Y i (a (i + 1)) - (J (i + 1)).Y) ^ 2 ≤ ε ^ 2 * (a (i + 1) * rexp (-a (i + 1) ^ 2))
  have mono {i j} (h : i ≤ j) : j ≤ K → a i ≤ a j := by
    induction j, h using Nat.le_induction with
    --> h : ℕ → ℝ → ℝ
    --> p : ∀ i < K, Piece lam ε (a i) (a (i + 1)) (J i) (J (i + 1)) (h i) (h1 i) (g i) (Z i) (Y i) (P i)
    --> eL : ∀ i < K, h i (a i) = (J i).h ∧ …;  eR : ∀ i < K, h i (a (i + 1)) = (J (i + 1)).h ∧ …
    --> ⊢ i ≤ K → a i ≤ a i
    | base => simp
    --> h : ℕ → ℝ → ℝ
    --> p : ∀ i < K, Piece lam ε (a i) (a (i + 1)) (J i) (J (i + 1)) (h i) (h1 i) (g i) (Z i) (Y i) (P i)
    --> eL : ∀ i < K, h i (a i) = (J i).h ∧ …;  eR : ∀ i < K, h i (a (i + 1)) = (J (i + 1)).h ∧ …
    --> ih : j ≤ K → a i ≤ a j  ⊢ j + 1 ≤ K → a i ≤ a (j + 1)
    | succ j _ ih => exact fun h => (ih (by omega)).trans (p j h).le
  have aK : 0 ≤ a K := a0 ▸ mono hK.le le_rfl
  have ex (n) (hn : n ≤ K) : ∃ G : ℝ → ℝ, Continuous G ∧ (∀ s ≥ a n, G s = (J n).g) ∧ ∀ i < n, ∀ s ∈ Icc (a i) (a (i + 1)), G s = g i s := by
    induction n with
    --> hn : 0 ≤ K
    --> ⊢ ∃ G, Continuous G ∧ (∀ s ≥ a 0, G s = (J 0).g) ∧ ∀ i < 0, ∀ s ∈ Icc (a i) (a (i + 1)), G s = g i s
    | zero => exact ⟨fun _ => (J 0).g, continuous_const, by simp⟩
    | succ n ih =>
      --> ih : n ≤ K → ∃ G, Continuous G ∧ (∀ s ≥ a n, G s = (J n).g) ∧ ∀ i < n, ∀ s ∈ Icc (a i) (a (i + 1)), G s = g i s
      --> hn : n + 1 ≤ K  ⊢ ∃ G, Continuous G ∧ (∀ s ≥ a (n + 1), G s = (J (n + 1)).g) ∧ ∀ i < n + 1, …
      obtain ⟨G, c, t, e⟩ := ih (by omega)
      --> G : ℝ → ℝ;  c : Continuous G;  t : ∀ s ≥ a n, G s = (J n).g
      --> e : ∀ i < n, ∀ s ∈ Icc (a i) (a (i + 1)), G s = g i s
      have le := (p n hn).le
      --> le : a n ≤ a (n + 1)
      refine ⟨fun s => G s + g n (projIcc _ _ le s) - (J n).g, (c.add ?_).sub continuous_const, fun s hs => ?_, fun i hi s hs => ?_⟩
      --> ⊢ Continuous fun s => g n ↑(projIcc (a n) (a (n + 1)) le s)
      · exact (continuousOn_of_forall_continuousAt fun s hs => ((p n hn).prim s hs).2.2).comp_continuous (by fun_prop) fun s => Subtype.prop _
      --> s : ℝ;  hs : s ≥ a (n + 1)
      --> ⊢ (fun s => G s + g n ↑(projIcc (a n) (a (n + 1)) le s) - (J n).g) s = (J (n + 1)).g
      · simp [projIcc_of_right_le le hs, t s (le.trans hs), eR n hn]
      --> i : ℕ;  hi : i < n + 1;  s : ℝ;  hs : s ∈ Icc (a i) (a (i + 1))
      --> ⊢ (fun s => G s + g n ↑(projIcc (a n) (a (n + 1)) le s) - (J n).g) s = g i s
      · obtain rfl | hi : i = n ∨ i < n := by omega
        --> ⊢ (fun s => G s + g i ↑(projIcc (a i) (a (i + 1)) le s) - (J i).g) s = g i s
        · simp [projIcc_of_mem le hs, t s hs.1]
        · simp [projIcc_of_le_left le (hs.2.trans (mono hi (by omega))), e i hi s hs, eL n hn]
  obtain ⟨G, cG, tG, eG⟩ := ex K le_rfl
  --> G : ℝ → ℝ;  cG : Continuous G;  tG : ∀ s ≥ a K, G s = (J K).g
  --> eG : ∀ i < K, ∀ s ∈ Icc (a i) (a (i + 1)), G s = g i s
  simp only [JK] at tG
  --> tG : ∀ s ≥ a K, G s = 0
  have lift {G : ℝ → ℝ} {g h : ℕ → ℝ → ℝ} (v : ℕ → ℝ) (cG : Continuous G) (tG : ∀ s ≥ a K, G s = 0)
      (eG : ∀ i < K, ∀ s ∈ Icc (a i) (a (i + 1)), G s = g i s) (vK : v K = 0)
      (d : ∀ i < K, h i (a i) = v i ∧ h i (a (i + 1)) = v (i + 1) ∧ ∀ s ∈ Icc (a i) (a (i + 1)), HasDerivAt (h i) (2 * s * g i s) s) :
      ∃ H : ℝ → ℝ, Continuous H ∧ (∀ s, HasDerivAt H (2 * s * G s) s) ∧ (∀ s ≥ a K, H s = 0) ∧
        ∀ i < K, ∀ s ∈ Icc (a i) (a (i + 1)), H s = h i s := by
    obtain ⟨H, H0, dH⟩ : ∃ H : ℝ → ℝ, H (a 0) = v 0 ∧ ∀ s, HasDerivAt H (2 * s * G s) s :=
      ⟨fun s => v 0 + pr (fun s => 2 * s * G s) s, by simp [a0], fun s => (pr_deriv (fun s => 2 * s * G s) s).const_add _⟩
    have k (i) (hi : i < K) (e : H (a i) = v i) (s) (hs : s ∈ Icc (a i) (a (i + 1))) : H s = h i s := by
      have := mvt (fun s hs => ⟨_, _, (dH s).fun_sub ((d i hi).2.2 s hs), hasDerivAt_const s (0 : ℝ), by simp [eG i hi s hs]⟩) s hs
      --> this : |H s - h i s - (H (a i) - h i (a i))| ≤ 0 - 0
      simpa [e, (d i hi).1, sub_eq_zero] using this
    have n (i) (hi : i ≤ K) : H (a i) = v i := by
      induction i with
      --> hi : 0 ≤ K  ⊢ H (a 0) = v 0
      | zero => exact H0
      --> ih : i ≤ K → H (a i) = v i;  hi : i + 1 ≤ K  ⊢ H (a (i + 1)) = v (i + 1)
      | succ i ih => rw [k i hi (ih (by omega)) _ ⟨(p i hi).le, le_rfl⟩, (d i hi).2.1]
    refine ⟨H, continuous_iff_continuousAt.2 fun s => (dH s).continuousAt, dH, fun s hs => ?_, fun i hi => k i hi (n i hi.le)⟩
    --> s : ℝ;  hs : s ≥ a K  ⊢ H s = 0
    have := mvt (a := a K) (b := s) (fun s hs => ⟨_, _, dH s, hasDerivAt_const s (0 : ℝ), by simp [tG s hs.1]⟩) s ⟨hs, le_rfl⟩
    --> this : |H s - H (a K)| ≤ 0 - 0
    simpa [n K le_rfl, vK] using this
  obtain ⟨H1, cH1, dH1, tH1, eH1⟩ := lift (h := h1) (fun i => (J i).h1) cG tG eG (by simp [JK])
    fun i hi => ⟨(eL i hi).2.1, (eR i hi).2.1, fun s hs => ((p i hi).prim s hs).2.1⟩
  --> H1 : ℝ → ℝ;  cH1 : Continuous H1;  dH1 : ∀ (s : ℝ), HasDerivAt H1 (2 * s * G s) s
  --> tH1 : ∀ s ≥ a K, H1 s = 0;  eH1 : ∀ i < K, ∀ s ∈ Icc (a i) (a (i + 1)), H1 s = h1 i s
  obtain ⟨H, cH, dH, tH, eH⟩ := lift (h := h) (fun i => (J i).h) cH1 tH1 eH1 (by simp [JK])
    fun i hi => ⟨(eL i hi).1, (eR i hi).1, fun s hs => ((p i hi).prim s hs).1⟩
  --> H : ℝ → ℝ;  cH : Continuous H;  dH : ∀ (s : ℝ), HasDerivAt H (2 * s * H1 s) s
  --> tH : ∀ s ≥ a K, H s = 0;  eH : ∀ i < K, ∀ s ∈ Icc (a i) (a (i + 1)), H s = h i s
  obtain ⟨F, cF, hF⟩ : ∃ F : ℝ → ℝ, Continuous F ∧ ∀ s, F s = H s - 2 * H1 s + G s := ⟨_, by fun_prop, fun _ => rfl⟩
  have tF (s) (hs : a K ≤ s) : F s = 0 := by simp [hF, tH s hs, tH1 s hs, tG s hs]
  have eF (i) (hi : i < K) (s) (hs : s ∈ Icc (a i) (a (i + 1))) : F s = h i s - 2 * h1 i s + g i s := by rw [hF, eH i hi s hs, eH1 i hi s hs, eG i hi s hs]
  have loc (i hi) := (p i hi).local hε cG cF fun s hs => ⟨eG i hi s hs, eF i hi s hs⟩
  have cut {A} (B) (z : ∀ s ≥ a K, A s = 0) : ip A B = pr (fun s => bw s * (A s * B s)) (a K) := by
    rw [pr, intervalIntegral.integral_of_le aK]
    --> ⊢ ip A B = ∫ (x : ℝ) in Ioc 0 (a K), bw x * (A x * B x) ∂volume
    exact setIntegral_eq_of_subset_of_forall_sdiff_eq_zero measurableSet_Ioi Ioc_subset_Ioi_self fun s hs => by simp [z s (by grind)]
  have qq {A B} (cA : Continuous A) (cB : Continuous B) : ip (fun s => nu s * G s) A - lam * ip F B = pr (qf lam G F A B) (a K) := by
    rw [cut _ tF, cut _ (by intro s hs; simp [tG s hs]), pr, pr, ← intervalIntegral.integral_const_mul,
      ← intervalIntegral.integral_sub (Continuous.intervalIntegrable (by fun_prop) _ _) (Continuous.intervalIntegrable (by fun_prop) _ _)]; /-> ⊢ ∫ (x : ℝ) in 0..a K, bw x * (nu x * G x * A x) - lam * (bw x * (F x * B x)) = pr (qf lam G F A B) (a K) -/ rfl
  have tel (f : ℕ → ℝ) {c} (z : f 0 = 0) (h : ∀ i < K, |f (i + 1) - f i| ≤ c) : |f K| ≤ K * c := by
    have := (Finset.abs_sum_le_sum_abs _ _).trans (Finset.sum_le_sum fun i hi => h i (Finset.mem_range.1 hi))
    --> this : |∑ i ∈ Finset.range K, (f (i + 1) - f i)| ≤ ∑ i ∈ Finset.range K, c
    rw [Finset.sum_range_sub] at this; /-> this : |f K - f 0| ≤ ∑ i ∈ Finset.range K, c -/ simpa [z] using this
  refine ⟨G, F, cG, cF, ?_, fun η hη => ?_, ?_, ?_, fun t ht => ?_⟩
  --> ⊢ ∃ C > 0, ∀ s ≥ 0, |G s| ≤ C ∧ |F s| ≤ C
  · obtain ⟨C, c⟩ := (isCompact_Icc (a := 0) (b := a K)).exists_bound_of_continuousOn (cG.prodMk cF).continuousOn
    --> C : ℝ;  c : ∀ x ∈ Icc 0 (a K), ‖(G x, F x)‖ ≤ C
    refine ⟨max C 1, by positivity, fun s hs => ?_⟩
    --> s : ℝ;  hs : s ≥ 0  ⊢ |G s| ≤ max C 1 ∧ |F s| ≤ max C 1
    rcases le_total s (a K) with h | h
    --> p : ∀ i < K, Piece lam ε (a i) (a (i + 1)) (J i) (J (i + 1)) (h✝ i) (h1 i) (g i) (Z i) (Y i) (P i)
    --> eL : ∀ i < K, h✝ i (a i) = (J i).h ∧ …;  eR : ∀ i < K, h✝ i (a (i + 1)) = (J (i + 1)).h ∧ …
    --> eH : ∀ i < K, ∀ s ∈ Icc (a i) (a (i + 1)), H s = h✝ i s
    --> eF : ∀ i < K, ∀ s ∈ Icc (a i) (a (i + 1)), F s = h✝ i s - 2 * h1 i s + g i s;  h : s ≤ a K
    · exact max_le_iff.1 ((c s ⟨hs, h⟩).trans (le_max_left _ _))
    --> p : ∀ i < K, Piece lam ε (a i) (a (i + 1)) (J i) (J (i + 1)) (h✝ i) (h1 i) (g i) (Z i) (Y i) (P i)
    --> eL : ∀ i < K, h✝ i (a i) = (J i).h ∧ …;  eR : ∀ i < K, h✝ i (a (i + 1)) = (J (i + 1)).h ∧ …
    --> eH : ∀ i < K, ∀ s ∈ Icc (a i) (a (i + 1)), H s = h✝ i s
    --> eF : ∀ i < K, ∀ s ∈ Icc (a i) (a (i + 1)), F s = h✝ i s - 2 * h1 i s + g i s;  h : a K ≤ s
    · simp [tF s h, tG s h]
  --> η : ℝ;  hη : η > 0
  --> ⊢ ∃ p, ∀ s ≥ 0, |es (derivative (derivative p)) s - G s| ≤ η * rexp (s ^ 2 / 8) ∧ |es (ff p) s - F s| ≤ η * rexp (s ^ 2 / 8)
  · obtain ⟨p2, b2⟩ := weierstrass (δ := 8⁻¹) (Z := a K ^ 2) (η := η / 81) (G := fun x => G √x) (by norm_num) (by fun_prop)
      (fun s hs => by simp only [tG _ (le_sqrt_of_sq_le hs), tG _ (le_sqrt_of_sq_le le_rfl)]) (by positivity)
    --> p2 : ℝ[X];  b2 : ∀ x ≥ 0, |G √x - eval x p2| ≤ η / 81 * rexp (8⁻¹ * x)
    replace b2 (s : ℝ) (hs : s ≥ 0) : |es p2 s - G s| ≤ η / 81 * exp (s ^ 2 / 8) := by
      simpa only [sqrt_sq hs, abs_sub_comm (G s), inv_mul_eq_div, es] using b2 _ (sq_nonneg s)
    have up {G H : ℝ → ℝ} {c q} (d : ∀ s, HasDerivAt H (2 * s * G s) s) (b : ∀ s ≥ 0, |es q s - G s| ≤ c * exp (s ^ 2 / 8)) (c0 : 0 < c) :
        ∃ p, derivative p = q ∧ ∀ s ≥ 0, |es p s - H s| ≤ 8 * c * exp (s ^ 2 / 8) := by
      obtain ⟨p, rfl⟩ : ∃ p, derivative p = q :=
        ⟨∑ n ∈ q.support, monomial (n + 1) (q.coeff n / (n + 1)), by simpa [Nat.cast_add_one_ne_zero] using q.as_sum_support.symm⟩
      --> ⊢ ∃ p_1, derivative p_1 = derivative p ∧ ∀ s ≥ 0, |es p_1 s - H s| ≤ 8 * c * rexp (s ^ 2 / 8)
      refine ⟨p - C (es p 0 - H 0), by rw [derivative_sub, derivative_C, sub_zero], fun s hs => ?_⟩
      --> s : ℝ;  hs : s ≥ 0  ⊢ |es (p - C (es p 0 - H 0)) s - H s| ≤ 8 * c * rexp (s ^ 2 / 8)
      have := mvt (a := 0) (b := s) (fun s hs => ⟨_, _, (es_deriv p s).fun_sub (d s), ((sq_deriv s).div_const 8).exp.const_mul (8 * c), by
        --> hs✝ : s✝ ≥ 0;  hs : s ∈ Icc 0 s✝
        --> ⊢ |2 * s * es (derivative p) s - 2 * s * G s| ≤ 8 * c * (rexp (s ^ 2 / 8) * (2 * s / 8))
        have := hs.1
        --> this : 0 ≤ s
        grw [← mul_sub, abs_mul, b s hs.1, abs_of_nonneg (by positivity)]; linarith⟩) s ⟨hs, le_rfl⟩
      --> this : |es p s - H s - (es p 0 - H 0)| ≤ 8 * c * rexp (s ^ 2 / 8) - 8 * c * rexp (0 ^ 2 / 8)
      rw [es, eval_sub, eval_C, sub_right_comm]; /-> ⊢ |eval (s ^ 2) p - H s - (es p 0 - H 0)| ≤ 8 * c * rexp (s ^ 2 / 8) -/ exact this.trans (sub_le_self _ (by positivity))
    obtain ⟨p1, rfl, b1⟩ := up dH1 b2 (by positivity)
    --> p1 : ℝ[X];  b1 : ∀ s ≥ 0, |es p1 s - H1 s| ≤ 8 * (η / 81) * rexp (s ^ 2 / 8)
    --> b2 : ∀ s ≥ 0, |es (derivative p1) s - G s| ≤ η / 81 * rexp (s ^ 2 / 8)
    obtain ⟨p0, rfl, b0⟩ := up dH b1 (by positivity)
    --> p0 : ℝ[X];  b0 : ∀ s ≥ 0, |es p0 s - H s| ≤ 8 * (8 * (η / 81)) * rexp (s ^ 2 / 8)
    --> b1 : ∀ s ≥ 0, |es (derivative p0) s - H1 s| ≤ 8 * (η / 81) * rexp (s ^ 2 / 8)
    --> b2 : ∀ s ≥ 0, |es (derivative (derivative p0)) s - G s| ≤ η / 81 * rexp (s ^ 2 / 8)
    refine ⟨p0, fun s hs => ?_⟩
    --> s : ℝ;  hs : s ≥ 0
    --> ⊢ |es (derivative (derivative p0)) s - G s| ≤ η * rexp (s ^ 2 / 8) ∧ |es (ff p0) s - F s| ≤ η * rexp (s ^ 2 / 8)
    specialize b0 s hs; specialize b1 s hs; specialize b2 s hs
    --> b2 : |es (derivative (derivative p0)) s - G s| ≤ η / 81 * rexp (s ^ 2 / 8)
    --> b1 : |es (derivative p0) s - H1 s| ≤ 8 * (η / 81) * rexp (s ^ 2 / 8)
    --> b0 : |es p0 s - H s| ≤ 8 * (8 * (η / 81)) * rexp (s ^ 2 / 8)
    simp only [abs_le, es_ff, hF] at b0 b1 b2 ⊢
    --> b0 : -(8 * (8 * (η / 81)) * rexp (s ^ 2 / 8)) ≤ es p0 s - H s ∧ es p0 s - H s ≤ …
    --> b1 : -(8 * (η / 81) * rexp (s ^ 2 / 8)) ≤ es (derivative p0) s - H1 s ∧ es (derivative p0) s - H1 s ≤ 8 * (η / 81) * rexp (s ^ 2 / 8)
    --> b2 : -(η / 81 * rexp (s ^ 2 / 8)) ≤ … ∧ es (derivative (derivative p0)) s - G s ≤ η / 81 * rexp (s ^ 2 / 8)
    --> ⊢ (-(η * rexp (s ^ 2 / 8)) ≤ … ∧ es (derivative (derivative p0)) s - G s ≤ η * rexp (s ^ 2 / 8)) ∧ -(η * rexp (s ^ 2 / 8)) ≤ es p0 s - 2 * es (derivative p0) s + es (derivative (derivative p0)) s - (H s - 2 * H1 s + G s) ∧ es p0 s - 2 * es (derivative p0) s + es (derivative (derivative p0)) s - (H s - 2 * H1 s + G s) ≤ η * rexp (s ^ 2 / 8)
    constructor <;> constructor <;> linarith
  --> ⊢ 1 / 16 ≤ ip F F
  · have ⟨a1, ge⟩ := (p 0 hK).big a0
    --> a1 : a (0 + 1) = 1 / 2;  ge : ∀ s ∈ Icc (a 0) (a (0 + 1)), 1 ≤ h 0 s - 2 * h1 0 s + g 0 s
    rw [cut _ tF]
    --> ⊢ 1 / 16 ≤ pr (fun s => bw s * (F s * F s)) (a K)
    calc _ = ∫ s in (0 : ℝ)..1 / 2, 3 / 2 * s ^ 2 := by norm_num
      _ ≤ ∫ s in (0 : ℝ)..1 / 2, bw s * (F s * F s) := by
        refine intervalIntegral.integral_mono_on (by norm_num) (Continuous.intervalIntegrable (by fun_prop) _ _)
          (Continuous.intervalIntegrable (by fun_prop) _ _) fun s hs => ?_
        --> s : ℝ;  hs : s ∈ Icc 0 (1 / 2)  ⊢ 3 / 2 * s ^ 2 ≤ bw s * (F s * F s)
        have m : s ∈ Icc (a 0) (a (0 + 1)) := by rwa [a0, a1]
        have f : 1 ≤ F s * F s := by rw [eF 0 hK s m]; /-> ⊢ 1 ≤ (h 0 s - 2 * h1 0 s + g 0 s) * (h 0 s - 2 * h1 0 s + g 0 s) -/ nlinarith [ge s m]
        have e : 3 / 4 ≤ exp (-s ^ 2) := by nlinarith [add_one_le_exp (-s ^ 2), hs.1, hs.2]
        grw [bw, ← f, ← e]; /-> ⊢ 3 / 2 * s ^ 2 ≤ 2 * s ^ 2 * (3 / 4) * 1 -/ linarith
      _ ≤ _ := intervalIntegral.integral_mono_interval le_rfl (by norm_num) (a1 ▸ mono hK le_rfl)
        (.of_forall fun s => mul_nonneg (bw_nonneg s) (mul_self_nonneg _)) (Continuous.intervalIntegrable (by fun_prop) _ _)
  --> ⊢ |ip (fun s => nu s * G s) G - lam * ip F F| ≤ ↑K * (50 * ε ^ 2)
  · simpa [JK, qq cG cF] using tel (fun i => pr (qf lam G F G F) (a i) - (J i).C) (by simp [a0, J0]) fun i hi => (loc i hi).1
  --> t : ℝ[X];  ht : IB (ff t * ff t) ≤ 1
  · simpa [JK, qq (es_cont _) (es_cont _)] using tel (fun i => pr (qf lam G F (es (derivative (derivative t))) (es (ff t))) (a i) -
      ((J i).Z * es (derivative t) (a i) - (J i).Y * es t (a i))) (by simp [a0, J0]) fun i hi => (loc i hi).2 t ht

theorem of_pieces {lam ε : ℝ} (l0 : 0.67 ≤ lam) (l1 : lam ≤ 0.675) (hε : 0 < ε) {K : ℕ} (hK : 0 < K)
    (small : (100 * K * ε) ^ 2 ≤ 1e-8) (sec : Sector (1 / 2) (0.685 / √2) 0 3) (a : ℕ → ℝ) (J : ℕ → Jn) (a0 : a 0 = 0)
    (J0 : (J 0).Z = 0 ∧ (J 0).Y = 0 ∧ (J 0).C = 0) (JK : J K = ⟨0, 0, 0, 0, 0, 0⟩)
    (ps : ∀ i < K, ∃ h h1 g Z Y P, Piece lam ε (a i) (a (i + 1)) (J i) (J (i + 1)) h h1 g Z Y P) :
    Sector (1 / 2) ((lam - 1e5 * (100 * K * ε) ^ 2) / √2) 0 2 ∧ ¬Sector (1 / 2) ((lam + 1e5 * (100 * K * ε) ^ 2) / √2) 0 2 := by
  obtain ⟨G, F, cG, cF, ⟨C, C0, bd⟩, app, big, ray, res⟩ := glue hε hK a J a0 J0 JK ps
  --> G F : ℝ → ℝ;  cG : Continuous G;  cF : Continuous F;  C : ℝ;  C0 : C > 0
  --> bd : ∀ s ≥ 0, |G s| ≤ C ∧ |F s| ≤ C
  --> app : ∀ η > 0, ∃ p, ∀ s ≥ 0, |es (derivative (derivative p)) s - G s| ≤ η * rexp (s ^ 2 / 8) ∧ |es (ff p) s - F s| ≤ η * rexp (s ^ 2 / 8)
  --> big : 1 / 16 ≤ ip F F;  ray : |ip (fun s => nu s * G s) G - lam * ip F F| ≤ ↑K * (50 * ε ^ 2)
  --> res : ∀ (t : ℝ[X]), IB (ff t * ff t) ≤ 1 → |ip (fun s => nu s * G s) (es (derivative (derivative t))) - lam * ip F (es (ff t))| ≤ ↑K * (70 * ε)
  obtain ⟨W, W0, sm⟩ := sm_of_le
  --> W : ℝ;  W0 : W > 0
  --> sm : ∀ c > 0, ∀ (A : ℝ → ℝ), Continuous A → (∀ s ≥ 0, |A s| ≤ c * rexp (s ^ 2 / 8) ^ 2) → Sm (c * W) A
  have one (s : ℝ) : 1 ≤ exp (s ^ 2 / 8) := one_le_exp (by positivity)
  have sm2 {c A} (c0 : 0 < c) (cA : Continuous A) (h : ∀ s ≥ 0, |A s| ≤ c * exp (s ^ 2 / 8)) :
      Sm (8 * c * W) A ∧ Sm (8 * c * W) fun s => nu s * A s :=
    ⟨sm _ (by positivity) _ cA fun s hs => by grw [h s hs]; /-> c : ℝ;  A : ℝ → ℝ;  c0 : 0 < c;  cA : Continuous A;  h : ∀ s ≥ 0, |A s| ≤ c * rexp (s ^ 2 / 8);  s : ℝ;  hs : s ≥ 0  ⊢ c * rexp (s ^ 2 / 8) ≤ 8 * c * rexp (s ^ 2 / 8) ^ 2 -/ gcongr <;> nlinarith [one s],
      sm _ (by positivity) _ (by fun_prop) fun s hs => by grw [abs_mul, nu_le, h s hs]; /-> c : ℝ;  A : ℝ → ℝ;  c0 : 0 < c;  cA : Continuous A;  h : ∀ s ≥ 0, |A s| ≤ c * rexp (s ^ 2 / 8);  s : ℝ;  hs : s ≥ 0  ⊢ 8 * rexp (s ^ 2 / 8) * (c * rexp (s ^ 2 / 8)) ≤ 8 * c * rexp (s ^ 2 / 8) ^ 2 -/ linarith⟩
  have mono {c d A} (h : Sm c A) (le : c ≤ d) : Sm d A := by
    obtain ⟨cA, c0, j, hj, a⟩ := h
    --> a0 : a✝ 0 = 0
    --> ps : ∀ i < K, ∃ h h1 g Z Y P, Piece lam ε (a✝ i) (a✝ (i + 1)) (J i) (J (i + 1)) h h1 g Z Y P
    --> cA : Continuous A;  c0 : 0 < c;  j : ℝ;  hj : j ≤ c ^ 2;  a : HasJ (fun s => bw s * A s ^ 2) j
    exact ⟨cA, c0.trans_le le, j, hj.trans (by gcongr), a⟩
  obtain ⟨M, M1, MC⟩ : ∃ M, 1 ≤ M ∧ 8 * C * W ≤ M := ⟨_, le_max_left _ _, le_max_right _ _⟩
  have sG := sm2 C0 cG fun s hs => (bd s hs).1.trans (le_mul_of_one_le_right C0.le (one s))
  --> sG : Sm (8 * C * W) G ∧ Sm (8 * C * W) fun s => nu s * G s
  have sF := mono (sm2 C0 cF fun s hs => (bd s hs).2.trans (le_mul_of_one_le_right C0.le (one s))).1 MC
  --> sF : Sm M F
  have K1 : (1 : ℝ) ≤ K := by exact_mod_cast hK
  have Kε : ε ≤ K * ε := by nlinarith
  have ε1 : ε ≤ 1e-6 := by nlinarith
  have κM : ε ^ 2 / M ≤ M := (div_le_self (by positivity) M1).trans (by nlinarith)
  have η0 : 0 < ε ^ 2 / M / 8 / W := by positivity
  obtain ⟨p, hp⟩ := app _ η0
  --> p : ℝ[X]
  --> hp : ∀ s ≥ 0, |es (derivative (derivative p)) s - G s| ≤ ε ^ 2 / M / 8 / W * rexp (s ^ 2 / 8) ∧ |es (ff p) s - F s| ≤ ε ^ 2 / M / 8 / W * rexp (s ^ 2 / 8)
  have dG := sm2 η0 (by fun_prop) fun s hs => (hp s hs).1
  --> dG : (Sm (8 * (ε ^ 2 / M / 8 / W) * W) fun s => es (derivative (derivative p)) s - G s) ∧ Sm (8 * (ε ^ 2 / M / 8 / W) * W) fun s => nu s * (es (derivative (derivative p)) s - G s)
  have dF := (sm2 η0 (by fun_prop) fun s hs => (hp s hs).2).1
  --> dF : Sm (8 * (ε ^ 2 / M / 8 / W) * W) fun s => es (ff p) s - F s
  rw [show 8 * (ε ^ 2 / M / 8 / W) * W = ε ^ 2 / M by field_simp] at dG dF
  --> dG : (Sm (ε ^ 2 / M) …) ∧ Sm (ε ^ 2 / M) …;  dF : Sm (ε ^ 2 / M) fun s => es (ff p) s - F s
  simp only [mul_sub] at dG
  --> dG : … ∧ Sm (ε ^ 2 / M) fun s => nu s * es (derivative (derivative p)) s - nu s * G s
  have e3 : 3 * M * (ε ^ 2 / M) = 3 * ε ^ 2 := by field_simp
  have eB (p q) : IB (p * q) = ip (es p) (es q) := by simp [← (IB_eq _).2, ip, es]
  have cmp (t) {A B} (a : Sm M A) (b : Sm M B) (c : Sm (ε ^ 2 / M) fun s => es (derivative (derivative t)) s - A s)
      (d : Sm (ε ^ 2 / M) fun s => es (ff t) s - B s) : |QQ lam p t| ≤ |ip (fun s => nu s * G s) A - lam * ip F B| + 6 * ε ^ 2 := by
    have x := (mono sG.2 MC).near a dG.2 c κM
    --> x : |ip (fun s => nu s * es (derivative (derivative p)) s) (es (derivative (derivative t))) - ip (fun s => nu s * G s) A| ≤ 3 * M * (ε ^ 2 / M)
    have y := sF.near b dF d κM
    --> y : |ip (es (ff p)) (es (ff t)) - ip F B| ≤ 3 * M * (ε ^ 2 / M)
    have eA (p q) : IA (p * q) = ip (fun s => nu s * es p s) (es q) := by simp [← (IA_eq _).2, ip, es, mul_assoc]
    grw [← sub_le_iff_le_add', abs_sub_abs_le_abs_sub, QQ, eA, eB, sub_sub_sub_comm, abs_sub, ← mul_sub, abs_mul, x, y, e3,
      abs_of_nonneg (by linarith), l1]
    --> ⊢ 3 * ε ^ 2 + 0.675 * (3 * ε ^ 2) ≤ 6 * ε ^ 2
    linarith [sq_nonneg ε]
  refine temple l0 l1 (by positivity) small sec p (fun t ht => ?_) ?_ ?_
  --> t : ℝ[X];  ht : IB (ff t * ff t) ≤ 1  ⊢ |QQ lam p t| ≤ 100 * ↑K * ε
  · have u {t} (h : IB (t * t) ≤ 1) : Sm M (es t) := mono ⟨es_cont _, one_pos, _, by simpa using h, IB_sq t⟩ M1
    have z (A : ℝ → ℝ) : Sm (ε ^ 2 / M) fun s => A s - A s := by
      simp only [sub_self]; /-> ⊢ Sm (ε ^ 2 / M) fun s => 0 -/ exact ⟨continuous_const, by positivity, 0, by positivity, by simp [HasJ]⟩
    grw [cmp t (u (unit_bounds ht).1) (u ht) (z _) (z _), res t ht]; /-> ⊢ ↑K * (70 * ε) + 6 * ε ^ 2 ≤ 100 * ↑K * ε -/ nlinarith
  --> ⊢ |QQ lam p p| ≤ (100 * ↑K * ε) ^ 2
  · grw [cmp p (mono sG.1 MC) sF dG.1 dF, ray]; /-> ⊢ ↑K * (50 * ε ^ 2) + 6 * ε ^ 2 ≤ (100 * ↑K * ε) ^ 2 -/ nlinarith
  --> ⊢ 1 / 50 ≤ IB (ff p * ff p)
  · have := (abs_le.1 (sF.near sF dF dF κM)).1
    --> this : -(3 * M * (ε ^ 2 / M)) ≤ ip (es (ff p)) (es (ff p)) - ip F F
    rw [e3] at this; rw [eB]; /-> this : -(3 * ε ^ 2) ≤ ip (es (ff p)) (es (ff p)) - ip F F  ⊢ 1 / 50 ≤ ip (es (ff p)) (es (ff p)) -/ nlinarith

/-! ### Following the collision frequency along its differential equation -/
def NuInv (s N N1 e : ℝ) : Prop := |N1 * (s ^ 2 + 1 / 2) - 2 * s * (s * N) - exp (-s ^ 2) / 2| ≤ e ∧
  |s * N / (s ^ 2 + 1 / 2) - s * nu s / (s ^ 2 + 1 / 2)| ≤ 4 * e * s

lemma nu_deriv (s : ℝ) : HasDerivAt (fun s => s * nu s / (s ^ 2 + 1 / 2)) (exp (-s ^ 2) / 2 / (s ^ 2 + 1 / 2) ^ 2) s := by
  have e (s : ℝ) : s * nu s / (s ^ 2 + 1 / 2) = pr (fun t => exp (-t ^ 2)) s + s * exp (-s ^ 2) / 2 / (s ^ 2 + 1 / 2) := by
    have := intervalIntegral.mul_integral_comp_mul_right (f := fun t => exp (-t ^ 2)) (a := 0) (b := 1) s
    --> this : s * ∫ (x : ℝ) in 0..1, rexp (-(x * s) ^ 2) = ∫ (x : ℝ) in 0 * s..1 * s, rexp (-x ^ 2)
    simp only [zero_mul, one_mul, mul_pow, ← neg_mul] at this
    --> this : s * ∫ (x : ℝ) in 0..1, rexp (-x ^ 2 * s ^ 2) = ∫ (x : ℝ) in 0..s, rexp (-x ^ 2)
    rw [pr, ← this, nu]; generalize (∫ t in (0 : ℝ)..1, exp (-t ^ 2 * s ^ 2)) = I; field_simp; /-> I : ℝ  ⊢ s * (rexp (-s ^ 2) + (s ^ 2 * 2 + 1) * I) = s * ((s ^ 2 * 2 + 1) * I + rexp (-s ^ 2)) -/ ring
  simp only [e]
  --> ⊢ HasDerivAt (fun s => pr (fun t => rexp (-t ^ 2)) s + s * rexp (-s ^ 2) / 2 / (s ^ 2 + 1 / 2)) … s
  refine ((pr_deriv _ s).fun_add ((((hasDerivAt_id' s).fun_mul (sq_deriv s).fun_neg.exp).div_const 2).fun_div
    ((sq_deriv s).add_const (1 / 2)) (by positivity))).congr_deriv ?_
  --> ⊢ rexp (-s ^ 2) + ((1 * rexp (-s ^ 2) + s * (rexp (-s ^ 2) * -(2 * s))) / 2 * (s ^ 2 + 1 / 2) - s * rexp (-s ^ 2) / 2 * (2 * s)) / (s ^ 2 + 1 / 2) ^ 2 = rexp (-s ^ 2) / 2 / (s ^ 2 + 1 / 2) ^ 2
  field_simp; /-> ⊢ (s ^ 2 * 2 + 1) ^ 2 + ((1 + -(s ^ 2 * 2)) * (s ^ 2 * 2 + 1) - s ^ 2 * 2 ^ 2) = 2 -/ ring

lemma NuInv.flow {a b e r : ℝ} {N N1 : ℝ → ℝ} (h : NuInv a (N a) (N1 a) e) (a0 : 0 ≤ a) (b1 : b ≤ 250) (r0 : 0 ≤ r)
    (d : ∀ s ∈ Icc a b, HasDerivAt (fun s => s * N s) (N1 s) s ∧ ∃ D, HasDerivAt N1 D s ∧ |D + 2 * s * N1 s - 4 * s * N s| ≤ r) :
    ∀ s ∈ Icc a b, NuInv s (N s) (N1 s) (e + 2e7 * r) := by
  have e0 := (abs_nonneg _).trans h.1
  --> e0 : 0 ≤ e
  let w (s : ℝ) := N1 s * (s ^ 2 + 1 / 2) - 2 * s * (s * N s) - exp (-s ^ 2) / 2
  have k (x) (hx : x ∈ Icc a b) : |w x| ≤ e + 2e7 * r := by
    have := mvt (a := a) (b := x) (A := fun s => w s * exp (s ^ 2)) (B := fun s => r * 8e4 * exp (x ^ 2) * s) (fun s hs => by
      --> s : ℝ;  hs : s ∈ Icc a x
      --> ⊢ ∃ A' B', HasDerivAt (fun s => w s * rexp (s ^ 2)) A' s ∧ HasDerivAt (fun s => r * 8e4 * rexp (x ^ 2) * s) B' s ∧ |A'| ≤ B'
      obtain ⟨d1, D, d2, le⟩ := d s ⟨hs.1, hs.2.trans hx.2⟩
      --> d1 : HasDerivAt (fun s => s * N s) (N1 s) s;  D : ℝ;  d2 : HasDerivAt N1 D s
      --> le : |D + 2 * s * N1 s - 4 * s * N s| ≤ r
      refine ⟨(D + 2 * s * N1 s - 4 * s * N s) * (s ^ 2 + 1 / 2) * exp (s ^ 2), _,
        ((((d2.fun_mul ((sq_deriv s).add_const _)).fun_sub (((hasDerivAt_id' s).const_mul 2).fun_mul d1)).fun_sub
        ((sq_deriv s).fun_neg.exp.div_const 2)).fun_mul (sq_deriv s).exp).congr_deriv (by ring), (hasDerivAt_id' s).const_mul _, ?_⟩
      --> ⊢ |(D + 2 * s * N1 s - 4 * s * N s) * (s ^ 2 + 1 / 2) * rexp (s ^ 2)| ≤ r * 8e4 * rexp (x ^ 2) * 1
      have := a0.trans hs.1
      --> this : 0 ≤ s
      rw [abs_mul, abs_mul, abs_exp, mul_one]; gcongr
      --> ⊢ |s ^ 2 + 1 / 2| ≤ 8e4
      · rw [abs_of_pos (by positivity)]; /-> ⊢ s ^ 2 + 1 / 2 ≤ 8e4 -/ nlinarith [hs.2.trans (hx.2.trans b1)]
      --> ⊢ s ≤ x
      · exact hs.2) x ⟨hx.1, le_rfl⟩
    --> this : |w x * rexp (x ^ 2) - w a * rexp (a ^ 2)| ≤ r * 8e4 * rexp (x ^ 2) * x - r * 8e4 * rexp (x ^ 2) * a
    have l : |w a * exp (a ^ 2)| ≤ e * exp (x ^ 2) := by rw [abs_mul, abs_exp]; gcongr; /-> ⊢ |w a| ≤ e -/ exacts [h.1, hx.1]
    have t := abs_sub_abs_le_abs_sub (w x * exp (x ^ 2)) (w a * exp (a ^ 2))
    --> t : |w x * rexp (x ^ 2)| - |w a * rexp (a ^ 2)| ≤ |w x * rexp (x ^ 2) - w a * rexp (a ^ 2)|
    rw [abs_mul, abs_exp] at t
    --> t : |w x| * rexp (x ^ 2) - |w a * rexp (a ^ 2)| ≤ |w x * rexp (x ^ 2) - w a * rexp (a ^ 2)|
    refine le_of_mul_le_mul_right ?_ (exp_pos (x ^ 2))
    --> ⊢ |w x| * rexp (x ^ 2) ≤ (e + 2e7 * r) * rexp (x ^ 2)
    linarith [mul_nonneg (mul_nonneg r0 (exp_pos (x ^ 2)).le) (by linarith [hx.2] : 0 ≤ 250 - x + a)]
  refine fun x hx => ⟨k x hx, ?_⟩
  --> x : ℝ;  hx : x ∈ Icc a b
  --> ⊢ |x * N x / (x ^ 2 + 1 / 2) - x * nu x / (x ^ 2 + 1 / 2)| ≤ 4 * (e + 2e7 * r) * x
  have := mvt (A := fun s => s * N s / (s ^ 2 + 1 / 2) - s * nu s / (s ^ 2 + 1 / 2)) (B := fun s => 4 * (e + 2e7 * r) * s) (fun s hs =>
    ⟨w s / (s ^ 2 + 1 / 2) ^ 2, _, (((d s hs).1.fun_div ((sq_deriv s).add_const (1 / 2)) (by positivity)).fun_sub (nu_deriv s)).congr_deriv
      (by simp only [w]; ring), (hasDerivAt_id' s).const_mul _, by
        --> s : ℝ;  hs : s ∈ Icc a b  ⊢ |w s / (s ^ 2 + 1 / 2) ^ 2| ≤ 4 * (e + 2e7 * r) * 1
        grw [abs_div, k s hs, abs_of_pos (by positivity), ← sq_nonneg s]; norm_num; linarith⟩) x hx
  --> this : |x * N x / (x ^ 2 + 1 / 2) - x * nu x / (x ^ 2 + 1 / 2) - (a * N a / (a ^ 2 + 1 / 2) - a * nu a / (a ^ 2 + 1 / 2))| ≤ 4 * (e + 2e7 * r) * x - 4 * (e + 2e7 * r) * a
  linarith [h.2, (abs_sub_abs_le_abs_sub _ _).trans this, mul_nonneg r0 a0]

lemma NuInv.jump {s N N1 N' N1' e r : ℝ} (h : NuInv s N N1 e) (s0 : 0 ≤ s) (s1 : s ≤ 250) (a : |N' - N| ≤ r) (b : |N1' - N1| ≤ r) :
    NuInv s N' N1' (e + 2e7 * r) := by
  have r0 := (abs_nonneg _).trans a
  --> r0 : 0 ≤ r
  constructor
  --> ⊢ |N1' * (s ^ 2 + 1 / 2) - 2 * s * (s * N') - rexp (-s ^ 2) / 2| ≤ e + 2e7 * r
  · rw [show N1' * (s ^ 2 + 1 / 2) - 2 * s * (s * N') - exp (-s ^ 2) / 2 = N1 * (s ^ 2 + 1 / 2) - 2 * s * (s * N) - exp (-s ^ 2) / 2
      + ((N1' - N1) * (s ^ 2 + 1 / 2) - (N' - N) * (2 * s ^ 2)) by ring]
    --> ⊢ |N1 * (s ^ 2 + 1 / 2) - 2 * s * (s * N) - rexp (-s ^ 2) / 2 + ((N1' - N1) * (s ^ 2 + 1 / 2) - (N' - N) * (2 * s ^ 2))| ≤ e + 2e7 * r
    grw [abs_add_le, h.1, abs_sub, abs_mul, abs_mul, a, b, abs_of_pos (by positivity), abs_of_nonneg (by positivity), s1]; /-> ⊢ e + (r * (250 ^ 2 + 1 / 2) + r * (2 * 250 ^ 2)) ≤ e + 2e7 * r -/ linarith
  --> ⊢ |s * N' / (s ^ 2 + 1 / 2) - s * nu s / (s ^ 2 + 1 / 2)| ≤ 4 * (e + 2e7 * r) * s
  · rw [show s * N' / (s ^ 2 + 1 / 2) - s * nu s / (s ^ 2 + 1 / 2) = s * N / (s ^ 2 + 1 / 2) - s * nu s / (s ^ 2 + 1 / 2)
      + (N' - N) * (s / (s ^ 2 + 1 / 2)) by ring]
    --> ⊢ |s * N / (s ^ 2 + 1 / 2) - s * nu s / (s ^ 2 + 1 / 2) + (N' - N) * (s / (s ^ 2 + 1 / 2))| ≤ 4 * (e + 2e7 * r) * s
    grw [abs_add_le, h.2, abs_mul, a, abs_of_nonneg (by positivity), ← sq_nonneg s]; norm_num; /-> ⊢ 4 * e * s + r * (s / (1 / 2)) ≤ 4 * (e + 20000000 * r) * s -/ linarith [mul_nonneg r0 s0]

lemma NuInv.err {s N N1 e : ℝ} (h : NuInv s N N1 e) (s0 : 0 < s) (s1 : s ≤ 250) : |nu s - N| ≤ 1e6 * e := by
  have e0 := (abs_nonneg _).trans h.1
  --> e0 : 0 ≤ e
  have := h.2
  --> this : |s * N / (s ^ 2 + 1 / 2) - s * nu s / (s ^ 2 + 1 / 2)| ≤ 4 * e * s
  rw [← sub_div, ← mul_sub, abs_div, abs_mul, abs_of_pos s0, abs_sub_comm, div_le_iff₀ (by positivity)] at this
  --> this : s * |nu s - N| ≤ 4 * e * s * |s ^ 2 + 1 / 2|
  grw [show |s ^ 2 + 1 / 2| ≤ 250000 by rw [abs_of_pos (by positivity)]; nlinarith] at this
  --> this : s * |nu s - N| ≤ 4 * e * s * 250000
  exact le_of_mul_le_mul_left (by linarith) s0

end BG
end

/-! ## Polynomials whose coefficients are sums of words, and their products by Toom-Cook -/
noncomputable section
namespace BG
open Finset Polynomial

/-- A Toom-Cook rule for blocks of `k` terms, with `c` points. -/
structure Rule (k c : ℕ) (pw iw : ℕ → ℕ → ℝ) (D : ℝ) : Prop where
  pos : 0 < k
  pts : c = 2 * k - 1
  ne : D ≠ 0
  mul : ∀ a i j, pw a (i + j) = pw a i * pw a j
  inv : ∀ e < c, ∀ j < c, ∑ a ∈ range c, iw a e * pw a j = if e = j then D else 0

/-- Level `s` of a Hankel matrix times a vector. -/
def mid (m L : ℕ) (t a : ℕ → ℕ → ℝ) (s n : ℕ) : ℝ := ∑ r ∈ range (min (s + 1) m), ∑ j ∈ range L, t (s - r) (n + j) * a r j
def tf (k c : ℕ) (w : ℕ → ℝ) (a : ℕ → ℕ → ℝ) (s n : ℕ) : ℝ := ∑ e ∈ range c, w e * a s (k * n + e)

lemma sum_blocks (k L : ℕ) (f : ℕ → ℝ) : ∑ n ∈ range (k * L), f n = ∑ j ∈ range L, ∑ e ∈ range k, f (k * j + e) := by
  induction L with
  | zero => simp
  | succ L ih => rw [Nat.mul_succ, sum_range_add, ih, sum_range_succ]

lemma Rule.back {k c pw iw D} (R : Rule k c pw iw D) (m L t a s n) (x : ℝ) :
    ∑ p ∈ range c, pw p (n % k) * (x * mid m L (tf k c (iw p) t) (tf k k (pw p) a) s (n / k)) = D * x * mid m (k * L) t a s n := by
  have key (t : ℕ → ℝ) {e} (he : e < k) : ∑ p ∈ range c, pw p (n % k) * pw p e * ∑ i ∈ range c, iw p i * t i = D * t (n % k + e) := by
    have lt : n % k + e < c := by have := R.pts; have := Nat.mod_lt n R.pos; /-> this✝ : c = 2 * k - 1;  this : n % k < k -/ omega
    simp only [← R.mul]; simp only [mul_sum, ← mul_assoc]
    --> ⊢ ∑ x ∈ range c, ∑ x_1 ∈ range c, pw x (n % k + e) * iw x x_1 * t x_1 = D * t (n % k + e)
    rw [sum_comm, sum_congr rfl fun i hi => by rw [← sum_mul, sum_congr rfl fun _ _ => mul_comm _ _, R.inv i (mem_range.1 hi) _ lt]]
    --> ⊢ ∑ i ∈ range c, (if i = n % k + e then D else 0) * t i = D * t (n % k + e)
    simp [lt]
  simp only [mid, mul_sum]; rw [sum_comm]; refine sum_congr rfl fun r _ => ?_
  --> r : ℕ;  x✝ : r ∈ range (min (s + 1) m)
  --> ⊢ ∑ x_1 ∈ range c, ∑ i ∈ range L, pw x_1 (n % k) * (x * (tf k c (iw x_1) t (s - r) (n / k + i) * tf k k (pw x_1) a r i)) = ∑ i ∈ range (k * L), D * x * (t (s - r) (n + i) * a r i)
  rw [sum_comm, sum_blocks]; refine sum_congr rfl fun j _ => ?_
  --> j : ℕ;  x✝ : j ∈ range L
  --> ⊢ ∑ x_1 ∈ range c, pw x_1 (n % k) * (x * (tf k c (iw x_1) t (s - r) (n / k + j) * tf k k (pw x_1) a r j)) = ∑ e ∈ range k, D * x * (t (s - r) (n + (k * j + e)) * a r (k * j + e))
  simp only [tf.eq_1 k k, mul_sum]; rw [sum_comm]; refine sum_congr rfl fun e he => ?_
  --> e : ℕ;  he : e ∈ range k
  --> ⊢ ∑ x_1 ∈ range c, pw x_1 (n % k) * (x * (… * (pw x_1 e * a r (k * j + e)))) = …
  have := key (fun i => t (s - r) (k * (n / k + j) + i)) (mem_range.1 he)
  --> this : ∑ p ∈ range c, pw p (n % k) * pw p e * ∑ i ∈ range c, iw p i * t (s - r) (k * (n / k + j) + i) = D * t (s - r) (k * (n / k + j) + (n % k + e))
  rw [show k * (n / k + j) + (n % k + e) = n + (k * j + e) by have := Nat.div_add_mod n k; rw [mul_add]; omega] at this
  --> this : … = D * t (s - r) (n + (k * j + e))
  rw [mul_mul_mul_comm, ← this, sum_mul]; /-> ⊢ … = ∑ i ∈ range c, (pw i (n % k) * pw i e * ∑ i_1 ∈ range c, iw i i_1 * t (s - r) (k * (n / k + j) + i_1)) * (x * a r (k * j + e)) -/ exact sum_congr rfl fun p _ => by rw [tf]; /-> p : ℕ;  x✝ : p ∈ range c  ⊢ pw p (n % k) * (x * ((∑ e ∈ range c, iw p e * t (s - r) (k * (n / k + j) + e)) * (pw p e * a r (k * j + e)))) = (pw p (n % k) * pw p e * ∑ i ∈ range c, iw p i * t (s - r) (k * (n / k + j) + i)) * (x * a r (k * j + e)) -/ ring

lemma guarded {k c : ℕ} {z : ℕ → ℕ} {a : ℕ → ℕ → ℝ} {s} (h : ∀ n, z n = 0 → a s n = 0) (w n) :
    (if ∑ e ∈ range c, z (k * n + e) = 0 then 0 else tf k c w a s n) = tf k c w a s n := by
  split_ifs with e
  --> e : ∑ e ∈ range c, z (k * n + e) = 0  ⊢ 0 = tf k c w a s n
  · exact (sum_eq_zero fun i hi => by rw [h _ (sum_eq_zero_iff.1 e i hi), mul_zero]).symm
  --> e : ¬∑ e ∈ range c, z (k * n + e) = 0  ⊢ tf k c w a s n = tf k c w a s n
  · rfl

lemma sum_levels (S m : ℕ) (f : ℕ → ℕ → ℝ) :
    ∑ s ∈ range S, ∑ r ∈ range (min (s + 1) m), f (s - r) r = ∑ r ∈ range m, ∑ s ∈ range (S - r), f s r := by
  rw [sum_comm' (t' := range m) (s' := fun r => Ico r S) (by intro a b; simp only [mem_range, mem_Ico]; /-> a b : ℕ  ⊢ a < S ∧ b < min (a + 1) m ↔ (b ≤ a ∧ a < S) ∧ b < m -/ omega)]
  --> ⊢ ∑ y ∈ range m, ∑ x ∈ Ico y S, f (x - y) y = ∑ r ∈ range m, ∑ s ∈ range (S - r), f s r
  simp [sum_Ico_eq_sum_range]

/-- The error of a product of long numbers that keeps `S` levels. -/
lemma trunc_le {q : ℝ} (q0 : 0 < q) (q1 : q ≤ 1) (S m : ℕ) {a b A B : ℕ → ℝ} (ha : ∀ s, |a s| ≤ A s) (hb : ∀ s, |b s| ≤ B s) :
    |(∑ s ∈ range S, a s) * (∑ r ∈ range m, b r) - ∑ s ∈ range S, ∑ r ∈ range (min (s + 1) m), a (s - r) * b r| ≤
      q ^ S * (∑ s ∈ range S, A s / q ^ s) * ∑ r ∈ range m, B r / q ^ r := by
  rw [sum_levels S m fun s r => a s * b r, mul_sum, mul_sum, ← sum_sub_distrib]
  --> ⊢ |∑ x ∈ range m, ((∑ s ∈ range S, a s) * b x - ∑ s ∈ range (S - x), a s * b x)| ≤ ∑ i ∈ range m, … * (B i / q ^ i)
  refine (abs_sum_le_sum_abs _ _).trans (sum_le_sum fun r _ => ?_)
  --> r : ℕ;  x✝ : r ∈ range m
  --> ⊢ |(∑ s ∈ range S, a s) * b r - ∑ s ∈ range (S - r), a s * b r| ≤ … * (B r / q ^ r)
  have A0 (s) := (abs_nonneg _).trans (ha s)
  --> A0 : ∀ (s : ℕ), 0 ≤ A s
  have B0 := (abs_nonneg _).trans (hb r)
  --> B0 : 0 ≤ B r
  rw [sum_mul, ← sum_Ico_eq_sub _ (Nat.sub_le _ _), mul_sum, sum_mul]
  --> ⊢ |∑ k ∈ Ico (S - r) S, a k * b r| ≤ ∑ i ∈ range S, q ^ S * (A i / q ^ i) * (B r / q ^ r)
  refine (abs_sum_le_sum_abs _ _).trans ((sum_le_sum fun s hs => ?_).trans
    (sum_le_sum_of_subset_of_nonneg (fun s hs => by simp at hs ⊢; omega) fun s _ _ => by have := A0 s; /-> s : ℕ;  x✝¹ : s ∈ range S;  x✝ : s ∉ Ico (S - r) S;  this : 0 ≤ A s  ⊢ 0 ≤ q ^ S * (A s / q ^ s) * (B r / q ^ r) -/ positivity))
  --> s : ℕ;  hs : s ∈ Ico (S - r) S  ⊢ |a s * b r| ≤ q ^ S * (A s / q ^ s) * (B r / q ^ r)
  have := A0 s
  --> this : 0 ≤ A s
  grw [abs_mul, ha, hb, ← pow_le_pow_of_le_one q0.le q1 (show S ≤ s + r by simp at hs; omega), pow_add]
  --> ⊢ A s * B r ≤ q ^ s * q ^ r * (A s / q ^ s) * (B r / q ^ r)
  exact le_of_eq (by field_simp)

def Supp (n : ℕ) (a : ℕ → ℕ → ℝ) : Prop := ∀ s k, n ≤ k → a s k = 0
def ev1 (T : ℕ) (a : ℕ → ℝ) (z : ℝ) : ℝ := ∑ k ∈ range T, a k * z ^ k
lemma ev1_le (T a) {z : ℝ} (hz : |z| ≤ 1) : |ev1 T a z| ≤ ∑ k ∈ range T, |a k| :=
  (abs_sum_le_sum_abs _ _).trans (sum_le_sum fun k _ => by grw [abs_mul, abs_pow, hz]; simp)
def poly (T S : ℕ) (a : ℕ → ℕ → ℝ) : ℝ[X] := ∑ k ∈ range T, monomial k (∑ s ∈ range S, a s k)
lemma poly_eval (T S a z) : (poly T S a).eval z = ∑ s ∈ range S, ev1 T (a s) z := by
  simp only [poly, ev1, eval_finsetSum, eval_monomial, sum_mul]; /-> ⊢ ∑ x ∈ range T, ∑ i ∈ range S, a i x * z ^ x = ∑ s ∈ range S, ∑ k ∈ range T, a s k * z ^ k -/ exact sum_comm
lemma poly_eval' (T S a z) : (poly T S a).eval z = ev1 T (fun k => ∑ s ∈ range S, a s k) z := by
  simp only [poly, ev1, eval_finsetSum, eval_monomial]
lemma poly_le (T S a) {z : ℝ} (hz : |z| ≤ 1) : |(poly T S a).eval z| ≤ ∑ s ∈ range S, ∑ k ∈ range T, |a s k| := by
  rw [poly_eval]; /-> ⊢ |∑ s ∈ range S, ev1 T (a s) z| ≤ ∑ s ∈ range S, ∑ k ∈ range T, |a s k| -/ exact (abs_sum_le_sum_abs _ _).trans (sum_le_sum fun s _ => ev1_le _ _ hz)
lemma Supp.coeff {n a} (h : Supp n a) {T} (hT : n ≤ T) (S k) : (poly T S a).coeff k = ∑ s ∈ range S, a s k := by
  simp only [poly, finsetSum_coeff, coeff_monomial, sum_ite_eq', mem_range]
  --> ⊢ (if k < T then ∑ s ∈ range S, a s k else 0) = ∑ s ∈ range S, a s k
  split_ifs; rfl; /-> h✝ : ¬k < T  ⊢ 0 = ∑ s ∈ range S, a s k -/ simp [h _ k (by omega)]
lemma Supp.mono {n n' a} (h : Supp n a) (le : n ≤ n') : Supp n' a := fun s k hk => h s k (le.trans hk)
lemma poly_sub (T S a b) (c : ℝ) : poly T S (fun s k => a s k - c * b s k) = poly T S a - C c * poly T S b := by
  simp [poly, mul_sum]

def cf (p : ℕ → ℝ) (k j : ℕ) : ℝ :=
  if j = 0 then p 0 * (k + 1 : ℕ) else if j = 1 then p 1 * k + p 2 else if k + 1 < j then 0 else p (j + 1)
def op (p : ℕ → ℝ) (a : ℕ → ℕ → ℝ) (s k : ℕ) : ℝ := ∑ j ∈ range 4, cf p k j * a s (k + 1 - j)
def opP (p : ℕ → ℝ) (P : ℝ[X]) : ℝ[X] :=
  C (p 0) * derivative P + C (p 1) * (X * derivative P) + C (p 2) * P + C (p 3) * (X * P) + C (p 4) * (X * (X * P))
lemma Supp.op {n a} (h : Supp n a) (p) : Supp (n + 2) (op p a) := fun s k hk =>
  sum_eq_zero fun j hj => by rw [h s _ (by simp at hj; omega), mul_zero]
lemma Supp.poly_op {n a} (h : Supp n a) (p S) {T} (hT : n + 2 ≤ T) : poly T S (BG.op p a) = opP p (poly T S a) := by
  ext k
  --> k : ℕ  ⊢ (poly T S (BG.op p a)).coeff k = (opP p (poly T S a)).coeff k
  rw [(h.op p).coeff hT]
  --> ⊢ ∑ s ∈ range S, BG.op p a s k = (opP p (poly T S a)).coeff k
  rcases k with _ | _ | k <;>
    simp only [opP, coeff_add, coeff_C_mul, coeff_X_mul, coeff_X_mul_zero, coeff_derivative, h.coeff (T := T) (by omega),
      mul_sum, sum_mul, mul_zero, add_zero, ← sum_add_distrib] <;>
    refine sum_congr rfl fun s _ => ?_ <;> simp [BG.op, cf, sum_range_succ] <;> grind

lemma ev1_mul {A B T L : ℕ} {a b : ℕ → ℝ} (ha : ∀ k, A ≤ k → a k = 0) (hb : ∀ k, B ≤ k → b k = 0) (hT : A + B ≤ T) (hL : B ≤ L) (z : ℝ) :
    ev1 T (fun n => ∑ j ∈ range L, (if L ≤ n + j + 1 ∧ n + j + 1 - L < T then a (n + j + 1 - L) else 0) *
      if L - 1 - j < T then b (L - 1 - j) else 0) z = ev1 T a z * ev1 T b z := by
  simp only [ev1]
  --> ⊢ ∑ x ∈ range T, (∑ j ∈ range L, (if L ≤ x + j + 1 ∧ x + j + 1 - L < T then a (x + j + 1 - L) else 0) * …) * z ^ x = (∑ k ∈ range T, a k * z ^ k) * ∑ k ∈ range T, b k * z ^ k
  rw [mul_sum]; simp only [sum_mul]
  --> ⊢ ∑ x ∈ range T, ∑ i ∈ range L, ((if L ≤ x + i + 1 ∧ x + i + 1 - L < T then a (x + i + 1 - L) else 0) * if L - 1 - i < T then b (L - 1 - i) else 0) * z ^ x = ∑ x ∈ range T, ∑ i ∈ range T, a i * z ^ i * (b x * z ^ x)
  rw [sum_comm, ← sum_range_reflect, sum_cut (f := fun i => ∑ k ∈ range T, a k * z ^ k * (b i * z ^ i)) (show B ≤ T by omega) (by simp +contextual [hb]),
    ← sum_cut (f := fun i => ∑ k ∈ range T, a k * z ^ k * (b i * z ^ i)) hL (by simp +contextual [hb])]
  --> ⊢ ∑ j ∈ range L, ∑ x ∈ range T, ((if L ≤ x + (L - 1 - j) + 1 ∧ x + (L - 1 - j) + 1 - L < T then a (x + (L - 1 - j) + 1 - L) else 0) * if L - 1 - (L - 1 - j) < T then b (L - 1 - (L - 1 - j)) else 0) * z ^ x = ∑ n ∈ range L, ∑ k ∈ range T, a k * z ^ k * (b n * z ^ n)
  refine sum_congr rfl fun j hj => ?_
  --> j : ℕ;  hj : j ∈ range L  ⊢ … = ∑ k ∈ range T, a k * z ^ k * (b j * z ^ j)
  rw [mem_range] at hj
  --> hj : j < L
  rw [show L - 1 - (L - 1 - j) = j by omega]
  --> ⊢ ∑ x ∈ range T, (… * if j < T then b j else 0) * z ^ x = …
  rcases le_or_gt B j with h | h
  --> h : B ≤ j
  · simp [hb j h]
  --> h : j < B
  obtain ⟨T, rfl⟩ := Nat.exists_eq_add_of_le (show j ≤ T by omega)
  --> hT : A + B ≤ j + T
  --> ⊢ ∑ x ∈ range (j + T), ((if L ≤ x + (L - 1 - j) + 1 ∧ x + (L - 1 - j) + 1 - L < j + T then a (x + (L - 1 - j) + 1 - L) else 0) * if j < j + T then b j else 0) * z ^ x = ∑ k ∈ range (j + T), a k * z ^ k * (b j * z ^ j)
  rw [sum_range_add, sum_eq_zero fun n hn => by rw [if_neg (by simp at hn; omega)]; simp, zero_add,
    sum_cut (T.le_add_left j) fun n hn => by simp [ha n (by omega)]]
  --> ⊢ ∑ x ∈ range T, ((if L ≤ j + x + (L - 1 - j) + 1 ∧ j + x + (L - 1 - j) + 1 - L < j + T then a (j + x + (L - 1 - j) + 1 - L) else 0) * if j < j + T then b j else 0) * z ^ (j + x) = ∑ n ∈ range T, a n * z ^ n * (b j * z ^ j)
  refine sum_congr rfl fun n hn => ?_
  --> n : ℕ;  hn : n ∈ range T
  --> ⊢ ((if L ≤ j + n + (L - 1 - j) + 1 ∧ j + n + (L - 1 - j) + 1 - L < j + T then a (j + n + (L - 1 - j) + 1 - L) else 0) * if j < j + T then b j else 0) * z ^ (j + n) = a n * z ^ n * (b j * z ^ j)
  rw [mem_range] at hn
  --> hn : n < T
  rw [if_pos (by omega), if_pos (by omega), show j + n + (L - 1 - j) + 1 - L = n by omega]; /-> ⊢ a n * b j * z ^ (j + n) = a n * z ^ n * (b j * z ^ j) -/ ring

/-- The integral of `z ^ n` that a piece with this stride needs. -/
def mo (st n : ℕ) : ℝ := if n % st = 0 then 1 / (2 * (n / st : ℕ) + 1) else 0

lemma stride_sum {st A T L : ℕ} (hs : st = 1 ∨ st = 2) {a : ℕ → ℝ} (ha : ∀ k, A ≤ k → a k = 0) (hT : A ≤ T) (hL : A < st * L) (k : ℕ) :
    ∑ j ∈ range L, 1 / (2 * (k / st + j : ℕ) + 1) * (if st * j < k % st then 0 else a (st * j - k % st)) =
      ∑ j ∈ range T, mo st (k + j) * a j := by
  have lt {j} (h : a j ≠ 0) : j < A := by contrapose! h; /-> h : A ≤ j  ⊢ a j = 0 -/ exact ha j h
  have nz {x : ℝ} {j} (h : x * (if st * j < k % st then 0 else a (st * j - k % st)) ≠ 0) : k % st ≤ st * j ∧ st * j - k % st < A := by
    split_ifs at h; simp at h; /-> h✝ : ¬st * j < k % st;  h : x * a (st * j - k % st) ≠ 0 -/ exact ⟨by omega, lt (right_ne_zero_of_mul h)⟩
  refine sum_bij_ne_zero (fun j _ _ => st * j - k % st) (fun j _ h => by have := nz h; simp; /-> j : ℕ;  x✝ : j ∈ range L;  h : (1 / (2 * ↑(k / st + j) + 1) * if st * j < k % st then 0 else a (st * j - k % st)) ≠ 0;  this : k % st ≤ st * j ∧ st * j - k % st < A  ⊢ st * j - k % st < T -/ omega)
    (fun j _ h j' _ h' e => by have := nz h; have := nz h'; rcases hs with rfl | rfl <;> omega) (fun j _ h => ?_) fun j _ h => ?_
  --> j : ℕ;  x✝ : j ∈ range T;  h : mo st (k + j) * a j ≠ 0
  --> ⊢ ∃ a_1, ∃ (_ : a_1 ∈ range L) (_ : (1 / (2 * ↑(k / st + a_1) + 1) * if st * a_1 < k % st then 0 else a (st * a_1 - k % st)) ≠ 0), st * a_1 - k % st = j
  · have b := lt (right_ne_zero_of_mul h)
    --> b : j < A
    have c : (k + j) % st = 0 := by contrapose! h; /-> h : (k + j) % st ≠ 0  ⊢ mo st (k + j) * a j = 0 -/ simp [mo, h]
    obtain ⟨n, e, hn⟩ : ∃ n, st * n = j + k % st ∧ n < L := ⟨(j + k % st) / st, by rcases hs with rfl | rfl <;> omega⟩
    refine ⟨n, by simpa, mul_ne_zero (by positivity) ?_, by omega⟩
    --> ⊢ (if st * n < k % st then 0 else a (st * n - k % st)) ≠ 0
    simpa [e] using right_ne_zero_of_mul h
  --> j : ℕ;  x✝ : j ∈ range L
  --> h : (1 / (2 * ↑(k / st + j) + 1) * if st * j < k % st then 0 else a (st * j - k % st)) ≠ 0
  --> ⊢ (1 / (2 * ↑(k / st + j) + 1) * …) = mo st (k + (st * j - k % st)) * a (st * j - k % st)
  · have := nz h
    --> this : k % st ≤ st * j ∧ st * j - k % st < A
    rw [if_neg (by omega), mo, if_pos (by rcases hs with rfl | rfl <;> omega),
      show (k + (st * j - k % st)) / st = k / st + j by rcases hs with rfl | rfl <;> omega]

def wn (q : ℝ) (T S : ℕ) (a : ℕ → ℕ → ℝ) : ℝ := ∑ s ∈ range S, (∑ k ∈ range T, |a s k|) / q ^ s
lemma wn_comm (q T S a) : wn q T S a = ∑ k ∈ range T, ∑ s ∈ range S, |a s k| / q ^ s := by
  simp only [wn, sum_div]; /-> ⊢ ∑ x ∈ range S, ∑ i ∈ range T, |a x i| / q ^ x = ∑ k ∈ range T, ∑ s ∈ range S, |a s k| / q ^ s -/ exact sum_comm

/-- A dot product of long numbers, one of which is known only approximately. -/
lemma dot_le {q : ℝ} (q0 : 0 < q) (q1 : q ≤ 1) (m L : ℕ) {x : ℕ → ℝ} {a : ℕ → ℕ → ℝ} (b : ℕ → ℕ → ℝ) {E A : ℝ}
    (h : ∀ k < L, |x k - ∑ s ∈ range m, a s k| ≤ E ∧ ∑ s ∈ range m, |a s k| / q ^ s ≤ A) :
    |∑ k ∈ range L, x k * ∑ r ∈ range m, b r k - ∑ s ∈ range m, ∑ k ∈ range L, ∑ r ∈ range (min (s + 1) m), a (s - r) k * b r k| ≤
      (E + q ^ m * A) * wn q L m b := by
  rw [sum_comm (s := range m), ← sum_sub_distrib, wn_comm, mul_sum]
  --> ⊢ |∑ x_1 ∈ range L, (x x_1 * ∑ r ∈ range m, b r x_1 - ∑ x ∈ range m, ∑ r ∈ range (min (x + 1) m), a (x - r) x_1 * b r x_1)| ≤ ∑ i ∈ range L, (E + q ^ m * A) * ∑ s ∈ range m, |b s i| / q ^ s
  refine (abs_sum_le_sum_abs _ _).trans (sum_le_sum fun k hk => ?_)
  --> k : ℕ;  hk : k ∈ range L
  --> ⊢ |x k * ∑ r ∈ range m, b r k - ∑ x ∈ range m, ∑ r ∈ range (min (x + 1) m), a (x - r) k * b r k| ≤ (E + q ^ m * A) * ∑ s ∈ range m, |b s k| / q ^ s
  obtain ⟨h1, h2⟩ := h k (mem_range.1 hk)
  --> h1 : |x k - ∑ s ∈ range m, a s k| ≤ E;  h2 : ∑ s ∈ range m, |a s k| / q ^ s ≤ A
  have E0 := (abs_nonneg _).trans h1
  --> E0 : 0 ≤ E
  have t := trunc_le q0 q1 m m (a := (a · k)) (b := (b · k)) (fun _ => le_rfl) fun _ => le_rfl
  --> t : |(∑ s ∈ range m, a s k) * ∑ r ∈ range m, b r k - ∑ s ∈ range m, ∑ r ∈ range (min (s + 1) m), a (s - r) k * b r k| ≤ (q ^ m * ∑ s ∈ range m, |a s k| / q ^ s) * ∑ r ∈ range m, |b r k| / q ^ r
  have u : |∑ r ∈ range m, b r k| ≤ ∑ r ∈ range m, |b r k| / q ^ r := (abs_sum_le_sum_abs _ _).trans
    (sum_le_sum fun r _ => le_div_self (abs_nonneg _) (by positivity) (pow_le_one₀ q0.le q1))
  grw [abs_sub_le _ ((∑ s ∈ range m, a s k) * ∑ r ∈ range m, b r k), t, ← sub_mul, abs_mul, h1, h2, u, add_mul]

/-! ### Many digits of π, by Machin's formula -/
def atanSum (d n : ℕ) (depth : ℕ) : ℕ → ℕ :=
  Nat.rec (fun k => n * ((4 * k + 3) * d ^ 2 - (4 * k + 1)) / ((4 * k + 1) * (4 * k + 3) * d ^ (4 * k + 3)))
    (fun _ f k => f (2 * k) + f (2 * k + 1)) depth

lemma atan_near {d : ℕ} (hd : 2 ≤ d) (n depth : ℕ) (h : n ≤ d ^ (4 * 2 ^ depth + 1)) :
    atanSum d n depth 0 ≤ n * Real.arctan (d : ℝ)⁻¹ ∧ n * Real.arctan (d : ℝ)⁻¹ ≤ atanSum d n depth 0 + 2 ^ depth + 1 := by
  have d1 : (1 : ℝ) < d := by exact_mod_cast hd
  let f (k : ℕ) : ℝ := 1 / ((2 * k + 1) * d ^ (2 * k + 1))
  have anti : Antitone f := fun a b h => by simp only [f]; gcongr; /-> a b : ℕ;  h : a ≤ b  ⊢ 1 ≤ ↑d -/ exact d1.le
  have lim : Filter.Tendsto (fun n => ∑ i ∈ range n, (-1) ^ i * f i) .atTop (nhds (Real.arctan (d : ℝ)⁻¹)) := by
    convert! (Real.hasSum_arctan (x := (d : ℝ)⁻¹) (by simpa using inv_lt_one_of_one_lt₀ d1)).tendsto_sum_nat using 3
    --> a✝ : x✝ ∈ range x✝¹  ⊢ (-1) ^ x✝ * f x✝ = (-1) ^ x✝ * (↑d)⁻¹ ^ (2 * x✝ + 1) / ↑(2 * x✝ + 1)
    simp [f]; /-> ⊢ (-1) ^ x✝ * ((↑d ^ (2 * x✝ + 1))⁻¹ * (2 * ↑x✝ + 1)⁻¹) = (-1) ^ x✝ * (↑d ^ (2 * x✝ + 1))⁻¹ / (2 * ↑x✝ + 1) -/ ring
  have leaf (k : ℕ) : atanSum d n 0 k = ⌊n * (f (2 * k) - f (2 * k + 1))⌋₊ := by
    refine (Nat.floor_div_eq_div (K := ℝ) _ _).symm.trans (congrArg _ ?_)
    --> ⊢ ↑(n * ((4 * k + 3) * d ^ 2 - (4 * k + 1))) / ↑((4 * k + 1) * (4 * k + 3) * d ^ (4 * k + 3)) = ↑n * (f (2 * k) - f (2 * k + 1))
    rw [Nat.cast_mul, Nat.cast_sub (by nlinarith [Nat.one_le_pow 2 d (by omega)])]; simp only [f]; push_cast; field_simp; /-> ⊢ ↑n * ((4 * ↑k + 3) * ↑d ^ 2 - (4 * ↑k + 1)) * (↑k * 2 ^ 2 + 1) * ↑d ^ (2 * (2 * k) + 1) * (2 * (↑k * 2 + 1) + 1) * ↑d ^ (2 * (2 * k + 1) + 1) = ↑n * (4 * ↑k + 3) * (4 * ↑k + 1) * ↑d ^ (4 * k + 3) * ((2 * (↑k * 2 + 1) + 1) * ↑d ^ (2 * (2 * k + 1) + 1) - (↑k * 2 ^ 2 + 1) * ↑d ^ (2 * (2 * k) + 1)) -/ ring
  have tree (D k) : atanSum d n D k = ∑ j ∈ range (2 ^ D), atanSum d n 0 (2 ^ D * k + j) := by
    induction D generalizing k with
    --> ⊢ atanSum d n 0 k = ∑ j ∈ range (2 ^ 0), atanSum d n 0 (2 ^ 0 * k + j)
    | zero => simp
    | succ D ih =>
      --> ih : ∀ (k : ℕ), atanSum d n D k = ∑ j ∈ range (2 ^ D), atanSum d n 0 (2 ^ D * k + j)
      --> ⊢ atanSum d n (D + 1) k = ∑ j ∈ range (2 ^ (D + 1)), atanSum d n 0 (2 ^ (D + 1) * k + j)
      change atanSum d n D _ + atanSum d n D _ = _
      --> ⊢ atanSum d n D (2 * k) + atanSum d n D (2 * k + 1) = …
      rw [ih, ih, pow_succ, mul_two, sum_range_add]; /-> ⊢ ∑ j ∈ range (2 ^ D), atanSum d n 0 (2 ^ D * (2 * k) + j) + ∑ j ∈ range (2 ^ D), atanSum d n 0 (2 ^ D * (2 * k + 1) + j) = ∑ x ∈ range (2 ^ D), atanSum d n 0 ((2 ^ D + 2 ^ D) * k + x) + ∑ x ∈ range (2 ^ D), atanSum d n 0 ((2 ^ D + 2 ^ D) * k + (2 ^ D + x)) -/ congr 2 <;> ext <;> congr 1 <;> ring
  have e : n * ∑ i ∈ range (2 * 2 ^ depth), (-1) ^ i * f i = ∑ k ∈ range (2 ^ depth), n * (f (2 * k) - f (2 * k + 1)) := by
    rw [sum_blocks, mul_sum]; /-> ⊢ ∑ i ∈ range (2 ^ depth), ↑n * ∑ e ∈ range 2, (-1) ^ (2 * i + e) * f (2 * i + e) = … -/ simp [sum_range_succ, pow_succ, sub_eq_add_neg]
  rw [tree]; simp only [leaf, mul_zero, zero_add, Nat.cast_sum]
  --> ⊢ ∑ x ∈ range (2 ^ depth), ↑⌊↑n * (f (2 * x) - f (2 * x + 1))⌋₊ ≤ ↑n * Real.arctan (↑d)⁻¹ ∧ ↑n * Real.arctan (↑d)⁻¹ ≤ ∑ x ∈ range (2 ^ depth), ↑⌊↑n * (f (2 * x) - f (2 * x + 1))⌋₊ + 2 ^ depth + 1
  constructor
  --> ⊢ ∑ x ∈ range (2 ^ depth), ↑⌊↑n * (f (2 * x) - f (2 * x + 1))⌋₊ ≤ ↑n * Real.arctan (↑d)⁻¹
  · grw [← anti.alternating_series_le_tendsto lim (2 ^ depth), e]
    --> ⊢ … ≤ ∑ k ∈ range (2 ^ depth), ↑n * (f (2 * k) - f (2 * k + 1))
    exact sum_le_sum fun k _ => Nat.floor_le (mul_nonneg (by positivity) (sub_nonneg.2 (anti (by omega))))
  --> ⊢ ↑n * Real.arctan (↑d)⁻¹ ≤ ∑ x ∈ range (2 ^ depth), ↑⌊↑n * (f (2 * x) - f (2 * x + 1))⌋₊ + 2 ^ depth + 1
  · grw [anti.tendsto_le_alternating_series lim (2 ^ depth), sum_range_succ, mul_add, e]
    --> ⊢ ∑ k ∈ range (2 ^ depth), ↑n * (f (2 * k) - f (2 * k + 1)) + ↑n * ((-1) ^ (2 * 2 ^ depth) * f (2 * 2 ^ depth)) ≤ …
    refine add_le_add ((sum_le_sum fun k _ => (Nat.lt_floor_add_one _).le).trans (by simp [sum_add_distrib])) ?_
    --> ⊢ ↑n * ((-1) ^ (2 * 2 ^ depth) * f (2 * 2 ^ depth)) ≤ 1
    rw [pow_mul, neg_one_sq, one_pow, one_mul, mul_one_div, div_le_one (by positivity)]
    --> ⊢ ↑n ≤ (2 * ↑(2 * 2 ^ depth) + 1) * ↑d ^ (2 * (2 * 2 ^ depth) + 1)
    rw [show 2 * (2 * 2 ^ depth) + 1 = 4 * 2 ^ depth + 1 by ring]
    --> ⊢ ↑n ≤ (2 * ↑(2 * 2 ^ depth) + 1) * ↑d ^ (4 * 2 ^ depth + 1)
    exact_mod_cast h.trans (Nat.le_mul_of_pos_left (n := 2 * (2 * 2 ^ depth) + 1) _ (Nat.succ_pos _))

def piSum (D n : ℕ) : ℚ := 16 * atanSum 5 n D 0 - 4 * atanSum 239 n (D - 1) 0
lemma pi_near {D n : ℕ} (h : n ≤ 5 ^ (4 * 2 ^ D + 1) ∧ n ≤ 239 ^ (4 * 2 ^ (D - 1) + 1)) :
    piSum D n - 32 * 2 ^ D ≤ n * Real.pi ∧ n * Real.pi ≤ piSum D n + 32 * 2 ^ D := by
  have a := atan_near (by norm_num) n D h.1
  --> a : ↑(atanSum 5 n D 0) ≤ ↑n * Real.arctan (↑5)⁻¹ ∧ ↑n * Real.arctan (↑5)⁻¹ ≤ ↑(atanSum 5 n D 0) + 2 ^ D + 1
  have b := atan_near (by norm_num) n _ h.2
  --> b : ↑(atanSum 239 n (D - 1) 0) ≤ ↑n * Real.arctan (↑239)⁻¹ ∧ ↑n * Real.arctan (↑239)⁻¹ ≤ ↑(atanSum 239 n (D - 1) 0) + 2 ^ (D - 1) + 1
  have m := congrArg ((n : ℝ) * ·) Real.four_mul_arctan_inv_5_sub_arctan_inv_239
  --> m : ↑n * (4 * Real.arctan 5⁻¹ - Real.arctan 239⁻¹) = ↑n * (Real.pi / 4)
  have : (2 : ℝ) ^ (D - 1) ≤ 2 ^ D := pow_le_pow_right₀ (by norm_num) (by omega)
  have : (1 : ℝ) ≤ 2 ^ D := one_le_pow₀ (by norm_num)
  unfold piSum; push_cast at a b m ⊢
  --> a : ↑(atanSum 5 n D 0) ≤ ↑n * Real.arctan 5⁻¹ ∧ ↑n * Real.arctan 5⁻¹ ≤ ↑(atanSum 5 n D 0) + 2 ^ D + 1
  --> b : ↑(atanSum 239 n (D - 1) 0) ≤ ↑n * Real.arctan 239⁻¹ ∧ ↑n * Real.arctan 239⁻¹ ≤ …
  --> ⊢ 16 * ↑(atanSum 5 n D 0) - 4 * ↑(atanSum 239 n (D - 1) 0) - 32 * 2 ^ D ≤ ↑n * Real.pi ∧ ↑n * Real.pi ≤ 16 * ↑(atanSum 5 n D 0) - 4 * ↑(atanSum 239 n (D - 1) 0) + 32 * 2 ^ D
  constructor <;> linarith

end BG
end

/-! ## From polynomials on a piece to functions of the speed -/
noncomputable section
namespace BG
open Finset Polynomial Real

def ee (s : ℝ) : ℝ := exp (s ^ 2 / 2)
lemma ee_pos (s) : 0 < ee s := exp_pos _
lemma ee_neg (s : ℝ) : exp (-s ^ 2) = 1 / ee s ^ 2 := by rw [ee, ← exp_nat_mul, exp_neg]; /-> ⊢ (rexp (s ^ 2))⁻¹ = 1 / rexp (↑2 * (s ^ 2 / 2)) -/ ring_nf
lemma ee_deriv (s) : HasDerivAt ee (s * ee s) s := ((sq_deriv s).div_const 2).exp.congr_deriv (by rw [ee]; /-> ⊢ rexp (s ^ 2 / 2) * (2 * s / 2) = s * rexp (s ^ 2 / 2) -/ ring)
def JJ (s : ℝ) (v : Jn) : Jn := if s = 0 then ⟨v.h / 8, v.h1 / 2, 2 * v.g, 0, 0, v.C⟩ else
  ⟨ee s * s ^ 3 * v.h, ee s * s * v.h1, ee s * v.g / s, v.Z / ee s, v.Y / (ee s * s ^ 2), v.C⟩
lemma JJ_C (s v) : (JJ s v).C = v.C := by unfold JJ; /-> ⊢ (if s = 0 then { h := v.h / 8, h1 := v.h1 / 2, g := 2 * v.g, Z := 0, Y := 0, C := v.C } else { h := ee s * s ^ 3 * v.h, h1 := ee s * s * v.h1, g := ee s * v.g / s, Z := v.Z / ee s, Y := v.Y / (ee s * s ^ 2), C := v.C }).C = v.C -/ split_ifs <;> rfl
lemma opP_eval (p P) (z : ℝ) : (opP p P).eval z = (p 0 + p 1 * z) * P.derivative.eval z + (p 2 + p 3 * z + p 4 * z ^ 2) * P.eval z := by
  simp [opP]; /-> ⊢ p 0 * eval z (derivative P) + p 1 * (z * eval z (derivative P)) + p 2 * eval z P + p 3 * (z * eval z P) + p 4 * (z * (z * eval z P)) = … -/ ring

structure Core (p : ℕ → ℕ → ℝ) (a b stp : ℝ) (σ : ℕ) (τ : ℝ → ℝ) (lam ε : ℝ) (vL vR : Jn) (H H1 G F V Z Y R : ℝ[X]) : Prop where
  eH1 : H1 = opP (p 0) H
  eG : G = opP (p 1) H1
  eF : F = opP (p 3) (opP (p 2) H)
  eY : Y = opP (p 5) Z - C 2 * opP (p 4) V
  eR : R = opP (p 6) Y - opP (p 7) (opP (p 4) V)
  small : ∀ s ∈ Set.Icc a b, ∃ D D', D' = lam * F.eval (τ s) - V.eval (τ s) ∧
    D = nu s * G.eval (τ s) - V.eval (τ s) - τ s ^ σ * Z.eval (τ s) ∧ 2 * |D| ≤ ε ∧ 2 * |D'| ≤ ε ∧
    2 * |D * G.eval (τ s) - D' * F.eval (τ s)| ≤ ε ^ 2 ∧ 16 * |R.eval (τ s)| ≤ ε
  ends : ∀ s v, (s = a ∧ v = vL) ∨ (s = b ∧ v = vR) → (1 + σ : ℕ) ^ 3 * H.eval (τ s) = v.h ∧ (1 + σ : ℕ) * H1.eval (τ s) = v.h1 ∧
    G.eval (τ s) / (1 + σ : ℕ) = v.g ∧ 8 * |Z.eval (τ s) / (1 + σ : ℕ) - v.Z| ≤ ε ∧ 8 * |Y.eval (τ s) / (1 + σ : ℕ) - v.Y| ≤ ε
  act : ∃ T Hc Rc, ∃ flux : ℝ → ℝ, (∀ z, H.eval z = ev1 T Hc z) ∧ (∀ z, R.eval z = ev1 T Rc z) ∧
    (∀ z, flux z = Z.eval z * H1.eval z - (1 + σ : ℕ) ^ 2 * Y.eval z * H.eval z) ∧
    |b * flux (τ b) - vR.C - (a * flux (τ a) - vL.C) + 4 * stp * ∑ k ∈ range T, (∑ j ∈ range T, mo (2 - σ) (k + j) * Hc j) * Rc k| ≤ ε ^ 2
  big : σ = 1 → ∀ z ∈ Set.Icc 0 1, 1 ≤ F.eval z

structure Geo (p : ℕ → ℕ → ℝ) (a b stp : ℝ) (σ : ℕ) (τ : ℝ → ℝ) : Prop where
  cont : Continuous τ
  a0 : 0 ≤ a
  lt : a < b
  b1 : b ≤ 250
  left : τ a = σ - 1
  right : τ b = 1
  mem : ∀ s ∈ Set.Icc a b, |τ s| ≤ 1
  nu : ∀ N : ℝ[X], ∀ s ∈ Set.Icc a b, HasDerivAt (fun s => s * N.eval (τ s)) ((opP (p 8) N).eval (τ s)) s ∧
    ∀ N1 : ℝ[X], ∃ D, HasDerivAt (fun s => N1.eval (τ s)) D s ∧
    |D + 2 * s * N1.eval (τ s) - 4 * s * N.eval (τ s)| ≤ 4 * |(opP (p 9) N1 - C 2 * opP (p 4) N).eval (τ s)|
  piece : ∀ {lam ε vL vR H H1 G F V Z Y R}, Core p a b stp σ τ lam ε vL vR H H1 G F V Z Y R →
    ∃ h h1 g Z Y P, Piece lam ε a b (JJ a vL) (JJ b vR) h h1 g Z Y P

lemma sq_le_of {c x ε : ℝ} (h : c * |x| ≤ ε) (c0 : 0 ≤ c) {A w : ℝ} (k : ℝ) (w0 : 0 ≤ w) (e : A = k * x ^ 2 * w) (hk : k ≤ c ^ 2) :
    A ≤ ε ^ 2 * w := by
  grw [e, hk, ← h, mul_pow, sq_abs]

lemma prim_sum (T : ℕ) (Hc Rc : ℕ → ℝ) {f : ℕ → ℝ → ℝ} {τ : ℝ → ℝ} {c stp a b : ℝ} {st}
    (d : ∀ n s, HasDerivAt (f n) (c * τ s ^ n) s) (e : ∀ n, f n b - f n a = 4 * stp * mo st n) :
    ∃ P : ℝ → ℝ, (∀ s, HasDerivAt P (c * (ev1 T Rc (τ s) * ev1 T Hc (τ s))) s) ∧
      4 * stp * ∑ k ∈ range T, (∑ j ∈ range T, mo st (k + j) * Hc j) * Rc k = P b - P a := by
  refine ⟨fun s => ∑ k ∈ range T, ∑ j ∈ range T, Rc k * Hc j * f (k + j) s, fun s =>
    (HasDerivAt.fun_sum fun k _ => .fun_sum fun j _ => (d _ s).const_mul _).congr_deriv ?_, ?_⟩
  --> s : ℝ
  --> ⊢ ∑ i ∈ range T, ∑ i_1 ∈ range T, Rc i * Hc i_1 * (c * τ s ^ (i + i_1)) = c * (ev1 T Rc (τ s) * ev1 T Hc (τ s))
  · rw [ev1, ev1, sum_mul_sum]; simp only [mul_sum]
    --> ⊢ … = ∑ x ∈ range T, ∑ i ∈ range T, c * (Rc x * τ s ^ x * (Hc i * τ s ^ i))
    exact sum_congr rfl fun _ _ => sum_congr rfl fun _ _ => by ring
  --> ⊢ … = (fun s => ∑ k ∈ range T, ∑ j ∈ range T, Rc k * Hc j * f (k + j) s) b - (fun s => ∑ k ∈ range T, ∑ j ∈ range T, Rc k * Hc j * f (k + j) s) a
  · simp only [← sum_sub_distrib, ← mul_sub, e, sum_mul, mul_sum]
    --> ⊢ ∑ x ∈ range T, ∑ i ∈ range T, 4 * stp * (mo st (x + i) * Hc i * Rc x) = ∑ x ∈ range T, ∑ x_1 ∈ range T, Rc x * Hc x_1 * (4 * stp * mo st (x + x_1))
    exact sum_congr rfl fun _ _ => sum_congr rfl fun _ _ => by ring

open Numerics (par node step kappa firstOp otherOp)

set_option maxHeartbeats 1600000 in
lemma geo_first : Geo (par 0) 0 (1 / 2) 1 1 fun s => 4 * s ^ 2 := by
  have dP (P : ℝ[X]) (s : ℝ) : HasDerivAt (fun s => P.eval (4 * s ^ 2)) (P.derivative.eval (4 * s ^ 2) * (4 * (2 * s))) s :=
    (P.hasDerivAt _).comp s ((sq_deriv s).const_mul 4)
  have id := hasDerivAt_id' (𝕜 := ℝ)
  --> id : ∀ (x : ℝ), HasDerivAt (fun x => x) 1 x
  refine ⟨by fun_prop, le_rfl, by norm_num, by norm_num, by norm_num, by norm_num,
    fun s hs => by rw [abs_of_nonneg (by positivity)]; nlinarith [hs.1, hs.2], fun N s hs => ⟨?_, fun N1 => ⟨_, dP N1 s, ?_⟩⟩, ?_⟩
  --> N : ℝ[X];  s : ℝ;  hs : s ∈ Set.Icc 0 (1 / 2)
  --> ⊢ HasDerivAt (fun s => s * eval (4 * s ^ 2) N) (eval (4 * s ^ 2) (opP (par 0 8) N)) s
  · exact ((id s).fun_mul (dP N s)).congr_deriv (by simp [opP_eval, par, firstOp]; /-> ⊢ eval (4 * s ^ 2) N + s * (eval (4 * s ^ 2) (derivative N) * (4 * (2 * s))) = 2 * (4 * s ^ 2) * eval (4 * s ^ 2) (derivative N) + eval (4 * s ^ 2) N -/ ring)
  --> N : ℝ[X];  s : ℝ;  hs : s ∈ Set.Icc 0 (1 / 2);  N1 : ℝ[X]
  --> ⊢ |eval (4 * s ^ 2) (derivative N1) * (4 * (2 * s)) + 2 * s * eval (4 * s ^ 2) N1 - 4 * s * eval (4 * s ^ 2) N| ≤ 4 * |eval (4 * s ^ 2) (opP (par 0 9) N1 - C 2 * opP (par 0 4) N)|
  · calc _ = |8 * s| * |(opP (par 0 9) N1 - C 2 * opP (par 0 4) N).eval (4 * s ^ 2)| := by
          rw [← abs_mul]; congr 1; simp [opP_eval, par, firstOp]; /-> ⊢ … = 8 * s * (eval (4 * s ^ 2) (derivative N1) + 0.25 * eval (4 * s ^ 2) N1 - 2 * (0.25 * eval (4 * s ^ 2) N)) -/ ring
      _ ≤ _ := by gcongr; rw [abs_le]; /-> ⊢ -4 ≤ 8 * s ∧ 8 * s ≤ 4 -/ constructor <;> linarith [hs.1, hs.2]
  --> ⊢ ∀ {lam ε : ℝ} {vL vR : Jn} {H H1 G F V Z Y R : ℝ[X]}, Core (par 0) 0 (1 / 2) 1 1 (fun s => 4 * s ^ 2) lam ε vL vR H H1 G F V Z Y R → ∃ h h1 g Z Y P, Piece lam ε 0 (1 / 2) (JJ 0 vL) (JJ (1 / 2) vR) h h1 g Z Y P
  intro lam ε vL vR H H1 G F V Z Y R c
  --> lam ε : ℝ;  vL vR : Jn;  H H1 G F V Z Y R : ℝ[X]
  --> c : Core (par 0) 0 (1 / 2) 1 1 (fun s => 4 * s ^ 2) lam ε vL vR H H1 G F V Z Y R
  obtain ⟨T, Hc, Rc, flux, eH, eR, ef, act⟩ := c.act
  --> T : ℕ;  Hc Rc : ℕ → ℝ;  flux : ℝ → ℝ;  eH : ∀ (z : ℝ), eval z H = ev1 T Hc z
  --> eR : ∀ (z : ℝ), eval z R = ev1 T Rc z
  --> ef : ∀ (z : ℝ), flux z = eval z Z * eval z H1 - ↑(1 + 1) ^ 2 * eval z Y * eval z H
  --> act : |1 / 2 * flux (4 * (1 / 2) ^ 2) - vR.C - (0 * flux (4 * 0 ^ 2) - vL.C) + 4 * 1 * ∑ k ∈ range T, (∑ j ∈ range T, mo (2 - 1) (k + j) * Hc j) * Rc k| ≤ ε ^ 2
  obtain ⟨P, dQ, eP⟩ := prim_sum T Hc Rc (f := fun n s => 4 / (2 * n + 1) * (2 * s) ^ (2 * n + 1)) (τ := fun s => 4 * s ^ 2)
    (c := 8) (stp := 1) (a := 0) (b := 1 / 2) (st := 2 - 1) (fun n s => ((((id s).const_mul 2).fun_pow _).const_mul _).congr_deriv (by
      --> n : ℕ;  s : ℝ
      --> ⊢ 4 / (2 * ↑n + 1) * (↑(2 * n + 1) * (2 * s) ^ (2 * n + 1 - 1) * (2 * 1)) = 8 * (4 * s ^ 2) ^ n
      rw [Nat.add_sub_cancel, pow_mul, mul_pow 2 s]; push_cast; field_simp; ring_nf)) (fun n => by simp [mo, Nat.mod_one, div_eq_mul_inv])
  --> P : ℝ → ℝ;  dQ : ∀ (s : ℝ), HasDerivAt P (8 * (ev1 T Rc (4 * s ^ 2) * ev1 T Hc (4 * s ^ 2))) s
  --> eP : 4 * 1 * ∑ k ∈ range T, (∑ j ∈ range T, mo (2 - 1) (k + j) * Hc j) * Rc k = P (1 / 2) - P 0
  have eF (z) : F.eval z = H.eval z - 2 * H1.eval z + G.eval z := by rw [c.eF, c.eG, c.eH1]; simp [opP, par, firstOp]; /-> ⊢ 4 * (4 * eval z (derivative (derivative H)) + -(0.5 * eval z (derivative H))) + -(0.5 * (4 * eval z (derivative H) + -(0.5 * eval z H))) = eval z H - 2 * (4 * eval z (derivative H) + 0.5 * eval z H) + (4 * (4 * eval z (derivative (derivative H)) + 0.5 * eval z (derivative H)) + 0.5 * (4 * eval z (derivative H) + 0.5 * eval z H)) -/ ring
  refine ⟨fun s => ee s * H.eval (4 * s ^ 2), fun s => ee s * H1.eval (4 * s ^ 2), fun s => ee s * G.eval (4 * s ^ 2),
    fun s => 4 * s ^ 3 * Z.eval (4 * s ^ 2) / ee s, fun s => 4 * s * Y.eval (4 * s ^ 2) / ee s, P,
    le_rfl, by norm_num, by norm_num, fun s hs => ⟨?_, ?_, ((ee_deriv s).fun_mul (dP _ s)).continuousAt⟩, fun s hs => ?_, ?_, ?_, ?_⟩
  --> s : ℝ;  hs : s ∈ Set.Icc 0 (1 / 2)
  --> ⊢ HasDerivAt (fun s => ee s * eval (4 * s ^ 2) H) (2 * s * (ee s * eval (4 * s ^ 2) H1)) s
  · exact ((ee_deriv s).fun_mul (dP _ s)).congr_deriv (by simp [c.eH1, opP_eval, par, firstOp]; /-> ⊢ s * ee s * eval (4 * s ^ 2) H + ee s * (eval (4 * s ^ 2) (derivative H) * (4 * (2 * s))) = 2 * s * (ee s * (4 * eval (4 * s ^ 2) (derivative H) + 0.5 * eval (4 * s ^ 2) H)) -/ ring)
  --> s : ℝ;  hs : s ∈ Set.Icc 0 (1 / 2)
  --> ⊢ HasDerivAt (fun s => ee s * eval (4 * s ^ 2) H1) (2 * s * (ee s * eval (4 * s ^ 2) G)) s
  · exact ((ee_deriv s).fun_mul (dP _ s)).congr_deriv (by simp [c.eG, opP_eval, par, firstOp]; /-> ⊢ s * ee s * eval (4 * s ^ 2) H1 + ee s * (eval (4 * s ^ 2) (derivative H1) * (4 * (2 * s))) = 2 * s * (ee s * (4 * eval (4 * s ^ 2) (derivative H1) + 0.5 * eval (4 * s ^ 2) H1)) -/ ring)
  --> s : ℝ;  hs : s ∈ Set.Icc 0 (1 / 2)  ⊢ (long)
  · obtain ⟨D, D', e', e, b1, b2, b3, b4⟩ := c.small s hs
    --> D D' : ℝ;  e' : D' = lam * eval (4 * s ^ 2) F - eval (4 * s ^ 2) V
    --> e : D = nu s * eval (4 * s ^ 2) G - eval (4 * s ^ 2) V - (4 * s ^ 2) ^ 1 * eval (4 * s ^ 2) Z
    --> b1 : 2 * |D| ≤ ε;  b2 : 2 * |D'| ≤ ε
    --> b3 : 2 * |D * eval (4 * s ^ 2) G - D' * eval (4 * s ^ 2) F| ≤ ε ^ 2
    --> b4 : 16 * |eval (4 * s ^ 2) R| ≤ ε  ⊢ (long)
    have E := ee_pos s
    --> E : 0 < ee s  ⊢ (long)
    have s2 : 2 * s ^ 2 ≤ 2 := by nlinarith [hs.1, hs.2]
    have k {D} (b : 2 * |D| ≤ ε) : bw s * (ee s * D) ^ 2 ≤ ε ^ 2 :=
      (sq_le_of b (by norm_num) (2 * s ^ 2) zero_le_one (by rw [bw, ee_neg]; field_simp) (by linarith)).trans_eq (mul_one _)
    refine ⟨ee s * D, ee s * D', s * V.eval (4 * s ^ 2) / ee s, 8 * R.eval (4 * s ^ 2) / ee s, ?_, ?_, ?_, ?_, ?_, ?_, k b1, k b2, ?_⟩
    --> ⊢ s * eval (4 * s ^ 2) V / ee s = s * rexp (-s ^ 2) * (lam * (ee s * eval (4 * s ^ 2) H - 2 * (ee s * eval (4 * s ^ 2) H1) + ee s * eval (4 * s ^ 2) G) - ee s * D')
    · rw [ee_neg, e', eF]; field_simp; /-> ⊢ s * eval (s ^ 2 * 4) V = s * (lam * (eval (s ^ 2 * 4) H - 2 * eval (s ^ 2 * 4) H1 + eval (s ^ 2 * 4) G) - (lam * (eval (s ^ 2 * 4) H - 2 * eval (s ^ 2 * 4) H1 + eval (s ^ 2 * 4) G) - eval (s ^ 2 * 4) V)) -/ ring
    --> ⊢ 4 * s ^ 3 * eval (4 * s ^ 2) Z / ee s = s * rexp (-s ^ 2) * (nu s * (ee s * eval (4 * s ^ 2) G) - ee s * D) - s * eval (4 * s ^ 2) V / ee s
    · rw [ee_neg, e]; field_simp; /-> ⊢ 4 * s ^ 3 * eval (4 * s ^ 2) Z = s * (nu s * eval (4 * s ^ 2) G - (nu s * eval (4 * s ^ 2) G - eval (4 * s ^ 2) V - 4 * s ^ 2 * eval (4 * s ^ 2) Z) - eval (4 * s ^ 2) V) -/ ring
    --> ⊢ HasDerivAt (fun s => 4 * s ^ 3 * eval (4 * s ^ 2) Z / ee s) (2 * s * (4 * s * eval (4 * s ^ 2) Y / ee s + 2 * (s * eval (4 * s ^ 2) V / ee s))) s
    · refine (((((id s).fun_pow 3).const_mul 4).fun_mul (dP _ s)).fun_div (ee_deriv s) E.ne').congr_deriv ?_
      --> ⊢ ((4 * (↑3 * s ^ (3 - 1) * 1) * eval (4 * s ^ 2) Z + 4 * s ^ 3 * (eval (4 * s ^ 2) (derivative Z) * (4 * (2 * s)))) * ee s - 4 * s ^ 3 * eval (4 * s ^ 2) Z * (s * ee s)) / ee s ^ 2 = 2 * s * …
      simp [c.eY, opP_eval, par, firstOp]; field_simp; /-> ⊢ 4 * s ^ 2 * (3 * eval (4 * s ^ 2) Z + 4 * s ^ 2 * eval (4 * s ^ 2) (derivative Z) * 2 - s ^ 2 * eval (4 * s ^ 2) Z) = s ^ 2 * 2 * (4 * (4 * s ^ 2 * eval (4 * s ^ 2) (derivative Z) + eval (4 * s ^ 2) Z * (1.5 + -(4 * s ^ 2 * 0.125)) - 2 * 0.25 * eval (4 * s ^ 2) V) + 2 * eval (4 * s ^ 2) V) -/ ring
    --> ⊢ HasDerivAt (fun s => 4 * s * eval (4 * s ^ 2) Y / ee s) (8 * eval (4 * s ^ 2) R / ee s + 2 * s * (s * eval (4 * s ^ 2) V / ee s)) s
    · refine ((((id s).const_mul 4).fun_mul (dP _ s)).fun_div (ee_deriv s) E.ne').congr_deriv ?_
      --> ⊢ ((4 * 1 * eval (4 * s ^ 2) Y + 4 * s * (eval (4 * s ^ 2) (derivative Y) * (4 * (2 * s)))) * ee s - 4 * s * eval (4 * s ^ 2) Y * (s * ee s)) / ee s ^ 2 = 8 * eval (4 * s ^ 2) R / ee s + …
      simp [c.eR, opP_eval, par, firstOp]; field_simp; /-> ⊢ 4 * (eval (4 * s ^ 2) Y + 4 * s ^ 2 * eval (4 * s ^ 2) (derivative Y) * 2 - s ^ 2 * eval (4 * s ^ 2) Y) = 8 * (4 * s ^ 2 * eval (4 * s ^ 2) (derivative Y) + eval (4 * s ^ 2) Y * (0.5 + -(4 * s ^ 2 * 0.125)) - 4 * s ^ 2 * 0.25 ^ 2 * eval (4 * s ^ 2) V) + s ^ 2 * 2 * eval (4 * s ^ 2) V -/ ring
    --> ⊢ HasDerivAt P (8 * eval (4 * s ^ 2) R / ee s * (ee s * eval (4 * s ^ 2) H)) s
    · exact (dQ s).congr_deriv (by rw [eH, eR]; /-> ⊢ 8 * (ev1 T Rc (4 * s ^ 2) * ev1 T Hc (4 * s ^ 2)) = 8 * ev1 T Rc (4 * s ^ 2) / ee s * (ee s * ev1 T Hc (4 * s ^ 2)) -/ field_simp)
    --> ⊢ (8 * eval (4 * s ^ 2) R / ee s) ^ 2 ≤ ε ^ 2 * rexp (-s ^ 2)
    · exact sq_le_of b4 (by norm_num) 64 (by positivity) (by rw [ee_neg]; ring) (by norm_num)
    --> ⊢ |bw s * (ee s * D * (ee s * eval (4 * s ^ 2) G) - ee s * D' * (ee s * eval (4 * s ^ 2) H - 2 * (ee s * eval (4 * s ^ 2) H1) + ee s * eval (4 * s ^ 2) G))| ≤ ε ^ 2
    · calc _ = |2 * s ^ 2| * |D * G.eval (4 * s ^ 2) - D' * F.eval (4 * s ^ 2)| := by
            rw [← abs_mul, bw, ee_neg, eF]; congr 1; /-> ⊢ 2 * s ^ 2 * (1 / ee s ^ 2) * … = 2 * s ^ 2 * (D * eval (4 * s ^ 2) G - D' * (eval (4 * s ^ 2) H - 2 * eval (4 * s ^ 2) H1 + eval (4 * s ^ 2) G)) -/ field_simp
        _ ≤ _ := by rw [abs_of_nonneg (by positivity)]; /-> ⊢ 2 * s ^ 2 * |D * eval (4 * s ^ 2) G - D' * eval (4 * s ^ 2) F| ≤ ε ^ 2 -/ grw [s2, b3]
  --> ⊢ ∀ (s : ℝ) (J : Jn), s = 0 ∧ J = JJ 0 vL ∨ s = 1 / 2 ∧ J = JJ (1 / 2) vR → ee s * eval (4 * s ^ 2) H = J.h ∧ ee s * eval (4 * s ^ 2) H1 = J.h1 ∧ ee s * eval (4 * s ^ 2) G = J.g ∧ (4 * s ^ 3 * eval (4 * s ^ 2) Z / ee s - J.Z) ^ 2 ≤ ε ^ 2 * (s * rexp (-s ^ 2)) ∧ (4 * s * eval (4 * s ^ 2) Y / ee s - J.Y) ^ 2 ≤ ε ^ 2 * (s * rexp (-s ^ 2))
  · rintro s J (⟨rfl, rfl⟩ | ⟨rfl, rfl⟩)
    --> ⊢ ee 0 * eval (4 * 0 ^ 2) H = (JJ 0 vL).h ∧ ee 0 * eval (4 * 0 ^ 2) H1 = (JJ 0 vL).h1 ∧ ee 0 * eval (4 * 0 ^ 2) G = (JJ 0 vL).g ∧ (4 * 0 ^ 3 * eval (4 * 0 ^ 2) Z / ee 0 - (JJ 0 vL).Z) ^ 2 ≤ ε ^ 2 * (0 * rexp (-0 ^ 2)) ∧ (4 * 0 * eval (4 * 0 ^ 2) Y / ee 0 - (JJ 0 vL).Y) ^ 2 ≤ ε ^ 2 * (0 * rexp (-0 ^ 2))
    · obtain ⟨e0, e1, e2, -⟩ := c.ends _ _ (.inl ⟨rfl, rfl⟩)
      --> e0 : ↑(1 + 1) ^ 3 * eval (4 * 0 ^ 2) H = vL.h;  e1 : ↑(1 + 1) * eval (4 * 0 ^ 2) H1 = vL.h1
      --> e2 : eval (4 * 0 ^ 2) G / ↑(1 + 1) = vL.g
      norm_num [JJ, ← e0, ← e1, ← e2, ee]; /-> ⊢ eval 0 G = 2 * (eval 0 G / 2) -/ ring
    · obtain ⟨e0, e1, e2, e3, e4⟩ := c.ends _ _ (.inr ⟨rfl, rfl⟩)
      --> e0 : ↑(1 + 1) ^ 3 * eval (4 * (1 / 2) ^ 2) H = vR.h
      --> e1 : ↑(1 + 1) * eval (4 * (1 / 2) ^ 2) H1 = vR.h1;  e2 : eval (4 * (1 / 2) ^ 2) G / ↑(1 + 1) = vR.g
      --> e3 : 8 * |eval (4 * (1 / 2) ^ 2) Z / ↑(1 + 1) - vR.Z| ≤ ε
      --> e4 : 8 * |eval (4 * (1 / 2) ^ 2) Y / ↑(1 + 1) - vR.Y| ≤ ε  ⊢ (long)
      rw [JJ, if_neg (by norm_num), ← e0, ← e1, ← e2]
      refine ⟨by push_cast; ring, by push_cast; ring, by push_cast; /-> ⊢ ee (1 / 2) * eval (4 * (1 / 2) ^ 2) G = ee (1 / 2) * (eval (4 * (1 / 2) ^ 2) G / 2) / (1 / 2) -/ ring,
        sq_le_of e3 (by norm_num) 2 (by positivity) ?_ (by norm_num), sq_le_of e4 (by norm_num) 32 (by positivity) ?_ (by norm_num)⟩ <;>
        rw [ee_neg] <;> push_cast <;> ring
  --> ⊢ |P (1 / 2) + 4 * (1 / 2) ^ 3 * eval (4 * (1 / 2) ^ 2) Z / ee (1 / 2) * (ee (1 / 2) * eval (4 * (1 / 2) ^ 2) H1) - 4 * (1 / 2) * eval (4 * (1 / 2) ^ 2) Y / ee (1 / 2) * (ee (1 / 2) * eval (4 * (1 / 2) ^ 2) H) - (P 0 + 4 * 0 ^ 3 * eval (4 * 0 ^ 2) Z / ee 0 * (ee 0 * eval (4 * 0 ^ 2) H1) - 4 * 0 * eval (4 * 0 ^ 2) Y / ee 0 * (ee 0 * eval (4 * 0 ^ 2) H)) - ((JJ (1 / 2) vR).C - (JJ 0 vL).C)| ≤ ε ^ 2
  · refine le_of_eq_of_le (congrArg abs ?_) act
    --> ⊢ … = 1 / 2 * flux (4 * (1 / 2) ^ 2) - vR.C - (0 * flux (4 * 0 ^ 2) - vL.C) + 4 * 1 * ∑ k ∈ range T, (∑ j ∈ range T, mo (2 - 1) (k + j) * Hc j) * Rc k
    have := ee_pos (1 / 2)
    --> this : 0 < ee (1 / 2)
    rw [eP, ef, JJ_C, JJ_C]; norm_num; field_simp; /-> ⊢ 2 * P (1 / 2) + eval 1 Z * eval 1 H1 - 2 ^ 2 * eval 1 Y * eval 1 H - 2 * P 0 - 2 * (vR.C - vL.C) = eval 1 Z * eval 1 H1 - eval 1 Y * eval 1 H * 4 - 2 * vR.C + 2 * vL.C + 2 * (P (1 / 2) - P 0) -/ ring
  --> ⊢ 0 = 0 → 1 / 2 = 1 / 2 ∧ ∀ s ∈ Set.Icc 0 (1 / 2), 1 ≤ ee s * eval (4 * s ^ 2) H - 2 * (ee s * eval (4 * s ^ 2) H1) + ee s * eval (4 * s ^ 2) G
  · refine fun _ => ⟨rfl, fun s hs => ?_⟩
    --> x✝ : 0 = 0;  s : ℝ;  hs : s ∈ Set.Icc 0 (1 / 2)
    have := c.big rfl (4 * s ^ 2) ⟨by positivity, by nlinarith [hs.1, hs.2]⟩
    --> this : 1 ≤ eval (4 * s ^ 2) F
    have E : 1 ≤ ee s := one_le_exp (by positivity)
    rw [eF] at this; /-> this : 1 ≤ eval (4 * s ^ 2) H - 2 * eval (4 * s ^ 2) H1 + eval (4 * s ^ 2) G -/ nlinarith

set_option maxHeartbeats 1600000 in
lemma geo_other {i : ℕ} {a b : ℝ} (hi : i ≠ 0) (h0 : 0 < step i) (h1 : step i ≤ 20) (a1 : 1 ≤ 2 * a) (b1 : b ≤ 250)
    (ea : a = step i * (kappa i - 1)) (eb : b = step i * (kappa i + 1)) : ∃ τ, Geo (par i) a b (step i) 0 τ := by
  obtain ⟨τ, hτ⟩ : ∃ τ : ℝ → ℝ, τ = fun s => s / step i - kappa i := ⟨_, rfl⟩
  have id := hasDerivAt_id' (𝕜 := ℝ)
  --> id : ∀ (x : ℝ), HasDerivAt (fun x => x) 1 x
  have dτ (s) : HasDerivAt τ (1 / step i) s := hτ ▸ ((id s).div_const _).sub_const _
  have dP (P : ℝ[X]) (s : ℝ) : HasDerivAt (fun s => P.eval (τ s)) (P.derivative.eval (τ s) * (1 / step i)) s :=
    (P.hasDerivAt _).comp s (dτ s)
  have κ (s) : kappa i = s / step i - τ s := by simp [hτ]
  have τa : τ a = -1 := by simp [hτ, ea, h0.ne']
  have τb : τ b = 1 := by simp [hτ, eb, h0.ne']
  have lo {s} (hs : s ∈ Set.Icc a b) : 0 < s ∧ 1 / 2 ≤ s := by constructor <;> linarith [hs.1]
  have ab : a < b := by linarith
  refine ⟨τ, by rw [hτ]; fun_prop, by linarith, ab, b1, by simpa, τb, fun s hs => ?_, fun N s hs => ?_, ?_⟩
  --> s : ℝ;  hs : s ∈ Set.Icc a b  ⊢ |τ s| ≤ 1
  · rw [abs_le, ← τa, ← τb, hτ]; dsimp only; constructor <;> gcongr; /-> ⊢ a ≤ s -/ exacts [hs.1, hs.2]
  --> N : ℝ[X];  s : ℝ;  hs : s ∈ Set.Icc a b
  --> ⊢ HasDerivAt (fun s => s * eval (τ s) N) (eval (τ s) (opP (par i 8) N)) s ∧ ∀ (N1 : ℝ[X]), ∃ D, HasDerivAt (fun s => eval (τ s) N1) D s ∧ |D + 2 * s * eval (τ s) N1 - 4 * s * eval (τ s) N| ≤ 4 * |eval (τ s) (opP (par i 9) N1 - C 2 * opP (par i 4) N)|
  · obtain ⟨s0, s1⟩ := lo hs
    --> s0 : 0 < s;  s1 : 1 / 2 ≤ s
    refine ⟨((id s).fun_mul (dP N s)).congr_deriv (by simp [opP_eval, par, otherOp, hi, κ s]; ring), fun N1 => ⟨_, dP N1 s, ?_⟩⟩
    --> N1 : ℝ[X]
    --> ⊢ |eval (τ s) (derivative N1) * (1 / step i) + 2 * s * eval (τ s) N1 - 4 * s * eval (τ s) N| ≤ …
    calc _ = |2 / s| * |(opP (par i 9) N1 - C 2 * opP (par i 4) N).eval (τ s)| := by
          rw [← abs_mul]; congr 1; simp [opP_eval, par, otherOp, hi, κ s]; field_simp; /-> ⊢ s * (eval (τ s) (derivative N1) + step i * 2 * s * eval (τ s) N1 - step i * s * 4 * eval (τ s) N) = eval (τ s) (derivative N1) * (s - step i * τ s + step i * τ s) + step i * 2 * eval (τ s) N1 * ((s - step i * τ s) * (s - step i * τ s + step i * 2 * τ s) + step i ^ 2 * τ s ^ 2) - step i * 2 ^ 2 * eval (τ s) N * ((s - step i * τ s) * (s - step i * τ s + step i * 2 * τ s) + step i ^ 2 * τ s ^ 2) -/ ring
      _ ≤ _ := by gcongr; rw [abs_of_pos (by positivity), div_le_iff₀ s0]; /-> ⊢ 2 ≤ 4 * s -/ linarith
  --> ⊢ ∀ {lam ε : ℝ} {vL vR : Jn} {H H1 G F V Z Y R : ℝ[X]}, Core (par i) a b (step i) 0 τ lam ε vL vR H H1 G F V Z Y R → ∃ h h1 g Z Y P, Piece lam ε a b (JJ a vL) (JJ b vR) h h1 g Z Y P
  intro lam ε vL vR H H1 G F V Z Y R c
  --> lam ε : ℝ;  vL vR : Jn;  H H1 G F V Z Y R : ℝ[X]
  --> c : Core (par i) a b (step i) 0 τ lam ε vL vR H H1 G F V Z Y R
  obtain ⟨T, Hc, Rc, flux, eH, eR, ef, act⟩ := c.act
  --> T : ℕ;  Hc Rc : ℕ → ℝ;  flux : ℝ → ℝ;  eH : ∀ (z : ℝ), eval z H = ev1 T Hc z
  --> eR : ∀ (z : ℝ), eval z R = ev1 T Rc z
  --> ef : ∀ (z : ℝ), flux z = eval z Z * eval z H1 - ↑(1 + 0) ^ 2 * eval z Y * eval z H
  --> act : |b * flux (τ b) - vR.C - (a * flux (τ a) - vL.C) + 4 * step i * ∑ k ∈ range T, (∑ j ∈ range T, mo (2 - 0) (k + j) * Hc j) * Rc k| ≤ ε ^ 2
  obtain ⟨P, dQ, eP⟩ := prim_sum T Hc Rc (f := fun n s => 2 * step i / (n + 1) * τ s ^ (n + 1)) (τ := τ)
    (c := 2) (stp := step i) (a := a) (b := b) (st := 2 - 0) (fun n s => (((dτ s).fun_pow _).const_mul _).congr_deriv (by
      --> n : ℕ;  s : ℝ  ⊢ 2 * step i / (↑n + 1) * (↑(n + 1) * τ s ^ (n + 1 - 1) * (1 / step i)) = 2 * τ s ^ n
      push_cast; field_simp)) (fun n => by
      --> n : ℕ
      --> ⊢ 2 * step i / (↑n + 1) * τ b ^ (n + 1) - 2 * step i / (↑n + 1) * τ a ^ (n + 1) = 4 * step i * mo (2 - 0) n
      obtain ⟨k, rfl | rfl⟩ := n.even_or_odd' <;> simp [mo, τa, τb, pow_succ]; /-> k : ℕ  ⊢ 2 * step i / (2 * ↑k + 1) + 2 * step i / (2 * ↑k + 1) = 4 * step i * (2 * ↑k + 1)⁻¹ -/ ring)
  --> P : ℝ → ℝ;  dQ : ∀ (s : ℝ), HasDerivAt P (2 * (ev1 T Rc (τ s) * ev1 T Hc (τ s))) s
  --> eP : 4 * step i * ∑ k ∈ range T, (∑ j ∈ range T, mo (2 - 0) (k + j) * Hc j) * Rc k = P b - P a
  have eF (s) : F.eval (τ s) = s ^ 4 * H.eval (τ s) - 2 * s ^ 2 * H1.eval (τ s) + G.eval (τ s) := by
    rw [c.eF, c.eG, c.eH1]
    --> ⊢ eval (τ s) (opP (par i 3) (opP (par i 2) H)) = s ^ 4 * eval (τ s) H - 2 * s ^ 2 * eval (τ s) (opP (par i 0) H) + eval (τ s) (opP (par i 1) (opP (par i 0) H))
    simp only [opP, derivative_add, derivative_mul, derivative_C, derivative_X, eval_add, eval_mul, eval_C, eval_X, eval_zero, eval_one]
    simp [par, otherOp, hi, κ s]; field_simp; ring
  refine ⟨fun s => ee s * s ^ 3 * H.eval (τ s), fun s => ee s * s * H1.eval (τ s), fun s => ee s * G.eval (τ s) / s,
    fun s => Z.eval (τ s) / ee s, fun s => Y.eval (τ s) / (ee s * s ^ 2), P, by linarith, ab.le, by linarith,
    fun s hs => ⟨?_, ?_, (((ee_deriv s).fun_mul (dP _ s)).fun_div (id s) (lo hs).1.ne').continuousAt⟩, fun s hs => ?_, ?_, ?_,
    fun h => by exfalso; /-> h : a = 0  ⊢ False -/ linarith⟩
  --> s : ℝ;  hs : s ∈ Set.Icc a b
  --> ⊢ HasDerivAt (fun s => ee s * s ^ 3 * eval (τ s) H) (2 * s * (ee s * s * eval (τ s) H1)) s
  · exact (((ee_deriv s).fun_mul ((id s).fun_pow 3)).fun_mul (dP _ s)).congr_deriv (by
      --> ⊢ (s * ee s * s ^ 3 + ee s * (↑3 * s ^ (3 - 1) * 1)) * eval (τ s) H + ee s * s ^ 3 * (eval (τ s) (derivative H) * (1 / step i)) = 2 * s * (ee s * s * eval (τ s) H1)
      simp [c.eH1, opP_eval, par, otherOp, hi, κ s]; field_simp; /-> ⊢ s ^ 2 * ee s * ((s ^ 2 + 3) * eval (τ s) H * step i + s * eval (τ s) (derivative H)) = s ^ 2 * ee s * (eval (τ s) (derivative H) * (s - step i * τ s + step i * τ s) + eval (τ s) H * step i * 2 * (1.5 + (s - step i * τ s) ^ 2 * 0.5 + step i * 2 * τ s * (s - step i * τ s) * 0.5 + step i ^ 2 * τ s ^ 2 * 0.5)) -/ ring)
  --> s : ℝ;  hs : s ∈ Set.Icc a b
  --> ⊢ HasDerivAt (fun s => ee s * s * eval (τ s) H1) (2 * s * (ee s * eval (τ s) G / s)) s
  · exact (((ee_deriv s).fun_mul (id s)).fun_mul (dP _ s)).congr_deriv (by
      --> ⊢ (s * ee s * s + ee s * 1) * eval (τ s) H1 + ee s * s * (eval (τ s) (derivative H1) * (1 / step i)) = 2 * s * (ee s * eval (τ s) G / s)
      have := (lo hs).1
      --> this : 0 < s
      simp [c.eG, opP_eval, par, otherOp, hi, κ s]; field_simp; /-> ⊢ ee s * ((s ^ 2 + 1) * eval (τ s) H1 * step i + s * eval (τ s) (derivative H1)) = ee s * (eval (τ s) (derivative H1) * (s - step i * τ s + step i * τ s) + eval (τ s) H1 * step i * 2 * 0.5 * (1 + (s - step i * τ s) ^ 2 + step i * 2 * τ s * (s - step i * τ s) + step i ^ 2 * τ s ^ 2)) -/ ring)
  --> s : ℝ;  hs : s ∈ Set.Icc a b  ⊢ (long)
  · obtain ⟨D, D', e', e, b1, b2, b3, b4⟩ := c.small s hs
    --> D D' : ℝ;  e' : D' = lam * eval (τ s) F - eval (τ s) V
    --> e : D = nu s * eval (τ s) G - eval (τ s) V - τ s ^ 0 * eval (τ s) Z;  b1 : 2 * |D| ≤ ε
    --> b2 : 2 * |D'| ≤ ε;  b3 : 2 * |D * eval (τ s) G - D' * eval (τ s) F| ≤ ε ^ 2
    --> b4 : 16 * |eval (τ s) R| ≤ ε  ⊢ (long)
    obtain ⟨s0, s1⟩ := lo hs
    --> s0 : 0 < s;  s1 : 1 / 2 ≤ s  ⊢ (long)
    have E := ee_pos s
    --> E : 0 < ee s  ⊢ (long)
    have k {D} (b : 2 * |D| ≤ ε) : bw s * (ee s * D / s) ^ 2 ≤ ε ^ 2 :=
      (sq_le_of b (by norm_num) 2 zero_le_one (by rw [bw, ee_neg]; field_simp) (by norm_num)).trans_eq (mul_one _)
    refine ⟨ee s * D / s, ee s * D' / s, V.eval (τ s) / ee s, 2 * R.eval (τ s) / (ee s * s ^ 3), ?_, ?_, ?_, ?_, ?_, ?_, k b1, k b2, ?_⟩
    --> ⊢ eval (τ s) V / ee s = s * rexp (-s ^ 2) * (lam * (ee s * s ^ 3 * eval (τ s) H - 2 * (ee s * s * eval (τ s) H1) + ee s * eval (τ s) G / s) - ee s * D' / s)
    · rw [ee_neg, e', eF]; field_simp; /-> ⊢ eval (τ s) V = lam * (s ^ 2 * (s ^ 2 * eval (τ s) H - 2 * eval (τ s) H1) + eval (τ s) G) - (lam * (s ^ 2 * (s ^ 2 * eval (τ s) H - 2 * eval (τ s) H1) + eval (τ s) G) - eval (τ s) V) -/ ring
    --> ⊢ eval (τ s) Z / ee s = s * rexp (-s ^ 2) * (nu s * (ee s * eval (τ s) G / s) - ee s * D / s) - eval (τ s) V / ee s
    · rw [ee_neg, e]; field_simp; /-> ⊢ eval (τ s) Z = nu s * eval (τ s) G - (nu s * eval (τ s) G - eval (τ s) V - eval (τ s) Z) - eval (τ s) V -/ ring
    --> ⊢ HasDerivAt (fun s => eval (τ s) Z / ee s) (2 * s * (eval (τ s) Y / (ee s * s ^ 2) + 2 * (eval (τ s) V / ee s))) s
    · refine ((dP _ s).fun_div (ee_deriv s) E.ne').congr_deriv ?_
      --> ⊢ (eval (τ s) (derivative Z) * (1 / step i) * ee s - eval (τ s) Z * (s * ee s)) / ee s ^ 2 = 2 * s * …
      simp [c.eY, opP_eval, par, otherOp, hi, κ s]; field_simp; /-> ⊢ s * (eval (τ s) (derivative Z) - step i * eval (τ s) Z * s) = eval (τ s) (derivative Z) * (s - step i * τ s + step i * τ s) + step i * eval (τ s) Z * 2 * 0.5 * ((s - step i * τ s) * (-(s - step i * τ s) + -(step i * 2 * τ s)) + -(step i ^ 2 * τ s ^ 2)) - step i * 2 ^ 2 * ((s - step i * τ s) * (s - step i * τ s + step i * 2 * τ s) + step i ^ 2 * τ s ^ 2) * eval (τ s) V + step i * s ^ 2 * 2 ^ 2 * eval (τ s) V -/ ring
    --> ⊢ HasDerivAt (fun s => eval (τ s) Y / (ee s * s ^ 2)) (2 * eval (τ s) R / (ee s * s ^ 3) + 2 * s * (eval (τ s) V / ee s)) s
    · refine ((dP _ s).fun_div ((ee_deriv s).fun_mul (sq_deriv s)) (by positivity)).congr_deriv ?_
      --> ⊢ (eval (τ s) (derivative Y) * (1 / step i) * (ee s * s ^ 2) - eval (τ s) Y * (s * ee s * s ^ 2 + ee s * (2 * s))) / (ee s * s ^ 2) ^ 2 = 2 * eval (τ s) R / (ee s * s ^ 3) + 2 * s * (eval (τ s) V / ee s)
      simp [c.eR, opP_eval, par, otherOp, hi, κ s]; field_simp; ring
    --> ⊢ HasDerivAt P (2 * eval (τ s) R / (ee s * s ^ 3) * (ee s * s ^ 3 * eval (τ s) H)) s
    · exact (dQ s).congr_deriv (by rw [eH, eR]; /-> ⊢ 2 * (ev1 T Rc (τ s) * ev1 T Hc (τ s)) = 2 * ev1 T Rc (τ s) / (ee s * s ^ 3) * (ee s * s ^ 3 * ev1 T Hc (τ s)) -/ field_simp)
    --> ⊢ (2 * eval (τ s) R / (ee s * s ^ 3)) ^ 2 ≤ ε ^ 2 * rexp (-s ^ 2)
    · exact sq_le_of b4 (by norm_num) (4 / s ^ 6) (by positivity) (by rw [ee_neg]; ring) (by grw [← s1]; /-> ⊢ 4 / (1 / 2) ^ 6 ≤ 16 ^ 2 -/ norm_num)
    --> ⊢ |bw s * (ee s * D / s * (ee s * eval (τ s) G / s) - ee s * D' / s * (ee s * s ^ 3 * eval (τ s) H - 2 * (ee s * s * eval (τ s) H1) + ee s * eval (τ s) G / s))| ≤ ε ^ 2
    · calc _ = |2| * |D * G.eval (τ s) - D' * F.eval (τ s)| := by rw [← abs_mul, bw, ee_neg, eF]; congr 1; /-> ⊢ 2 * s ^ 2 * (1 / ee s ^ 2) * … = 2 * (D * eval (τ s) G - D' * (s ^ 4 * eval (τ s) H - 2 * s ^ 2 * eval (τ s) H1 + eval (τ s) G)) -/ field_simp
        _ ≤ _ := by rwa [abs_two]
  --> ⊢ ∀ (s : ℝ) (J : Jn), s = a ∧ J = JJ a vL ∨ s = b ∧ J = JJ b vR → ee s * s ^ 3 * eval (τ s) H = J.h ∧ ee s * s * eval (τ s) H1 = J.h1 ∧ ee s * eval (τ s) G / s = J.g ∧ (eval (τ s) Z / ee s - J.Z) ^ 2 ≤ ε ^ 2 * (s * rexp (-s ^ 2)) ∧ (eval (τ s) Y / (ee s * s ^ 2) - J.Y) ^ 2 ≤ ε ^ 2 * (s * rexp (-s ^ 2))
  · intro s J o1
    --> s : ℝ;  J : Jn;  o1 : s = a ∧ J = JJ a vL ∨ s = b ∧ J = JJ b vR
    obtain ⟨v, rfl, o⟩ : ∃ v, J = JJ s v ∧ ((s = a ∧ v = vL) ∨ (s = b ∧ v = vR)) := by
      rcases o1 with ⟨rfl, rfl⟩ | ⟨rfl, rfl⟩ <;> exact ⟨_, rfl, by simp⟩
    --> ⊢ ee s * s ^ 3 * eval (τ s) H = (JJ s v).h ∧ ee s * s * eval (τ s) H1 = (JJ s v).h1 ∧ ee s * eval (τ s) G / s = (JJ s v).g ∧ (eval (τ s) Z / ee s - (JJ s v).Z) ^ 2 ≤ ε ^ 2 * (s * rexp (-s ^ 2)) ∧ (eval (τ s) Y / (ee s * s ^ 2) - (JJ s v).Y) ^ 2 ≤ ε ^ 2 * (s * rexp (-s ^ 2))
    obtain ⟨s0, s1⟩ := lo (s := s) (by rcases o with ⟨e, -⟩ | ⟨e, -⟩ <;> simp [e, ab.le])
    --> s0 : 0 < s;  s1 : 1 / 2 ≤ s
    obtain ⟨e0, e1, e2, e3, e4⟩ := c.ends _ _ o
    --> e0 : ↑(1 + 0) ^ 3 * eval (τ s) H = v.h;  e1 : ↑(1 + 0) * eval (τ s) H1 = v.h1
    --> e2 : eval (τ s) G / ↑(1 + 0) = v.g;  e3 : 8 * |eval (τ s) Z / ↑(1 + 0) - v.Z| ≤ ε
    --> e4 : 8 * |eval (τ s) Y / ↑(1 + 0) - v.Y| ≤ ε
    have E := ee_pos s
    --> E : 0 < ee s
    simp only [add_zero, Nat.cast_one, one_pow, one_mul, div_one] at e0 e1 e2 e3 e4
    --> e0 : eval (τ s) H = v.h;  e1 : eval (τ s) H1 = v.h1;  e2 : eval (τ s) G = v.g
    --> e3 : 8 * |eval (τ s) Z - v.Z| ≤ ε;  e4 : 8 * |eval (τ s) Y - v.Y| ≤ ε
    rw [JJ, if_neg s0.ne', ← e0, ← e1, ← e2]
    refine ⟨rfl, rfl, rfl, sq_le_of e3 (by norm_num) (1 / s) (by positivity) ?_ (by grw [← s1]; /-> ⊢ 1 / (1 / 2) ≤ 8 ^ 2 -/ norm_num),
      sq_le_of e4 (by norm_num) (1 / s ^ 5) (by positivity) ?_ (by grw [← s1]; norm_num)⟩ <;> simp only [ee_neg] <;> field_simp
  --> ⊢ |P b + eval (τ b) Z / ee b * (ee b * b * eval (τ b) H1) - eval (τ b) Y / (ee b * b ^ 2) * (ee b * b ^ 3 * eval (τ b) H) - (P a + eval (τ a) Z / ee a * (ee a * a * eval (τ a) H1) - eval (τ a) Y / (ee a * a ^ 2) * (ee a * a ^ 3 * eval (τ a) H)) - ((JJ b vR).C - (JJ a vL).C)| ≤ ε ^ 2
  · refine le_of_eq_of_le (congrArg abs ?_) act
    --> ⊢ … = b * flux (τ b) - vR.C - (a * flux (τ a) - vL.C) + 4 * step i * ∑ k ∈ range T, (∑ j ∈ range T, mo (2 - 0) (k + j) * Hc j) * Rc k
    have := ee_pos a; have := ee_pos b
    --> this✝ : 0 < ee a;  this : 0 < ee b
    have : 0 < a := by linarith
    have : 0 < b := by linarith
    rw [eP, ef, ef, JJ_C, JJ_C]; push_cast; field_simp; /-> ⊢ P b + eval (τ b) Z * b * eval (τ b) H1 - b * eval (τ b) Y * eval (τ b) H - (P a + eval (τ a) Z * a * eval (τ a) H1 - a * eval (τ a) Y * eval (τ a) H) - (vR.C - vL.C) = b * (eval (τ b) Z * eval (τ b) H1 - eval (τ b) Y * eval (τ b) H) - vR.C - (a * (eval (τ a) Z * eval (τ a) H1 - eval (τ a) Y * eval (τ a) H) - vL.C) + (P b - P a) -/ ring

end BG
end

/-! ## What the checks of `numerics.py` say about each piece -/
noncomputable section
namespace BG
open Finset Polynomial
open Numerics (par node step words q eps value radix points pw iw scale terms nuTerms nuTol lamWord reach inv invSize pieces)

lemma q_pos : 0 < q := by unfold q; /-> ⊢ 0 < 1 / 2 ^ Numerics.wordBits -/ positivity
lemma q_le : q ≤ 1 := div_le_one_of_le₀ (one_le_pow₀ (by norm_num)) (by positivity)
lemma nuTol_pos (i) : 0 < nuTol i := by unfold nuTol; /-> ⊢ 0 < 1 / 2 ^ Numerics.nuBits i -/ positivity
def tot (i c S : ℕ) : ℝ := ∑ s ∈ range S, value i c s
def vals (i : ℕ) : Jn := ⟨tot i 0 words, tot i 1 words, tot i 2 words, tot i 3 (2 * words), tot i 4 (2 * words), tot i 5 (3 * words)⟩
def NuAt (i : ℕ) : Prop := NuInv (node i) (tot i 6 (2 * words)) (tot i 7 (2 * words)) (6e7 * ∑ j ∈ range i, nuTol j)
def edgeAt (i e : ℕ) : ℝ := if e = 1 then 1 else if i = 0 then 0 else -1
abbrev GeoAt (i : ℕ) (τ : ℝ → ℝ) := Geo (par i) (node i) (node (i + 1)) (step i) (1 - i) τ
lemma edge_eq {i τ} (g : GeoAt i τ) : edgeAt i 0 = τ (node i) ∧ edgeAt i 1 = τ (node (i + 1)) := by
  rw [g.left, g.right]; /-> ⊢ edgeAt i 0 = ↑(1 - i) - 1 ∧ edgeAt i 1 = 1 -/ cases i <;> simp [edgeAt]

lemma nu_step {i τ T n} {N : ℕ → ℕ → ℝ} (g : GeoAt i τ) (at0 : NuAt i) (sN : Supp n N) (hT : n + 4 ≤ T)
    (res : 4 * ∑ k ∈ range T, |∑ s ∈ range (2 * words), (op (par i 9) (op (par i 8) N) s k - 2 * op (par i 4) N s k)| ≤ nuTol i)
    (ends : ∀ e < 2, |∑ s ∈ range (2 * words), (ev1 T (N s) (edgeAt i e) - value (i + e) 6 s)| ≤ nuTol i ∧
      |∑ s ∈ range (2 * words), (ev1 T (op (par i 8) N s) (edgeAt i e) - value (i + e) 7 s)| ≤ nuTol i) :
    NuAt (i + 1) ∧ ∀ s ∈ Set.Icc (node i) (node (i + 1)),
      |nu s - (poly T (2 * words) N).eval (τ s)| ≤ 60000000000000 * ∑ j ∈ range (i + 1), nuTol j := by
  simp only [sum_sub_distrib, ← poly_eval] at ends
  --> ends : ∀ e < 2, |eval (edgeAt i e) (poly T (2 * words) N) - ∑ x ∈ range (2 * words), value (i + e) 6 x| ≤ nuTol i ∧ |eval (edgeAt i e) (poly T (2 * words) (op (par i 8) N)) - ∑ x ∈ range (2 * words), value (i + e) 7 x| ≤ nuTol i
  have l := ends 0 (by omega); have r := ends 1 (by omega)
  --> l : |eval (edgeAt i 0) (poly T (2 * words) N) - ∑ x ∈ range (2 * words), value (i + 0) 6 x| ≤ nuTol i ∧ |eval (edgeAt i 0) (poly T (2 * words) (op (par i 8) N)) - ∑ x ∈ range (2 * words), value (i + 0) 7 x| ≤ nuTol i
  --> r : |eval (edgeAt i 1) (poly T (2 * words) N) - ∑ x ∈ range (2 * words), value (i + 1) 6 x| ≤ nuTol i ∧ |eval (edgeAt i 1) (poly T (2 * words) (op (par i 8) N)) - ∑ x ∈ range (2 * words), value (i + 1) 7 x| ≤ nuTol i
  simp only [edge_eq g] at l r
  --> l : |eval (τ (node i)) (poly T (2 * words) N) - …| ≤ nuTol i ∧ |eval (τ (node i)) … - …| ≤ nuTol i
  --> r : |eval (τ (node (i + 1))) (poly T (2 * words) N) - …| ≤ nuTol i ∧ |eval (τ (node (i + 1))) … - …| ≤ nuTol i
  have f := NuInv.flow (N := fun s => (poly T (2 * words) N).eval (τ s)) (N1 := fun s => (poly T (2 * words) (op (par i 8) N)).eval (τ s))
    (NuInv.jump at0 g.a0 (g.lt.le.trans g.b1) l.1 l.2) g.a0 g.b1 (nuTol_pos i).le fun s hs => by
      --> s : ℝ;  hs : s ∈ Set.Icc (node i) (node (i + 1))
      --> ⊢ HasDerivAt (fun s => s * eval (τ s) (poly T (2 * words) N)) (eval (τ s) (poly T (2 * words) (op (par i 8) N))) s ∧ ∃ D, HasDerivAt (fun s => eval (τ s) (poly T (2 * words) (op (par i 8) N))) D s ∧ |D + 2 * s * eval (τ s) (poly T (2 * words) (op (par i 8) N)) - 4 * s * eval (τ s) (poly T (2 * words) N)| ≤ nuTol i
      obtain ⟨d1, d2⟩ := g.nu (poly T (2 * words) N) s hs
      --> d1 : HasDerivAt (fun s => s * eval (τ s) (poly T (2 * words) N)) (eval (τ s) (opP (par i 8) (poly T (2 * words) N))) s
      --> d2 : ∀ (N1 : ℝ[X]), ∃ D, HasDerivAt (fun s => eval (τ s) N1) D s ∧ |D + 2 * s * eval (τ s) N1 - 4 * s * eval (τ s) (poly T (2 * words) N)| ≤ 4 * |eval (τ s) (opP (par i 9) N1 - C 2 * opP (par i 4) (poly T (2 * words) N))|
      obtain ⟨D, d2, le⟩ := d2 (poly T (2 * words) (op (par i 8) N))
      --> D : ℝ;  d2 : HasDerivAt (fun s => eval (τ s) (poly T (2 * words) (op (par i 8) N))) D s
      --> le : |D + 2 * s * eval (τ s) (poly T (2 * words) (op (par i 8) N)) - 4 * s * eval (τ s) (poly T (2 * words) N)| ≤ 4 * |eval (τ s) (opP (par i 9) (poly T (2 * words) (op (par i 8) N)) - C 2 * opP (par i 4) (poly T (2 * words) N))|
      rw [← sN.poly_op _ _ (by omega)] at d1 le
      --> d1 : HasDerivAt … (eval (τ s) (poly T (2 * words) (op (par i 8) N))) s
      --> le : … ≤ 4 * |eval (τ s) (… - C 2 * poly T (2 * words) (op (par i 4) N))|
      rw [← (sN.op _).poly_op _ _ (by omega), ← poly_sub] at le
      --> le : … ≤ 4 * |eval (τ s) (poly T (2 * words) fun s k => op (par i 9) (op (par i 8) N) s k - 2 * op (par i 4) N s k)|
      refine ⟨d1, D, d2, le.trans (le_trans ?_ res)⟩
      --> ⊢ 4 * |eval (τ s) (poly T (2 * words) fun s k => op (par i 9) (op (par i 8) N) s k - 2 * op (par i 4) N s k)| ≤ 4 * ∑ k ∈ range T, |∑ s ∈ range (2 * words), (op (par i 9) (op (par i 8) N) s k - 2 * op (par i 4) N s k)|
      grw [poly_eval', ev1_le _ _ (g.mem s hs)]
  --> f : ∀ s ∈ Set.Icc (node i) (node (i + 1)), NuInv s (eval (τ s) (poly T (2 * words) N)) (eval (τ s) (poly T (2 * words) (op (par i 8) N))) (6e7 * ∑ j ∈ range i, nuTol j + 2e7 * nuTol i + 2e7 * nuTol i)
  constructor
  --> ⊢ NuAt (i + 1)
  · rw [abs_sub_comm, abs_sub_comm (eval _ _)] at r
    --> r : |… - eval (τ (node (i + 1))) (poly T (2 * words) N)| ≤ nuTol i ∧ |… - eval (τ (node (i + 1))) (poly T (2 * words) (op (par i 8) N))| ≤ nuTol i
    unfold NuAt
    --> ⊢ NuInv (node (i + 1)) (tot (i + 1) 6 (2 * words)) (tot (i + 1) 7 (2 * words)) (6e7 * ∑ j ∈ range (i + 1), nuTol j)
    convert! (f _ ⟨g.lt.le, le_rfl⟩).jump (g.a0.trans g.lt.le) g.b1 r.1 r.2 using 1
    --> ⊢ 6e7 * ∑ j ∈ range (i + 1), nuTol j = 6e7 * ∑ j ∈ range i, nuTol j + 2e7 * nuTol i + 2e7 * nuTol i + 2e7 * nuTol i
    rw [sum_range_succ]; /-> ⊢ 6e7 * (∑ x ∈ range i, nuTol x + nuTol i) = … -/ ring
  --> ⊢ ∀ s ∈ Set.Icc (node i) (node (i + 1)), |nu s - eval (τ s) (poly T (2 * words) N)| ≤ 60000000000000 * ∑ j ∈ range (i + 1), nuTol j
  · rw [← closure_Ioc g.lt.ne]
    --> ⊢ ∀ s ∈ closure (Set.Ioc (node i) (node (i + 1))), …
    have := g.cont
    --> this : Continuous τ
    refine le_on_closure (fun s hs => ?_) (by fun_prop) (by fun_prop)
    --> s : ℝ;  hs : s ∈ Set.Ioc (node i) (node (i + 1))
    refine ((f s ⟨hs.1.le, hs.2⟩).err (g.a0.trans_lt hs.1) (hs.2.trans g.b1)).trans ?_
    --> ⊢ 1e6 * (6e7 * ∑ j ∈ range i, nuTol j + 2e7 * nuTol i + 2e7 * nuTol i) ≤ …
    rw [sum_range_succ]; /-> ⊢ … ≤ 60000000000000 * (∑ x ∈ range i, nuTol x + nuTol i) -/ linarith [nuTol_pos i]

lemma product_le {T S m : ℕ} {a A : ℕ → ℝ} {G U : ℕ → ℕ → ℝ} {z : ℝ} (hz : |z| ≤ 1) (ha : ∀ s, |a s| ≤ A s)
    (h : ∀ s, ev1 T (U s) z = ∑ r ∈ range (min (s + 1) m), a (s - r) * ev1 T (G r) z) :
    |(∑ s ∈ range S, a s) * (poly T m G).eval z - (poly T S U).eval z| ≤ q ^ S * (∑ s ∈ range S, A s / q ^ s) * wn q T m G := by
  simp only [poly_eval, h]
  --> ⊢ |(∑ s ∈ range S, a s) * ∑ s ∈ range m, ev1 T (G s) z - ∑ x ∈ range S, ∑ r ∈ range (min (x + 1) m), a (x - r) * ev1 T (G r) z| ≤ …
  exact trunc_le q_pos q_le S m ha fun r => ev1_le T (G r) hz
lemma ev1_sum (T n : ℕ) (f : ℕ → ℕ → ℝ) (z) : ev1 T (fun k => ∑ r ∈ range n, f r k) z = ∑ r ∈ range n, ev1 T (f r) z := by
  simp only [ev1, sum_mul]; /-> ⊢ ∑ x ∈ range T, ∑ i ∈ range n, f i x * z ^ x = ∑ r ∈ range n, ∑ k ∈ range T, f r k * z ^ k -/ exact sum_comm

lemma flux_eq (m : ℕ) (a b c d : ℕ → ℝ) : ∑ s ∈ range (3 * m), ∑ r ∈ range (min (s + 1) m),
    (if s - r < 2 * m then a (s - r) * b r - c (s - r) * d r else 0) =
    (∑ s ∈ range (2 * m), a s) * ∑ r ∈ range m, b r - (∑ s ∈ range (2 * m), c s) * ∑ r ∈ range m, d r := by
  rw [sum_levels _ _ fun s r => if s < 2 * m then a s * b r - c s * d r else 0, mul_sum, mul_sum, ← sum_sub_distrib]
  --> ⊢ (∑ r ∈ range m, ∑ s ∈ range (3 * m - r), if s < 2 * m then a s * b r - c s * d r else 0) = ∑ x ∈ range m, ((∑ s ∈ range (2 * m), a s) * b x - (∑ s ∈ range (2 * m), c s) * d x)
  refine sum_congr rfl fun r hr => ?_
  --> r : ℕ;  hr : r ∈ range m
  --> ⊢ (∑ s ∈ range (3 * m - r), …) = (∑ s ∈ range (2 * m), a s) * b r - (∑ s ∈ range (2 * m), c s) * d r
  rw [sum_cut (N := 2 * m) (by simp at hr; omega) fun n hn => if_neg (by omega), sum_mul, sum_mul, ← sum_sub_distrib]
  --> ⊢ (∑ n ∈ range (2 * m), if n < 2 * m then a n * b r - c n * d r else 0) = ∑ x ∈ range (2 * m), (a x * b r - c x * d r)
  exact sum_congr rfl fun s hs => if_pos (mem_range.1 hs)

def InvGood : Prop := ∀ n < invSize, |1 / (2 * (n : ℝ) + 1) - ∑ s ∈ range words, inv s n| ≤ q ^ words ∧
  ∑ s ∈ range words, |inv s n| / q ^ s ≤ 99

lemma integral_le (good : InvGood) {st n T L K : ℕ} {H R mom : ℕ → ℕ → ℝ} {h : ℕ → ℕ → ℕ → ℝ} (hs : st = 1 ∨ st = 2) (sH : Supp n H)
    (hT : n ≤ T) (hL : n < st * L) (hK : K / st + L ≤ invSize) (KT : K ≤ T)
    (eh : ∀ p s j, h p s j = if st * j < p then 0 else H s (st * j - p))
    (em : ∀ s k, mom s k = mid words L inv (h (k % st)) s (k / st)) :
    |∑ k ∈ range T, (∑ j ∈ range T, mo st (k + j) * ∑ s ∈ range words, H s j) * ∑ s ∈ range words, R s k -
      ∑ s ∈ range words, ∑ k ∈ range K, ∑ r ∈ range (min (s + 1) words), mom (s - r) k * R r k| ≤
    q ^ words * (wn q K words mom + 100 * ∑ p ∈ range st, wn q L words (h p)) * wn q K words R +
      (∑ s ∈ range words, ∑ k ∈ range T, |H s k|) * ∑ s ∈ range words, ∑ k ∈ range (T - K), |R s (K + k)| := by
  have q0 := q_pos
  --> q0 : 0 < q
  rw [← sum_range_add_sum_Ico _ KT, sum_Ico_eq_sum_range, add_sub_right_comm]
  --> ⊢ |∑ k ∈ range K, … - … + ∑ k ∈ range (T - K), (∑ j ∈ range T, mo st (K + k + j) * ∑ s ∈ range words, H s j) * ∑ s ∈ range words, R s (K + k)| ≤ …
  refine (abs_add_le _ _).trans (add_le_add ?_ ?_)
  --> ⊢ |∑ k ∈ range K, (∑ j ∈ range T, mo st (k + j) * ∑ s ∈ range words, H s j) * ∑ s ∈ range words, R s k - ∑ s ∈ range words, ∑ k ∈ range K, ∑ r ∈ range (min (s + 1) words), mom (s - r) k * R r k| ≤ q ^ words * (wn q K words mom + 100 * ∑ p ∈ range st, wn q L words (h p)) * wn q K words R
  · refine (dot_le q_pos q_le words K R (E := 100 * q ^ words * ∑ p ∈ range st, wn q L words (h p)) (A := wn q K words mom)
      fun k hk => ⟨?_, ?_⟩).trans_eq (by ring)
    --> k : ℕ;  hk : k < K
    --> ⊢ |∑ j ∈ range T, … - ∑ s ∈ range words, mom s k| ≤ 100 * q ^ words * ∑ p ∈ range st, wn q L words (h p)
    · rw [← stride_sum hs (fun k hk => sum_eq_zero fun s _ => sH s k hk) hT hL]
      --> ⊢ |(∑ j ∈ range L, 1 / (2 * ↑(k / st + j) + 1) * if st * j < k % st then 0 else ∑ x ∈ range words, H x (st * j - k % st)) - ∑ s ∈ range words, mom s k| ≤ …
      have := dot_le q_pos q_le words L (h (k % st)) fun j hj => good (k / st + j) (by have := Nat.div_le_div_right (c := st) hk.le; /-> j : ℕ;  hj : j < L;  this : k / st ≤ K / st  ⊢ k / st + j < invSize -/ omega)
      --> this : |∑ k_1 ∈ range L, 1 / (2 * ↑(k / st + k_1) + 1) * ∑ r ∈ range words, h (k % st) r k_1 - ∑ s ∈ range words, ∑ k_1 ∈ range L, ∑ r ∈ range (min (s + 1) words), inv (s - r) (k / st + k_1) * h (k % st) r k_1| ≤ (q ^ words + q ^ words * 99) * wn q L words (h (k % st))
      grw [single_le_sum (f := fun p => wn q L words (h p)) (s := range st) (fun _ _ => by unfold wn; /-> x✝ : x✝¹ ∈ range st  ⊢ 0 ≤ ∑ s ∈ range words, (∑ k ∈ range L, |h x✝¹ s k|) / q ^ s -/ positivity)
        (mem_range.2 (Nat.mod_lt k (by omega)))] at this
      --> this : … ≤ (q ^ words + q ^ words * 99) * ∑ x ∈ range st, wn q L words (h x)
      refine le_of_eq_of_le ?_ (this.trans_eq (by ring))
      --> ⊢ … = |∑ k_1 ∈ range L, 1 / (2 * ↑(k / st + k_1) + 1) * ∑ r ∈ range words, h (k % st) r k_1 - ∑ s ∈ range words, ∑ k_1 ∈ range L, ∑ r ∈ range (min (s + 1) words), inv (s - r) (k / st + k_1) * h (k % st) r k_1|
      congr 2
      --> ⊢ (∑ j ∈ range L, 1 / (2 * ↑(k / st + j) + 1) * if st * j < k % st then 0 else ∑ x ∈ range words, H x (st * j - k % st)) = ∑ k_1 ∈ range L, 1 / (2 * ↑(k / st + k_1) + 1) * ∑ r ∈ range words, h (k % st) r k_1
      · simp only [eh, sum_ite_irrel, sum_const_zero]
      --> ⊢ ∑ s ∈ range words, mom s k = …
      · exact sum_congr rfl fun s _ => (em s k).trans sum_comm
    --> k : ℕ;  hk : k < K  ⊢ ∑ s ∈ range words, |mom s k| / q ^ s ≤ wn q K words mom
    · rw [wn_comm]; /-> ⊢ ∑ s ∈ range words, |mom s k| / q ^ s ≤ ∑ k ∈ range K, ∑ s ∈ range words, |mom s k| / q ^ s -/ exact single_le_sum (f := fun k => ∑ s ∈ range words, |mom s k| / q ^ s) (fun _ _ => by positivity) (mem_range.2 hk)
  --> ⊢ |∑ k ∈ range (T - K), (∑ j ∈ range T, mo st (K + k + j) * ∑ s ∈ range words, H s j) * ∑ s ∈ range words, R s (K + k)| ≤ (∑ s ∈ range words, ∑ k ∈ range T, |H s k|) * ∑ s ∈ range words, ∑ k ∈ range (T - K), |R s (K + k)|
  · rw [sum_comm (t := range (T - K)), sum_comm (t := range T), mul_sum]
    --> ⊢ … ≤ ∑ i ∈ range (T - K), (∑ y ∈ range T, ∑ x ∈ range words, |H x y|) * ∑ x ∈ range words, |R x (K + i)|
    refine (abs_sum_le_sum_abs _ _).trans (sum_le_sum fun k _ => ?_)
    --> k : ℕ;  x✝ : k ∈ range (T - K)  ⊢ |…| ≤ … * ∑ x ∈ range words, |R x (K + k)|
    have m (n) : |mo st n| ≤ 1 := by
      unfold mo; split_ifs
      --> h✝ : n % st = 0  ⊢ |1 / (2 * ↑(n / st) + 1)| ≤ 1
      · rw [abs_of_pos (by positivity), div_le_one (by positivity)]; /-> ⊢ 1 ≤ 2 * ↑(n / st) + 1 -/ simp
      --> h✝ : ¬n % st = 0  ⊢ |0| ≤ 1
      · simp
    grw [abs_mul, abs_sum_le_sum_abs, abs_sum_le_sum_abs (s := range words)]
    --> ⊢ (∑ i ∈ range T, |mo st (K + k + i) * ∑ s ∈ range words, H s i|) * ∑ i ∈ range words, |R i (K + k)| ≤ …
    gcongr; /-> i : ℕ;  a✝ : i ∈ range T  ⊢ |mo st (K + k + i) * ∑ s ∈ range words, H s i| ≤ ∑ x ∈ range words, |H x i| -/ grw [abs_mul, m, abs_sum_le_sum_abs, one_mul]

/-- Opposite points share a multiplication. -/
def paired (t e : ℕ) (y : ℕ → ℝ) : ℝ := pw t (radix t - 1) e * y (radix t - 1) + ∑ x ∈ range (radix t - 1),
  pw t (radix t + x) e * if e % 2 = 0 then y (radix t + x) + y (radix t - 2 - x) else y (radix t + x) - y (radix t - 2 - x)
lemma paired_eq {t} (h : 0 < radix t) (e y) : paired t e y = ∑ p ∈ range (points t), pw t p e * y p := by
  obtain ⟨k, hk⟩ := Nat.exists_eq_add_one.2 h
  --> k : ℕ;  hk : radix t = k + 1
  simp only [paired, pw, Numerics.point, points, hk, Nat.add_sub_cancel]
  --> ⊢ ((↑(k + 1) - ↑(k + 1)) ^ e * y k + ∑ x ∈ range k, (↑(k + 1 + x + 1) - ↑(k + 1)) ^ e * if e % 2 = 0 then y (k + 1 + x) + y (k + 1 - 2 - x) else y (k + 1 + x) - y (k + 1 - 2 - x)) = ∑ x ∈ range (2 * (k + 1) - 1), (↑(x + 1) - ↑(k + 1)) ^ e * y x
  rw [show 2 * (k + 1) - 1 = k + 1 + k by omega, sum_range_add, sum_range_succ_comm, add_assoc _ (Finset.sum _ _)]
  --> ⊢ … = (↑(k + 1) - ↑(k + 1)) ^ e * y k + (∑ x ∈ range k, (↑(x + 1) - ↑(k + 1)) ^ e * y x + ∑ x ∈ range k, (↑(k + 1 + x + 1) - ↑(k + 1)) ^ e * y (k + 1 + x))
  congr 1
  --> ⊢ (∑ x ∈ range k, …) = … + …
  conv_rhs => rw [← sum_range_reflect, ← sum_add_distrib]
  --> ⊢ … = ∑ x ∈ range k, ((↑(k - 1 - x + 1) - ↑(k + 1)) ^ e * y (k - 1 - x) + …)
  refine sum_congr rfl fun x hx => ?_
  --> x : ℕ;  hx : x ∈ range k  ⊢ ((↑(k + 1 + x + 1) - ↑(k + 1)) ^ e * …) = … + …
  obtain ⟨j, rfl⟩ := Nat.exists_eq_add_of_lt (mem_range.1 hx)
  --> j : ℕ;  hk : radix t = x + j + 1 + 1;  hx : x ∈ range (x + j + 1)
  --> ⊢ ((↑(x + j + 1 + 1 + x + 1) - ↑(x + j + 1 + 1)) ^ e * if e % 2 = 0 then y (x + j + 1 + 1 + x) + y (x + j + 1 + 1 - 2 - x) else y (x + j + 1 + 1 + x) - y (x + j + 1 + 1 - 2 - x)) = (↑(x + j + 1 - 1 - x + 1) - ↑(x + j + 1 + 1)) ^ e * y (x + j + 1 - 1 - x) + (↑(x + j + 1 + 1 + x + 1) - ↑(x + j + 1 + 1)) ^ e * y (x + j + 1 + 1 + x)
  rw [show x + j + 1 - 1 - x = j by omega, show x + j + 1 + 1 - 2 - x = j by omega,
    show ((j + 1 : ℕ) - (x + j + 1 + 1 : ℕ) : ℝ) = -((x + j + 1 + 1 + x + 1 : ℕ) - (x + j + 1 + 1 : ℕ)) by push_cast; /-> ⊢ ↑j + 1 - (↑x + ↑j + 1 + 1) = -(↑x + ↑j + 1 + 1 + ↑x + 1 - (↑x + ↑j + 1 + 1)) -/ ring]
  --> ⊢ (… * if e % 2 = 0 then y (x + j + 1 + 1 + x) + y j else y (x + j + 1 + 1 + x) - y j) = (-…) ^ e * y j + (↑(x + j + 1 + 1 + x + 1) - ↑(x + j + 1 + 1)) ^ e * y (x + j + 1 + 1 + x)
  split_ifs with h
  --> h : e % 2 = 0  ⊢ … * (y (x + j + 1 + 1 + x) + y j) = …
  · rw [(Nat.even_iff.2 h).neg_pow]; /-> ⊢ … = … * y j + (↑(x + j + 1 + 1 + x + 1) - ↑(x + j + 1 + 1)) ^ e * y (x + j + 1 + 1 + x) -/ ring
  --> h : ¬e % 2 = 0  ⊢ … * (y (x + j + 1 + 1 + x) - y j) = …
  · rw [(Nat.odd_iff.2 (by omega)).neg_pow]; /-> ⊢ … = -… * y j + (↑(x + j + 1 + 1 + x + 1) - ↑(x + j + 1 + 1)) ^ e * y (x + j + 1 + 1 + x) -/ ring

set_option maxHeartbeats 4000000 in
set_option maxRecDepth 10000 in
theorem piece_good (rules : ∀ t < Numerics.rules, Rule (radix t) (points t) (pw t) (iw t) (scale t)) (good : InvGood)
    {i τ} (g : GeoAt i τ) (at0 : NuAt i) (ok : Numerics.piece i = 1) : NuAt (i + 1) ∧ ∃ h h1 g Z Y P,
    Piece Numerics.lam eps (node i) (node (i + 1)) (JJ (node i) (vals i)) (JJ (node (i + 1)) (vals (i + 1))) h h1 g Z Y P := by
  delta Numerics.piece at ok
  extract_lets T co N N1 ode H H1 G K1 F V rule L M wide long a0 za1 za2 za3 a1 a2 a3 t0 zt1 zt2 zt3 t1 t2 t3 zz u3 u2 u1 U
    Z W Y rho R stride Lh h0 zh1 zh2 h1 h2 g2 g1 moment edge two endH endH1 endZ endY flux dot action supG supF sizeR tailR supH
    sizeMoment sizeH errorU errorV at ok
  --> T : ℕ;  co : ℕ → ℕ → ℕ → ℝ;  N N1 ode H H1 G K1 F V : ℕ → ℕ → ℝ;  rule L M wide long : ℕ
  --> a0 : ℕ → ℕ → ℝ;  za1 za2 za3 : ℕ → ℕ → ℕ;  a1 : ℕ → ℕ → ℕ → ℝ;  a2 : ℕ → ℕ → ℕ → ℕ → ℝ
  --> a3 : ℕ → ℕ → ℕ → ℕ → ℕ → ℝ;  t0 : ℕ → ℕ → ℝ;  zt1 zt2 zt3 : ℕ → ℕ → ℕ;  t1 : ℕ → ℕ → ℕ → ℝ
  --> t2 : ℕ → ℕ → ℕ → ℕ → ℝ;  t3 : ℕ → ℕ → ℕ → ℕ → ℕ → ℝ;  zz : ℕ → ℕ → ℕ → ℕ;  u3 : ℕ → ℕ → ℕ → ℕ → ℕ → ℝ
  --> u2 : ℕ → ℕ → ℕ → ℕ → ℝ;  u1 : ℕ → ℕ → ℕ → ℝ;  U Z W Y rho R : ℕ → ℕ → ℝ;  stride Lh : ℕ
  --> h0 : ℕ → ℕ → ℕ → ℝ;  zh1 zh2 : ℕ → ℕ → ℕ → ℕ;  h1 : ℕ → ℕ → ℕ → ℕ → ℝ;  h2 g2 : ℕ → ℕ → ℕ → ℕ → ℕ → ℝ
  --> g1 : ℕ → ℕ → ℕ → ℕ → ℝ;  moment edge : ℕ → ℕ → ℝ;  two : ℝ;  endH endH1 endZ endY flux : ℕ → ℕ → ℝ
  --> dot : ℕ → ℝ;  action supG supF sizeR tailR supH sizeMoment sizeH errorU errorV : ℝ
  obtain ⟨⟨hrule, hwide, hLh, hinv, hreach⟩, ⟨nuRes, nuEnds⟩, ends, ⟨e1, e2, e3, e4⟩, act, big⟩ :=
    (Ne.ite_eq_left_iff one_ne_zero).1 ok
  --> hrule : rule < Numerics.rules;  hwide : terms i + 4 ≤ wide
  --> hLh : terms i < stride * (radix 5 * (radix 0 * Lh))
  --> hinv : reach i / stride + radix 5 * (radix 0 * Lh) ≤ invSize;  hreach : reach i ≤ T
  --> nuRes : 4 * ∑ k ∈ range T, |∑ s ∈ range (2 * words), ode s k| ≤ nuTol i
  --> nuEnds : ∀ e < 2, |∑ s ∈ range (2 * words), (∑ k ∈ range T, N s k * edge e k - value (i + e) 6 s)| ≤ nuTol i ∧ |∑ s ∈ range (2 * words), (∑ k ∈ range T, N1 s k * edge e k - value (i + e) 7 s)| ≤ nuTol i
  --> ends : ∀ e < 2, ∑ s ∈ range words, (endH e s - value (i + e) 0 s) = 0 ∧ ∑ s ∈ range words, (endH1 e s - value (i + e) 1 s) = 0 ∧ ∑ s ∈ range words, ((∑ k ∈ range T, G s k * edge e k) / two - value (i + e) 2 s) = 0 ∧ 8 * |∑ s ∈ range (2 * words), (endZ e s - value (i + e) 3 s)| ≤ eps ∧ 8 * |∑ s ∈ range (2 * words), (endY e s - value (i + e) 4 s)| ≤ eps
  --> e1 : 2 * errorU ≤ eps;  e2 : 2 * errorV ≤ eps;  e3 : 2 * (errorU * supG + errorV * supF) ≤ eps ^ 2
  --> e4 : 16 * (sizeR + tailR) ≤ eps
  --> act : |action| + |4 * step i| * (q ^ words * (sizeMoment + 100 * sizeH) * sizeR + supH * tailR) ≤ eps ^ 2
  --> big : 0 < i ∨ 1 ≤ ∑ s ∈ range words, ∑ k ∈ range T, if k = 0 then F s k else min (F s k) 0
  clear ok
  have q0 := q_pos
  --> q0 : 0 < q
  have hT : T = terms i + nuTerms i + 16 := rfl
  have r0 := rules 0 (by decide); have r1 := rules 1 (by decide); have r2 := rules rule hrule; have r5 := rules 5 (by decide)
  --> r0 : Rule (radix 0) (points 0) (pw 0) (iw 0) (scale 0)
  --> r1 : Rule (radix 1) (points 1) (pw 1) (iw 1) (scale 1)
  --> r2 : Rule (radix rule) (points rule) (pw rule) (iw rule) (scale rule)
  --> r5 : Rule (radix 5) (points 5) (pw 5) (iw 5) (scale 5)
  have eU (s n) : U s n = mid words wide t0 a0 s n := by
    have A1 (a) : (a1 · · a) = tf (radix 0) (radix 0) (pw 0 a) a0 :=
      funext₂ fun s n => guarded (z := fun n => if a0 s n = 0 then 0 else 1) (fun n => (Ne.ite_eq_left_iff zero_ne_one).1) _ _
    have A2 (a b) : (a2 a · · b) = tf (radix 1) (radix 1) (pw 1 b) (a1 · · a) :=
      funext₂ fun s n => guarded (z := za1 s) (a := (a1 · · a)) (fun n h => if_pos h) _ _
    have A3 (a b c) : a3 a b c = tf (radix rule) (radix rule) (pw rule c) (a2 a · · b) :=
      funext₂ fun s n => guarded (z := za2 s) (a := (a2 a · · b)) (fun n h => if_pos h) _ _
    have T1 (a) : (t1 · · a) = tf (radix 0) (points 0) (iw 0 a) t0 :=
      funext₂ fun s n => guarded (z := fun n => if wide ≤ n + 1 ∧ n + 1 < wide + Numerics.nuSupport i s then 1 else if t0 s n = 0 then 0 else 1)
        (fun n h => by split_ifs at h; assumption) _ _
    have T2 (a b) : (t2 a · · b) = tf (radix 1) (points 1) (iw 1 b) (t1 · · a) :=
      funext₂ fun s n => guarded (z := zt1 s) (a := (t1 · · a)) (fun n h => if_pos h) _ _
    have T3 (a b c) : t3 a b c = tf (radix rule) (points rule) (iw rule c) (t2 a · · b) :=
      funext₂ fun s n => guarded (z := zt2 s) (a := (t2 a · · b)) (fun n h => if_pos h) _ _
    have U3 (a b c s n) : u3 a b c s n = 1 * mid words L (t3 a b c) (a3 a b c) s n := by
      rw [one_mul]
      --> ⊢ u3 a b c s n = mid words L (t3 a b c) (a3 a b c) s n
      refine sum_congr rfl fun r _ => ite_eq_right_iff.2 fun h => (sum_eq_zero fun j hj => ?_).symm
      --> r : ℕ;  x✝ : r ∈ range (min (s + 1) words);  h : zz s r n = 0;  j : ℕ;  hj : j ∈ range L
      --> ⊢ t3 a b c (s - r) (n + j) * a3 a b c r j = 0
      exact mul_eq_zero.2 ((mul_eq_zero.1 (sum_eq_zero_iff.1 h j hj)).imp (fun h => if_pos h) fun h => if_pos h)
    have U2 (a b s n) : u2 a b s n = _ := paired_eq r2.pos (n % radix rule) (u3 a b · s (n / radix rule))
    --> U2 : ∀ (a b s n : ℕ), u2 a b s n = ∑ p ∈ range (points rule), pw rule p (n % radix rule) * u3 a b p s (n / radix rule)
    have U1 (a s n) : u1 a s n = _ := paired_eq r1.pos (n % radix 1) (u2 a · s (n / radix 1))
    --> U1 : ∀ (a s n : ℕ), u1 a s n = ∑ p ∈ range (points 1), pw 1 p (n % radix 1) * u2 a p s (n / radix 1)
    rw [show U s n = paired 0 (n % radix 0) (u1 · s (n / radix 0)) / (scale 0 * (scale 1 * scale rule)) from rfl, paired_eq r0.pos]
    --> ⊢ (∑ p ∈ range (points 0), pw 0 p (n % radix 0) * u1 p s (n / radix 0)) / (scale 0 * (scale 1 * scale rule)) = mid words wide t0 a0 s n
    simp only [U1, U2, U3, A3, T3, r2.back, A2, T2, r1.back, A1, T1, r0.back, mul_one]
    --> ⊢ scale 0 * (scale 1 * scale rule) * mid words (radix 0 * (radix 1 * (radix rule * L))) t0 a0 s n / (scale 0 * (scale 1 * scale rule)) = mid words wide t0 a0 s n
    exact mul_div_cancel_left₀ _ (mul_ne_zero r0.ne (mul_ne_zero r1.ne r2.ne))
  have em (s k) : moment s k = mid words (radix 5 * (radix 0 * Lh)) inv (h0 (k % stride)) s (k / stride) := by
    have G2 (p a b s n) : g2 p a b s n = 1 * mid words Lh (tf (radix 0) (points 0) (iw 0 b) (tf (radix 5) (points 5) (iw 5 a) inv))
        (h2 p a b) s n := by
      rw [one_mul]; /-> ⊢ g2 p a b s n = … -/ exact sum_congr rfl fun r _ => sum_range_reflect (fun j => Numerics.inv2 a b (s - r) (n + j) * h2 p a b r j) Lh
    have A1 (p a) : (h1 p · · a) = tf (radix 5) (radix 5) (pw 5 a) (h0 p) :=
      funext₂ fun s n => guarded (z := fun n => if h0 p s n = 0 then 0 else 1) (fun n => (Ne.ite_eq_left_iff zero_ne_one).1) _ _
    have A2 (p a b) : h2 p a b = tf (radix 0) (radix 0) (pw 0 b) (h1 p · · a) :=
      funext₂ fun s n => guarded (z := zh1 p s) (a := (h1 p · · a)) (fun n h => if_pos h) _ _
    have G1 (p a s n) : g1 p a s n = _ := paired_eq r0.pos (n % radix 0) (g2 p a · s (n / radix 0))
    --> G1 : ∀ (p a s n : ℕ), g1 p a s n = ∑ p_1 ∈ range (points 0), pw 0 p_1 (n % radix 0) * g2 p a p_1 s (n / radix 0)
    rw [show moment s k = paired 5 (k / stride % radix 5) (g1 (k % stride) · s (k / stride / radix 5)) / (scale 5 * scale 0) from rfl,
      paired_eq r5.pos]
    --> ⊢ (∑ p ∈ range (points 5), pw 5 p (k / stride % radix 5) * g1 (k % stride) p s (k / stride / radix 5)) / (scale 5 * scale 0) = …
    simp only [G1, G2, A2, r0.back, A1, r5.back, mul_one]
    --> ⊢ scale 5 * scale 0 * … / (scale 5 * scale 0) = mid words (radix 5 * (radix 0 * Lh)) inv (h0 (k % stride)) s (k / stride)
    exact mul_div_cancel_left₀ _ (mul_ne_zero r5.ne r0.ne)
  have sN : Supp (nuTerms i) N := fun s k h => if_neg (not_lt.2 h)
  have sH : Supp (terms i) H := fun s k h => if_neg (not_lt.2 h)
  have sH1 : Supp _ H1 := sH.op (par i 0)
  --> sH1 : Supp (terms i + 2) H1
  have sG : Supp _ G := sH1.op (par i 1)
  --> sG : Supp (terms i + 2 + 2) G
  have sK : Supp _ K1 := sH.op (par i 2)
  --> sK : Supp (terms i + 2) K1
  have sF : Supp _ F := sK.op (par i 3)
  --> sF : Supp (terms i + 2 + 2) F
  have sV : Supp (terms i + nuTerms i + 4) V := fun s k h => sum_eq_zero fun r _ => by rw [sF r k (by omega), mul_zero]
  have sU : Supp (terms i + nuTerms i + 4) U := fun s k h => (eU s k).trans <| sum_eq_zero fun r _ => sum_eq_zero fun j hj =>
    mul_eq_zero.2 ((show nuTerms i ≤ k + j + 1 - wide ∨ terms i + 2 + 2 ≤ wide - 1 - j by rw [mem_range] at hj; omega).imp
      (fun h => ite_eq_right_iff.2 fun _ => sN _ _ h) fun h => ite_eq_right_iff.2 fun _ => sG _ _ h)
  have sZ : Supp (terms i + nuTerms i + 4) Z := fun s k h => sub_eq_zero.2 ((sU _ _ (by omega)).trans (sV _ _ (by omega)).symm)
  have sW : Supp _ W := sV.op (par i 4)
  --> sW : Supp (terms i + nuTerms i + 4 + 2) W
  have sY : Supp (terms i + nuTerms i + 4 + 2) Y := fun s k h =>
    sub_eq_zero.2 ((sZ.op (par i 5) s k h).trans (by rw [sW s k h, mul_zero]))
  obtain ⟨at1, nuErr⟩ := nu_step (T := T) g at0 sN (by omega) nuRes nuEnds
  --> at1 : NuAt (i + 1)
  --> nuErr : ∀ s ∈ Set.Icc (node i) (node (i + 1)), |nu s - eval (τ s) (poly T (2 * words) N)| ≤ 60000000000000 * ∑ j ∈ range (i + 1), nuTol j
  have pH (e) : ∑ s ∈ range words, endH e s = two ^ 3 * (poly T words H).eval (edgeAt i e) := by rw [poly_eval, mul_sum]; /-> ⊢ ∑ s ∈ range words, endH e s = ∑ i_1 ∈ range words, two ^ 3 * ev1 T (H i_1) (edgeAt i e) -/ rfl
  have pH1 (e) : ∑ s ∈ range words, endH1 e s = two * (poly T words H1).eval (edgeAt i e) := by rw [poly_eval, mul_sum]; /-> ⊢ ∑ s ∈ range words, endH1 e s = ∑ i_1 ∈ range words, two * ev1 T (H1 i_1) (edgeAt i e) -/ rfl
  have pG (e) : ∑ s ∈ range words, (∑ k ∈ range T, G s k * edge e k) / two = (poly T words G).eval (edgeAt i e) / two := by
    rw [poly_eval, ← sum_div]; /-> ⊢ (∑ i ∈ range words, ∑ k ∈ range T, G i k * edge e k) / two = (∑ s ∈ range words, ev1 T (G s) (edgeAt i e)) / two -/ rfl
  have pZ (e) : ∑ s ∈ range (2 * words), endZ e s = (poly T (2 * words) Z).eval (edgeAt i e) / two := by rw [poly_eval, sum_div]; /-> ⊢ ∑ s ∈ range (2 * words), endZ e s = ∑ i_1 ∈ range (2 * words), ev1 T (Z i_1) (edgeAt i e) / two -/ rfl
  have pY (e) : ∑ s ∈ range (2 * words), endY e s = (poly T (2 * words) Y).eval (edgeAt i e) / two := by rw [poly_eval, sum_div]; /-> ⊢ ∑ s ∈ range (2 * words), endY e s = ∑ i_1 ∈ range (2 * words), ev1 T (Y i_1) (edgeAt i e) / two -/ rfl
  refine ⟨at1, g.piece (H := poly T words H) (H1 := poly T words H1) (G := poly T words G) (F := poly T words F)
    (V := poly T (2 * words) V) (Z := poly T (2 * words) Z) (Y := poly T (2 * words) Y) (R := poly T words R)
    ⟨sH.poly_op _ _ (by omega), sH1.poly_op _ _ (by omega), ?_, ?_, ?_, fun s hs => ?_, ?_, ?_, fun h z hz => ?_⟩⟩
  --> ⊢ poly T words F = opP (par i 3) (opP (par i 2) (poly T words H))
  · rw [← sH.poly_op _ _ (by omega)]; /-> ⊢ poly T words F = opP (par i 3) (poly T words (op (par i 2) H)) -/ exact sK.poly_op _ _ (by omega)
  --> ⊢ poly T (2 * words) Y = opP (par i 5) (poly T (2 * words) Z) - C 2 * opP (par i 4) (poly T (2 * words) V)
  · rw [← sZ.poly_op _ _ (by omega), ← sV.poly_op _ _ (by omega)]; /-> ⊢ poly T (2 * words) Y = poly T (2 * words) (op (par i 5) Z) - C 2 * poly T (2 * words) (op (par i 4) V) -/ exact poly_sub ..
  --> ⊢ poly T words R = opP (par i 6) (poly T (2 * words) Y) - opP (par i 7) (opP (par i 4) (poly T (2 * words) V))
  · rw [← sY.poly_op _ _ (by omega), ← sV.poly_op _ _ (by omega), ← (sV.op _).poly_op _ _ (by omega)]
    --> ⊢ poly T words R = poly T (2 * words) (op (par i 6) Y) - poly T (2 * words) (op (par i 7) (op (par i 4) V))
    simp only [poly, ← sum_sub_distrib, ← map_sub]
    --> ⊢ ∑ k ∈ range T, (monomial k) (∑ s ∈ range words, R s k) = ∑ x ∈ range T, (monomial x) (∑ x_1 ∈ range (2 * words), (op (par i 6) Y x_1 x - op (par i 7) (op (par i 4) V) x_1 x))
    refine sum_congr rfl fun k _ => congrArg _ ?_
    --> k : ℕ;  x✝ : k ∈ range T
    --> ⊢ ∑ s ∈ range words, R s k = ∑ x ∈ range (2 * words), (op (par i 6) Y x k - op (par i 7) (op (par i 4) V) x k)
    change _ = ∑ s ∈ range (2 * words), rho s k
    --> ⊢ ∑ s ∈ range words, R s k = ∑ s ∈ range (2 * words), rho s k
    rw [two_mul, sum_range_add]; simp only [R]; /-> ⊢ ∑ x ∈ range words, ((if x = 0 then ∑ r ∈ range words, rho r k else 0) + rho (words + x) k) = ∑ r ∈ range words, rho r k + ∑ x ∈ range words, rho (words + x) k -/ rw [sum_add_distrib, sum_ite_eq', if_pos (by decide)]
  --> s : ℝ;  hs : s ∈ Set.Icc (node i) (node (i + 1))
  --> ⊢ ∃ D D', D' = Numerics.lam * eval (τ s) (poly T words F) - eval (τ s) (poly T (2 * words) V) ∧ D = nu s * eval (τ s) (poly T words G) - eval (τ s) (poly T (2 * words) V) - τ s ^ (1 - i) * eval (τ s) (poly T (2 * words) Z) ∧ 2 * |D| ≤ eps ∧ 2 * |D'| ≤ eps ∧ 2 * |D * eval (τ s) (poly T words G) - D' * eval (τ s) (poly T words F)| ≤ eps ^ 2 ∧ 16 * |eval (τ s) (poly T words R)| ≤ eps
  · have hz := g.mem s hs
    --> hz : |τ s| ≤ 1
    have bN := nuErr s hs
    --> bN : |nu s - eval (τ s) (poly T (2 * words) N)| ≤ 60000000000000 * ∑ j ∈ range (i + 1), nuTol j
    generalize τ s = z at hz bN ⊢
    --> z : ℝ;  hz : |z| ≤ 1
    --> bN : |nu s - eval z (poly T (2 * words) N)| ≤ 60000000000000 * ∑ j ∈ range (i + 1), nuTol j
    --> ⊢ ∃ D D', D' = Numerics.lam * eval z (poly T words F) - eval z (poly T (2 * words) V) ∧ D = nu s * eval z (poly T words G) - eval z (poly T (2 * words) V) - z ^ (1 - i) * eval z (poly T (2 * words) Z) ∧ 2 * |D| ≤ eps ∧ 2 * |D'| ≤ eps ∧ 2 * |D * eval z (poly T words G) - D' * eval z (poly T words F)| ≤ eps ^ 2 ∧ 16 * |eval z (poly T words R)| ≤ eps
    have bG : _ ≤ supG := poly_le T words G hz
    --> bG : |eval z (poly T words G)| ≤ supG
    have bF : _ ≤ supF := poly_le T words F hz
    --> bF : |eval z (poly T words F)| ≤ supF
    have bV : |Numerics.lam * (poly T words F).eval z - (poly T (2 * words) V).eval z| ≤ errorV :=
      product_le hz (fun _ => le_rfl) fun s => (ev1_sum ..).trans (by simp only [ev1, mul_sum, mul_assoc])
    have bU := product_le (T := T) (S := 2 * words) (m := words) (G := G) (U := U) hz (fun s => ev1_le T (N s) hz) fun s => by
      --> hs : s✝ ∈ Set.Icc (node i) (node (i + 1))
      --> bN : |nu s✝ - eval z (poly T (2 * words) N)| ≤ 60000000000000 * ∑ j ∈ range (i + 1), nuTol j;  s : ℕ
      --> ⊢ ev1 T (U s) z = ∑ r ∈ range (min (s + 1) words), ev1 T (N (s - r)) z * ev1 T (G r) z
      rw [funext (eU s)]
      --> ⊢ ev1 T (mid words wide t0 a0 s) z = ∑ r ∈ range (min (s + 1) words), ev1 T (N (s - r)) z * ev1 T (G r) z
      exact (ev1_sum ..).trans (sum_congr rfl fun r _ => ev1_mul (sN _) (sG r) (by omega) hwide z)
    --> bU : |(∑ s ∈ range (2 * words), ev1 T (N s) z) * eval z (poly T words G) - eval z (poly T (2 * words) U)| ≤ (q ^ (2 * words) * ∑ s ∈ range (2 * words), (∑ k ∈ range T, |N s k|) / q ^ s) * wn q T words G
    rw [← poly_eval] at bU
    --> bU : |eval z (poly T (2 * words) N) * eval z (poly T words G) - eval z (poly T (2 * words) U)| ≤ …
    have eZ : z ^ (1 - i) * (poly T (2 * words) Z).eval z = (poly T (2 * words) U).eval z - (poly T (2 * words) V).eval z -
        if i = 0 then ∑ s ∈ range (2 * words), (U s 0 - V s 0) else 0 := by
      simp only [poly_eval, Z]; split_ifs with h
      --> h : i = 0
      --> ⊢ z ^ (1 - i) * ∑ s ∈ range (2 * words), ev1 T (fun k => U s (k + (1 - i)) - V s (k + (1 - i))) z = ∑ s ∈ range (2 * words), ev1 T (U s) z - ∑ s ∈ range (2 * words), ev1 T (V s) z - …
      · simp only [show 1 - i = 1 by omega, mul_sum, ← sum_sub_distrib, ev1]
        --> ⊢ ∑ x ∈ range (2 * words), ∑ i ∈ range T, z ^ 1 * ((U x (i + 1) - V x (i + 1)) * z ^ i) = ∑ x ∈ range (2 * words), (∑ x_1 ∈ range T, (U x x_1 * z ^ x_1 - V x x_1 * z ^ x_1) - (U x 0 - V x 0))
        refine sum_congr rfl fun s _ => Eq.symm ?_
        --> hs : s✝ ∈ Set.Icc (node i) (node (i + 1))
        --> bN : |nu s✝ - eval z (poly T (2 * words) N)| ≤ 60000000000000 * ∑ j ∈ range (i + 1), nuTol j;  s : ℕ
        --> x✝ : s ∈ range (2 * words)
        --> ⊢ ∑ x ∈ range T, (U s x * z ^ x - V s x * z ^ x) - (U s 0 - V s 0) = ∑ i ∈ range T, z ^ 1 * ((U s (i + 1) - V s (i + 1)) * z ^ i)
        rw [← sum_cut T.le_succ fun k hk => by rw [sU s k (by omega), sV s k (by omega), sub_self], sum_range_succ']
        --> ⊢ ∑ k ∈ range T, (U s (k + 1) * z ^ (k + 1) - V s (k + 1) * z ^ (k + 1)) + (U s 0 * z ^ 0 - V s 0 * z ^ 0) - (U s 0 - V s 0) = …
        simp only [pow_zero, mul_one, add_sub_cancel_right]; /-> ⊢ ∑ k ∈ range T, (U s (k + 1) * z ^ (k + 1) - V s (k + 1) * z ^ (k + 1)) = ∑ i ∈ range T, z ^ 1 * ((U s (i + 1) - V s (i + 1)) * z ^ i) -/ exact sum_congr rfl fun _ _ => by ring
      --> h : ¬i = 0
      --> ⊢ z ^ (1 - i) * ∑ s ∈ range (2 * words), ev1 T (fun k => U s (k + (1 - i)) - V s (k + (1 - i))) z = ∑ s ∈ range (2 * words), ev1 T (U s) z - ∑ s ∈ range (2 * words), ev1 T (V s) z - 0
      · simp only [show 1 - i = 0 by omega, add_zero, pow_zero, one_mul, sub_zero, ev1, sub_mul, sum_sub_distrib]
    have bD : |nu s * (poly T words G).eval z - (poly T (2 * words) V).eval z - z ^ (1 - i) * (poly T (2 * words) Z).eval z| ≤ errorU := by
      refine le_of_eq_of_le (congrArg abs ?_) ((abs_add_three _ _ _).trans (add_le_add_three
        ((abs_mul _ _).trans_le (mul_le_mul bN bG (abs_nonneg _) ((abs_nonneg _).trans bN))) bU le_rfl))
      --> ⊢ … = (nu s - eval z (poly T (2 * words) N)) * eval z (poly T words G) + (eval z (poly T (2 * words) N) * eval z (poly T words G) - eval z (poly T (2 * words) U)) + if i = 0 then ∑ s ∈ range (2 * words), (U s 0 - V s 0) else 0
      rw [eZ]; /-> ⊢ … - (eval z (poly T (2 * words) U) - eval z (poly T (2 * words) V) - …) = (nu s - eval z (poly T (2 * words) N)) * eval z (poly T words G) + (eval z (poly T (2 * words) N) * eval z (poly T words G) - eval z (poly T (2 * words) U)) + if i = 0 then ∑ s ∈ range (2 * words), (U s 0 - V s 0) else 0 -/ ring
    refine ⟨_, _, rfl, rfl, by grw [bD, e1], by grw [bV, e2], ?_, le_trans ?_ e4⟩
    --> ⊢ 2 * |(… - …) * eval z (poly T words G) - (Numerics.lam * eval z (poly T words F) - eval z (poly T (2 * words) V)) * eval z (poly T words F)| ≤ eps ^ 2
    · have := (abs_nonneg _).trans bD; have := (abs_nonneg _).trans bV
      --> this✝ : 0 ≤ errorU;  this : 0 ≤ errorV
      grw [abs_sub, abs_mul, abs_mul, bD, bV, bG, bF, e3]
    --> ⊢ 16 * |eval z (poly T words R)| ≤ 16 * (sizeR + tailR)
    · grw [poly_le _ _ _ hz]
      --> ⊢ 16 * ∑ s ∈ range words, ∑ k ∈ range T, |R s k| ≤ 16 * (sizeR + tailR)
      refine mul_le_mul_of_nonneg_left ((sum_le_sum fun s _ => ?_).trans_eq sum_add_distrib) (by norm_num)
      --> hs : s✝ ∈ Set.Icc (node i) (node (i + 1))
      --> bN : |nu s✝ - eval z (poly T (2 * words) N)| ≤ 60000000000000 * ∑ j ∈ range (i + 1), nuTol j
      --> bD : |nu s✝ * eval z (poly T words G) - eval z (poly T (2 * words) V) - …| ≤ errorU;  s : ℕ
      --> x✝ : s ∈ range words
      --> ⊢ ∑ k ∈ range T, |R s k| ≤ (∑ k ∈ range (reach i), |R s k|) / q ^ s + ∑ k ∈ range (T - reach i), |R s (reach i + k)|
      rw [← sum_range_add_sum_Ico _ hreach, sum_Ico_eq_sum_range]
      --> ⊢ ∑ k ∈ range (reach i), |R s k| + … ≤ (∑ k ∈ range (reach i), |R s k|) / q ^ s + ∑ k ∈ range (T - reach i), |R s (reach i + k)|
      exact add_le_add (le_div_self (sum_nonneg fun _ _ => abs_nonneg _) (pow_pos q0 _) (pow_le_one₀ q0.le q_le)) le_rfl
  --> ⊢ ∀ (s : ℝ) (v : Jn), s = node i ∧ v = vals i ∨ s = node (i + 1) ∧ v = vals (i + 1) → ↑(1 + (1 - i)) ^ 3 * eval (τ s) (poly T words H) = v.h ∧ ↑(1 + (1 - i)) * eval (τ s) (poly T words H1) = v.h1 ∧ eval (τ s) (poly T words G) / ↑(1 + (1 - i)) = v.g ∧ 8 * |eval (τ s) (poly T (2 * words) Z) / ↑(1 + (1 - i)) - v.Z| ≤ eps ∧ 8 * |eval (τ s) (poly T (2 * words) Y) / ↑(1 + (1 - i)) - v.Y| ≤ eps
  · simp only [sum_sub_distrib, pH, pH1, pG, pZ, pY, sub_eq_zero] at ends
    rintro s v (⟨rfl, rfl⟩ | ⟨rfl, rfl⟩)
    --> ⊢ ↑(1 + (1 - i)) ^ 3 * eval (τ (node i)) (poly T words H) = (vals i).h ∧ ↑(1 + (1 - i)) * eval (τ (node i)) (poly T words H1) = (vals i).h1 ∧ eval (τ (node i)) (poly T words G) / ↑(1 + (1 - i)) = (vals i).g ∧ 8 * |eval (τ (node i)) (poly T (2 * words) Z) / ↑(1 + (1 - i)) - (vals i).Z| ≤ eps ∧ 8 * |eval (τ (node i)) (poly T (2 * words) Y) / ↑(1 + (1 - i)) - (vals i).Y| ≤ eps
    · rw [← (edge_eq g).1]; /-> ⊢ ↑(1 + (1 - i)) ^ 3 * eval (edgeAt i 0) (poly T words H) = (vals i).h ∧ ↑(1 + (1 - i)) * eval (edgeAt i 0) (poly T words H1) = (vals i).h1 ∧ eval (edgeAt i 0) (poly T words G) / ↑(1 + (1 - i)) = (vals i).g ∧ 8 * |eval (edgeAt i 0) (poly T (2 * words) Z) / ↑(1 + (1 - i)) - (vals i).Z| ≤ eps ∧ 8 * |eval (edgeAt i 0) (poly T (2 * words) Y) / ↑(1 + (1 - i)) - (vals i).Y| ≤ eps -/ exact ends 0 (by omega)
    · rw [← (edge_eq g).2]; /-> ⊢ ↑(1 + (1 - i)) ^ 3 * eval (edgeAt i 1) (poly T words H) = (vals (i + 1)).h ∧ ↑(1 + (1 - i)) * eval (edgeAt i 1) (poly T words H1) = (vals (i + 1)).h1 ∧ eval (edgeAt i 1) (poly T words G) / ↑(1 + (1 - i)) = (vals (i + 1)).g ∧ 8 * |eval (edgeAt i 1) (poly T (2 * words) Z) / ↑(1 + (1 - i)) - (vals (i + 1)).Z| ≤ eps ∧ 8 * |eval (edgeAt i 1) (poly T (2 * words) Y) / ↑(1 + (1 - i)) - (vals (i + 1)).Y| ≤ eps -/ exact ends 1 (by omega)
  · refine ⟨T, _, _, _, poly_eval' _ _ _, poly_eval' _ _ _, fun _ => rfl, le_trans ?_ act⟩
    have I := integral_le good (st := 2 - (1 - i)) (T := T) (R := R) (h := h0) (by omega) sH (by omega) hLh hinv hreach (fun _ _ _ => rfl) em
    refine le_of_eq_of_le (congrArg abs ?_) ((abs_add_le _ _).trans (add_le_add le_rfl
      ((abs_mul _ _).trans_le (mul_le_mul_of_nonneg_left I (abs_nonneg _)))))
    have d : ∑ s ∈ range (3 * words), (if words ≤ s ∧ s < 2 * words then 4 * step i * dot (s - words) else 0) =
        4 * step i * ∑ s ∈ range words, dot s := by
      rw [← sum_filter, show filter _ (range (3 * words)) = Ico words (words + words) by
        ext; simp only [mem_filter, mem_range, mem_Ico]; omega, sum_Ico_eq_sum_range, mul_sum]
      --> ⊢ ∑ k ∈ range (words + words - words), 4 * step i * dot (words + k - words) = ∑ i_1 ∈ range words, 4 * step i * dot i_1
      simp only [Nat.add_sub_cancel_left]
    have t : two ≠ 0 := Nat.cast_ne_zero.2 (by omega)
    simp only [action, sum_add_distrib, d]
    simp only [flux, sum_sub_distrib, ← mul_sum, flux_eq, pH, pH1, pZ, pY, edge_eq g, add_zero, vals, tot, dot]
    rw [show ((1 + (1 - i) : ℕ) : ℝ) = two from rfl]
    have k (a b c d : ℝ) : a / two * (two * b) - c / two * (two ^ 3 * d) = a * b - two ^ 2 * c * d := by field_simp
    rw [k, k]; ring
  --> h : 1 - i = 1;  z : ℝ;  hz : z ∈ Set.Icc 0 1  ⊢ 1 ≤ eval z (poly T words F)
  · rw [poly_eval]
    --> ⊢ 1 ≤ ∑ s ∈ range words, ev1 T (F s) z
    refine (big.resolve_left (by omega)).trans (sum_le_sum fun s _ => sum_le_sum fun k _ => ?_)
    --> s : ℕ;  x✝¹ : s ∈ range words;  k : ℕ;  x✝ : k ∈ range T
    --> ⊢ (if k = 0 then F s k else min (F s k) 0) ≤ F s k * z ^ k
    split_ifs with h
    --> h : k = 0  ⊢ F s k ≤ F s k * z ^ k
    · rw [h, pow_zero, mul_one]
    --> h : ¬k = 0  ⊢ min (F s k) 0 ≤ F s k * z ^ k
    · exact (le_mul_of_le_one_right (min_le_right _ _) (pow_le_one₀ hz.1 hz.2)).trans
        (mul_le_mul_of_nonneg_right (min_le_left _ _) (pow_nonneg hz.1 _))

/-- The last step, in exact rational arithmetic: the collision frequency at rest is `√(8 / π)`. -/
def lastCheck (D n : ℕ) (ds : List ℕ) (lo hi : ℚ) : Bool :=
  let q : ℚ := 1 / (2 ^ Numerics.wordBits : ℕ)
  let lam : ℚ := ((List.range (2 * words)).map fun s => (ds.getD s 0 : ℕ) * q ^ (s + 1)).sum
  let η : ℚ := 100000 * (100 * pieces * (q ^ words * (2 ^ Numerics.slack : ℕ))) ^ 2
  (n ≤ 5 ^ (4 * 2 ^ D + 1) ∧ n ≤ 239 ^ (4 * 2 ^ (D - 1) + 1)) ∧ 0 < n ∧ 0 ≤ hi ∧
    lo ^ 2 * (piSum D n + 32 * 2 ^ D) ≤ 8 * (lam - η) ^ 2 * n ∧ 8 * (lam + η) ^ 2 * n ≤ hi ^ 2 * (piSum D n - 32 * 2 ^ D)

theorem bounds (F : Facts) (D n : ℕ) (ds : List ℕ) {a b c d : ℕ} (hd : ∀ s < 16, Numerics.lamDigit s = (ds.getD s 0 : ℕ))
    (last : lastCheck D n ds (a / (10 ^ b : ℕ)) (c / (10 ^ d : ℕ)) = true) :
    Claim (OfScientific.ofScientific a true b) ∧ ¬Claim (OfScientific.ofScientific c true d) := by
  have sec := sectors F
  --> sec : ∀ (l : ℕ), Sector (hardness / 2) Numerics.rate l (Numerics.first l)
  obtain ⟨-, toom, recip, ⟨K0, n0, n1, s0, geo⟩, ⟨vK, v5, v7⟩, ⟨l0, l1, small⟩, ok, -⟩ := F
  --> toom : ∀ t < Numerics.rules, 0 < radix t ∧ 0 < scale t ∧ ∀ e < points t, ∀ j < points t, ∑ a ∈ range (points t), iw t a e * pw t a j = if e = j then scale t else 0
  --> recip : ∀ n < invSize, |(∑ s ∈ range words, ((if s = 0 then 1 else 0) - (2 * ↑n + 1) * inv s n)) / (2 * ↑n + 1)| ≤ q ^ words ∧ ∑ s ∈ range words, |inv s n| / q ^ s ≤ 99
  --> K0 : 0 < pieces;  n0 : node 0 = 0;  n1 : 2 * node 1 = 1;  s0 : step 0 = 1
  --> geo : ∀ i < pieces, i = 0 ∨ 0 < step i ∧ step i ≤ 20 ∧ 1 ≤ 2 * node i ∧ node (i + 1) ≤ 250 ∧ node i = step i * (Numerics.kappa i - 1) ∧ node (i + 1) = step i * (Numerics.kappa i + 1)
  --> vK : ∀ c < 6, ∀ s < 3 * words, value pieces c s = 0;  v5 : ∑ s ∈ range (3 * words), value 0 5 s = 0
  --> v7 : ∑ s ∈ range (2 * words), value 0 7 s = 1;  l0 : 0.67 ≤ Numerics.lam;  l1 : Numerics.lam ≤ 0.675
  --> small : (100 * ↑pieces * eps) ^ 2 ≤ 1e-8
  --> ok : ∀ a < pieces / 16 + 1, ∀ b < 4, ∀ c < 4, 4 * (4 * a + b) + c ≥ pieces ∨ Numerics.piece (4 * (4 * a + b) + c) = 1
  have rules (t) (ht : t < Numerics.rules) : Rule (radix t) (points t) (pw t) (iw t) (scale t) :=
    ⟨(toom t ht).1, rfl, (toom t ht).2.1.ne', fun _ _ _ => pow_add .., (toom t ht).2.2⟩
  have good : InvGood := fun n hn => by
    --> last : lastCheck D n✝ ds (↑a / ↑(10 ^ b)) (↑c / ↑(10 ^ d)) = true;  hn : n < invSize
    --> ⊢ |1 / (2 * ↑n + 1) - ∑ s ∈ range words, inv s n| ≤ q ^ words ∧ ∑ s ∈ range words, |inv s n| / q ^ s ≤ 99
    have := recip n hn
    --> this : |(∑ s ∈ range words, ((if s = 0 then 1 else 0) - (2 * ↑n + 1) * inv s n)) / (2 * ↑n + 1)| ≤ q ^ words ∧ ∑ s ∈ range words, |inv s n| / q ^ s ≤ 99
    rwa [sum_sub_distrib, sum_ite_eq', if_pos (by decide), ← mul_sum, sub_div, mul_div_cancel_left₀ _ (by positivity)] at this
  have each (i) (hi : i < pieces) (at0 : NuAt i) := piece_good rules good (Exists.choose_spec (p := GeoAt i) (by
    --> i : ℕ;  hi : i < pieces;  at0 : NuAt i  ⊢ ∃ a, GeoAt i a
    by_cases h : i = 0
    --> h : i = 0
    · subst h; unfold GeoAt; rw [n0, s0, show node (0 + 1) = 1 / 2 by linarith]; /-> hi : 0 < pieces;  at0 : NuAt 0  ⊢ ∃ a, Geo (par 0) 0 (1 / 2) 1 (1 - 0) a -/ exact ⟨_, geo_first⟩
    --> h : ¬i = 0
    · obtain ⟨a, b, c, d, e, f⟩ := (geo i hi).resolve_left h
      --> last : lastCheck D n ds (↑a✝ / ↑(10 ^ b✝)) (↑c✝ / ↑(10 ^ d✝)) = true;  a : 0 < step i
      --> b : step i ≤ 20;  c : 1 ≤ 2 * node i;  d : node (i + 1) ≤ 250
      --> e : node i = step i * (Numerics.kappa i - 1);  f : node (i + 1) = step i * (Numerics.kappa i + 1)
      unfold GeoAt; rw [show 1 - i = 0 by omega]; exact geo_other h a b c d e f)) at0 (by
    --> i : ℕ;  hi : i < pieces;  at0 : NuAt i  ⊢ Numerics.piece i = 1
    have := ok (i / 16) (by omega) (i / 4 % 4) (by omega) (i % 4) (by omega)
    --> this : 4 * (4 * (i / 16) + i / 4 % 4) + i % 4 ≥ pieces ∨ Numerics.piece (4 * (4 * (i / 16) + i / 4 % 4) + i % 4) = 1
    rw [show 4 * (4 * (i / 16) + i / 4 % 4) + i % 4 = i by omega] at this
    --> this : i ≥ pieces ∨ Numerics.piece i = 1
    exact this.resolve_left (by omega))
  --> each : ∀ i < pieces, NuAt i → NuAt (i + 1) ∧ ∃ h h1 g Z Y P, Piece Numerics.lam eps (node i) (node (i + 1)) (JJ (node i) (vals i)) (JJ (node (i + 1)) (vals (i + 1))) h h1 g Z Y P
  have all (i) (hi : i ≤ pieces) : NuAt i := by
    induction i with
    --> hi : 0 ≤ pieces  ⊢ NuAt 0
    | zero => simp [NuAt, NuInv, n0, tot, v7]
    --> ih : i ≤ pieces → NuAt i;  hi : i + 1 ≤ pieces  ⊢ NuAt (i + 1)
    | succ i ih => exact (each i hi (ih (by omega))).1
  rw [hard1] at sec
  --> sec : ∀ (l : ℕ), Sector (1 / 2) Numerics.rate l (Numerics.first l)
  have q0 := q_pos
  --> q0 : 0 < q
  obtain ⟨lo, hi⟩ := of_pieces l0 l1 (ε := eps) (by unfold eps; positivity) K0 (small.trans (by norm_num)) (sec 0) node
    (fun i => JJ (node i) (vals i)) n0 (by simp [JJ, n0, vals, tot, v5]) (by
      --> ⊢ JJ (node pieces) (vals pieces) = { h := 0, h1 := 0, g := 0, Z := 0, Y := 0, C := 0 }
      have z (c S) (hc : c < 6) (hS : S ≤ 3 * words) : tot pieces c S = 0 :=
        sum_eq_zero fun s hs => vK c hc s (by rw [mem_range] at hs; /-> last : lastCheck D n ds (↑a / ↑(10 ^ b)) (↑c✝ / ↑(10 ^ d)) = true;  S : ℕ;  hc : c < 6;  hS : S ≤ 3 * words;  s : ℕ;  hs : s < S  ⊢ s < 3 * words -/ omega)
      simp (disch := omega) [JJ, vals, z]) fun i hi => (each i hi (all i hi.le)).2
  --> lo : Sector (1 / 2) ((Numerics.lam - 1e5 * (100 * ↑pieces * eps) ^ 2) / √2) 0 2
  --> hi : ¬Sector (1 / 2) ((Numerics.lam + 1e5 * (100 * ↑pieces * eps) ^ 2) / √2) 0 2
  have sci (a b : ℕ) : (OfScientific.ofScientific a true b : ℝ) = ((a / (10 ^ b : ℕ) : ℚ) : ℝ) := by
    rw [← Rat.cast_ofScientific, ← Rat.ofScientific_eq_ofScientific, Rat.ofScientific_true_def, Rat.mkRat_eq_div]; simp; /-> ⊢ ↑(OfNat.ofNat a) / 10 ^ OfNat.ofNat b = ↑a / 10 ^ b -/ rfl
  rw [sci, sci]
  --> ⊢ Claim ↑(↑a / ↑(10 ^ b)) ∧ ¬Claim ↑(↑c / ↑(10 ^ d))
  generalize (a / (10 ^ b : ℕ) : ℚ) = x at last ⊢
  --> x : ℚ;  last : lastCheck D n ds x (↑c / ↑(10 ^ d)) = true  ⊢ Claim ↑x ∧ ¬Claim ↑(↑c / ↑(10 ^ d))
  generalize (c / (10 ^ d : ℕ) : ℚ) = y at last ⊢
  --> y : ℚ;  last : lastCheck D n ds x y = true  ⊢ Claim ↑x ∧ ¬Claim ↑y
  have elam : Numerics.lam = (((List.range (2 * words)).map fun s =>
      (ds.getD s 0 : ℕ) * (1 / (2 ^ Numerics.wordBits : ℕ) : ℚ) ^ (s + 1)).sum : ℚ) := by
    rw [show ∀ (n) (f : ℕ → ℚ), ((List.range n).map f).sum = ∑ s ∈ range n, f s from fun _ _ => rfl]
    --> ⊢ Numerics.lam = ↑(∑ s ∈ range (2 * words), ↑(ds.getD s 0) * (1 / ↑(2 ^ Numerics.wordBits)) ^ (s + 1))
    push_cast; /-> ⊢ Numerics.lam = ∑ x ∈ range (2 * words), ↑(ds.getD x 0) * (1 / 2 ^ Numerics.wordBits) ^ (x + 1) -/ exact sum_congr rfl fun s hs => by rw [← hd s (mem_range.1 hs)]; /-> s : ℕ;  hs : s ∈ range (2 * words)  ⊢ lamWord s = Numerics.lamDigit s * (1 / 2 ^ Numerics.wordBits) ^ (s + 1) -/ rfl
  obtain ⟨big, npos, y0, c1, c2⟩ := of_decide_eq_true last
  --> big : n ≤ 5 ^ (4 * 2 ^ D + 1) ∧ n ≤ 239 ^ (4 * 2 ^ (D - 1) + 1);  npos : 0 < n;  y0 : 0 ≤ y
  --> c1 : x ^ 2 * (piSum D n + 32 * 2 ^ D) ≤ 8 * ((List.map (fun s => ↑(ds.getD s 0) * (1 / ↑(2 ^ Numerics.wordBits)) ^ (s + 1)) (List.range (2 * words))).sum - 100000 * (100 * ↑pieces * ((1 / ↑(2 ^ Numerics.wordBits)) ^ words * ↑(2 ^ Numerics.slack))) ^ 2) ^ 2 * ↑n
  --> c2 : 8 * ((List.map (fun s => ↑(ds.getD s 0) * (1 / ↑(2 ^ Numerics.wordBits)) ^ (s + 1)) (List.range (2 * words))).sum + 100000 * (100 * ↑pieces * ((1 / ↑(2 ^ Numerics.wordBits)) ^ words * ↑(2 ^ Numerics.slack))) ^ 2) ^ 2 * ↑n ≤ y ^ 2 * (piSum D n - 32 * 2 ^ D)
  obtain ⟨p0, p1⟩ := pi_near big
  --> p0 : ↑(piSum D n) - 32 * 2 ^ D ≤ ↑n * Real.pi;  p1 : ↑n * Real.pi ≤ ↑(piSum D n) + 32 * 2 ^ D
  rw [← Rat.cast_le (K := ℝ)] at c1 c2 y0
  --> y0 : ↑0 ≤ ↑y;  c1 : ↑(x ^ 2 * (piSum D n + 32 * 2 ^ D)) ≤ ↑(… * ↑n)
  --> c2 : ↑(… * ↑n) ≤ ↑(y ^ 2 * (piSum D n - 32 * 2 ^ D))
  simp only [Rat.cast_mul, Rat.cast_pow, Rat.cast_sub, Rat.cast_add, ← elam] at c1 c2
  --> c1 : ↑x ^ 2 * (↑(piSum D n) + ↑32 * ↑2 ^ D) ≤ ↑8 * (Numerics.lam - ↑100000 * (↑100 * ↑↑pieces * (↑(1 / ↑(2 ^ Numerics.wordBits)) ^ words * ↑↑(2 ^ Numerics.slack))) ^ 2) ^ 2 * ↑↑n
  --> c2 : ↑8 * (Numerics.lam + ↑100000 * (↑100 * ↑↑pieces * (↑(1 / ↑(2 ^ Numerics.wordBits)) ^ words * ↑↑(2 ^ Numerics.slack))) ^ 2) ^ 2 * ↑↑n ≤ ↑y ^ 2 * (↑(piSum D n) - ↑32 * ↑2 ^ D)
  push_cast at c1 c2 y0
  --> c1 : ↑x ^ 2 * (↑(piSum D n) + 32 * 2 ^ D) ≤ 8 * (Numerics.lam - 100000 * (100 * ↑pieces * ((1 / 2 ^ Numerics.wordBits) ^ words * 2 ^ Numerics.slack)) ^ 2) ^ 2 * ↑n
  --> c2 : 8 * (Numerics.lam + 100000 * (100 * ↑pieces * ((1 / 2 ^ Numerics.wordBits) ^ words * 2 ^ Numerics.slack)) ^ 2) ^ 2 * ↑n ≤ ↑y ^ 2 * (↑(piSum D n) - 32 * 2 ^ D)
  --> y0 : 0 ≤ ↑y
  rw [show (1 / 2 ^ Numerics.wordBits : ℝ) ^ words * 2 ^ Numerics.slack = eps from rfl, show (100000 : ℝ) = 1e5 by norm_num] at c1 c2
  --> c1 : ↑x ^ 2 * (↑(piSum D n) + 32 * 2 ^ D) ≤ 8 * (Numerics.lam - 1e5 * (100 * ↑pieces * eps) ^ 2) ^ 2 * ↑n
  --> c2 : 8 * (Numerics.lam + 1e5 * (100 * ↑pieces * eps) ^ 2) ^ 2 * ↑n ≤ ↑y ^ 2 * (↑(piSum D n) - 32 * 2 ^ D)
  have m (b : ℝ) : (mr 0 * (b / √2)) ^ 2 = 8 * b ^ 2 * n / (n * Real.pi) := by
    have : Real.Gamma (3 / 2) = √Real.pi / 2 := by
      rw [show (3 / 2 : ℝ) = 1 / 2 + 1 by norm_num, Real.Gamma_add_one (by norm_num), Real.Gamma_one_half_eq]; /-> ⊢ 1 / 2 * √Real.pi = √Real.pi / 2 -/ ring
    rw [mr, this, hard1]; norm_num [mul_pow, div_pow, Real.pi_pos.le]; field_simp; /-> ⊢ 4 ^ 2 * b ^ 2 = b ^ 2 * 2 * 8 -/ ring
  have m0 := mr_pos 0
  --> m0 : 0 < mr 0
  constructor
  --> ⊢ Claim ↑x
  · refine claim_of_sectors (b := (Numerics.lam - 1e5 * (100 * pieces * eps) ^ 2) / √2) (fun l => ?_)
      (le_of_sq_le_sq ?_ (mul_nonneg m0.le (div_nonneg (by linarith) (by positivity))))
    --> l : ℕ  ⊢ Sector (hardness / 2) ((Numerics.lam - 1e5 * (100 * ↑pieces * eps) ^ 2) / √2) l (2 - l)
    · rw [hard1]; rcases l with _ | l
      --> ⊢ Sector (1 / 2) ((Numerics.lam - 1e5 * (100 * ↑pieces * eps) ^ 2) / √2) 0 (2 - 0)
      · exact lo
      --> ⊢ Sector (1 / 2) ((Numerics.lam - 1e5 * (100 * ↑pieces * eps) ^ 2) / √2) (l + 1) (2 - (l + 1))
      · exact (sec (l + 1)).mono (div_le_div_of_nonneg_right (by linarith [sq_nonneg (100 * pieces * eps)]) (by positivity))
    --> ⊢ ↑x ^ 2 ≤ (mr 0 * ((Numerics.lam - 1e5 * (100 * ↑pieces * eps) ^ 2) / √2)) ^ 2
    · rw [m, le_div_iff₀ (by positivity)]; /-> ⊢ ↑x ^ 2 * (↑n * Real.pi) ≤ 8 * (Numerics.lam - 1e5 * (100 * ↑pieces * eps) ^ 2) ^ 2 * ↑n -/ grw [p1, c1]
  --> ⊢ ¬Claim ↑y
  · refine fun c => hi (hard1 ▸ sector_of_claim c (le_of_sq_le_sq ?_ y0))
    --> c : Claim ↑y  ⊢ (mr 0 * ((Numerics.lam + 1e5 * (100 * ↑pieces * eps) ^ 2) / √2)) ^ 2 ≤ ↑y ^ 2
    rw [m, div_le_iff₀ (by positivity)]; /-> ⊢ 8 * (Numerics.lam + 1e5 * (100 * ↑pieces * eps) ^ 2) ^ 2 * ↑n ≤ ↑y ^ 2 * (↑n * Real.pi) -/ grw [c2, p0]

end BG
end

theorem main : Facts → Claim (1.071123907627277349433627…(17024 characters)) ∧ ¬Claim (1.071123907627277349433627…(17024 characters)) :=
  fun F => BG.bounds F 13 (2 ^ 56800)
    [304336654991805209995676…(1069 characters), 381884295740263244778381…(1069 characters), 426945938187839154123098…(1069 characters), 283330729045458842061863…(1069 characters), 294912445034549858133094…(1069 characters), 143651377936419591149579…(1068 characters), 307263793120350969296915…(1069 characters), 172762947174952219355385…(1069 characters), 440139170000423827669895…(1069 characters), 690332997460504499082429…(1068 characters), 233760445915935488246918…(1069 characters), 449759100415757103804621…(1067 characters), 266297580852768068572371…(1069 characters), 442776454161113637733991…(1067 characters), 442780954267363486619868…(1069 characters), 434247560036895763085127…(1069 characters)]
    (by intro s hs; interval_cases s <;> simp [Numerics.lamDigit]) (by decide +kernel)
```
